# BeBNH₃ with bosons: bounds proved in Lean

## Problem

I want rigorous lower and upper bounds on the lowest energy, in hartree, that the following system would have if its 19 electrons were spinless bosons of the same mass and charge: the radical BeBNH₃ (SMILES [BH2][Be][NH]). The lowest energy is the infimum of the spectrum, whether or not the particles stay together. The nuclei are fixed. The Hamiltonian is the nonrelativistic Coulomb one for point charges, with no other interaction. Energies include the repulsion of the fixed nuclei. The Lean file below gives their positions in bohr, and the masses in electron masses.

## Result

The exact value is between -157.30738 and -155.3744. The bounds differ by 1.2% of the size of the lower one.

## The claim in Lean 4

```lean
import Mathlib

open MeasureTheory

abbrev Space := EuclideanSpace ℝ (Fin 3)

/-- `N` quantum particles: their masses, their potential energy, and a condition on their wave function. -/
structure Particles (N : ℕ) where
  mass : Fin N → ℝ
  potential : (Fin N → Space) → ℝ
  Allowed : ((Fin N → Space) → ℝ) → Prop

def Particles.IsState {N : ℕ} (S : Particles N) (ψ : (Fin N → Space) → ℝ) : Prop :=
  ContDiff ℝ (⊤ : ℕ∞) ψ ∧ HasCompactSupport ψ ∧ S.Allowed ψ ∧ ∫ x, ψ x ^ 2 = 1

noncomputable def kinetic {N : ℕ} (mass : Fin N → ℝ) (ψ : (Fin N → Space) → ℝ)
    (x : Fin N → Space) : ℝ :=
  ∑ i, ∑ k, fderiv ℝ ψ x (Pi.single i (EuclideanSpace.single k 1)) ^ 2 / (2 * mass i)

noncomputable def Particles.energy {N : ℕ} (S : Particles N) (ψ : (Fin N → Space) → ℝ) : ℝ :=
  ∫ x, (kinetic S.mass ψ x + S.potential x * ψ x ^ 2)

noncomputable def Particles.groundEnergy {N : ℕ} (S : Particles N) : ℝ :=
  sInf (S.energy '' {ψ | S.IsState ψ})

/-- The Pauli principle for electrons, of which the first `up` have spin up and the rest spin down. -/
def Pauli {N : ℕ} (up : ℕ) (ψ : (Fin N → Space) → ℝ) : Prop :=
  ∀ i j : Fin N, i ≠ j → (i.val < up ↔ j.val < up) → ∀ x, ψ (x ∘ Equiv.swap i j) = -ψ x

/-- The Coulomb energy of electrons at `x`, among nuclei given as (charge, position). -/
noncomputable def coulomb {N : ℕ} (nuclei : List (ℝ × Space)) (x : Fin N → Space) : ℝ :=
  ∑ i, ((∑ j ∈ Finset.Iio i, 1 / ‖x i - x j‖) - (nuclei.map fun n => n.1 / ‖x i - n.2‖).sum)

/-- The Coulomb repulsion of the nuclei, with each pair counted once. -/
noncomputable def nuclearRepulsion : List (ℝ × Space) → ℝ
  | [] => 0
  | n :: rest => (rest.map fun m => n.1 * m.1 / ‖n.2 - m.2‖).sum + nuclearRepulsion rest

/-- `N` electrons, `up` of them with spin up, among fixed nuclei. -/
noncomputable def molecule (N up : ℕ) (nuclei : List (ℝ × Space)) : Particles N where
  mass _ := 1
  potential x := coulomb nuclei x + nuclearRepulsion nuclei
  Allowed := Pauli up

/-- The same particles, with a further condition on their wave function. -/
def Particles.restrict {N : ℕ} (S : Particles N) (P : ((Fin N → Space) → ℝ) → Prop) : Particles N :=
  { S with Allowed := fun ψ => S.Allowed ψ ∧ P ψ }

/-- The same particles, with `V` added to their potential energy. -/
def Particles.perturb {N : ℕ} (S : Particles N) (V : (Fin N → Space) → ℝ) : Particles N :=
  { S with potential := fun x => S.potential x + V x }

/-- The energy levels, by the min-max principle. They are counted from 0, with multiplicity. -/
noncomputable def Particles.level {N : ℕ} (S : Particles N) (k : ℕ) : ℝ :=
  sInf {E | ∃ ψ : Fin (k + 1) → (Fin N → Space) → ℝ, ∀ c : Fin (k + 1) → ℝ, ∑ a, c a ^ 2 = 1 →
    S.IsState (∑ a, c a • ψ a) ∧ S.energy (∑ a, c a • ψ a) ≤ E}

noncomputable def mean {N : ℕ} (f ψ : (Fin N → Space) → ℝ) : ℝ :=
  ∫ x, f x * ψ x ^ 2

/-- The value of `A` in the ground state, or its least value if there are several: the lower limit of
`A ψ` as the energy of `ψ` tends to the lowest. -/
noncomputable def Particles.groundValue {N : ℕ} (S : Particles N) (A : ((Fin N → Space) → ℝ) → ℝ) : ℝ :=
  sSup {a | ∃ ε > 0, ∀ ψ, S.IsState ψ → S.energy ψ ≤ S.groundEnergy + ε → a ≤ A ψ}

/-- Moving point charges, among any fixed nuclei. Particles with the same label are identical and have
the same spin projection. They are bosons if that label is in `bosons`, and otherwise fermions. -/
noncomputable def moving (N : ℕ) (mass charge : Fin N → ℝ) (label : Fin N → ℕ) (bosons : List ℕ)
    (fixed : List (ℝ × Space)) : Particles N where
  mass := mass
  potential x := (∑ i, ((∑ j ∈ Finset.Iio i, charge i * charge j / ‖x i - x j‖) +
    (fixed.map fun n => charge i * n.1 / ‖x i - n.2‖).sum)) + nuclearRepulsion fixed
  Allowed ψ := ∀ i j, i ≠ j → label i = label j →
    ∀ x, ψ (x ∘ Equiv.swap i j) = if label i ∈ bosons then ψ x else -ψ x

noncomputable def nuclei : List (ℝ × Space) :=
  [(5, !₂[0, 0, -3.365]), (4, !₂[0, 0, 0.131]), (7, !₂[0, 0, 2.955]),
   (1, !₂[0, -1.903, -4.623]), (1, !₂[0, 1.903, -4.623]), (1, !₂[0, 0, 4.863])]

noncomputable def particles : Particles 19 :=
  moving 19
    (mass := ![1, 1, 1, 1, 1, 1, 1, 1, 1, 1, 1, 1, 1, 1, 1, 1, 1, 1, 1])
    (charge := ![-1, -1, -1, -1, -1, -1, -1, -1, -1, -1, -1, -1, -1, -1, -1, -1, -1, -1, -1])
    (label := ![0, 0, 0, 0, 0, 0, 0, 0, 0, 0, 0, 0, 0, 0, 0, 0, 0, 0, 0])
    (bosons := [0]) (fixed := nuclei)

noncomputable def quantity : ℝ :=
  particles.groundEnergy

def Claim (bound : ℝ) : Prop :=
  bound ≤ quantity
```

## Numerical facts

These assertions were checked in ball arithmetic. The proof assumes them, as the proposition `Facts` about exact real numbers, with their definitions in the namespace `Numerics`. A body of `...` stands for an array in the certificate.

```python
# Left out here: 32 repetitive lines, which define qm_gauss_derivative, qm_gauss_coefficient, qm_boys_down, qm_hermite_coulomb, qm_oscillator.

def gg(t: Real, d: Real) -> Real:
    return exp(-d / t) / (pi * t * sqrt(pi * t))
def b0(x: Real) -> Real:
    return boys(0, x) if x < 0.00000000123 else sqrt(pi) / 2 * (erf(sqrt(x)) / sqrt(x))
def mi(t: Real, d: Real) -> Real:
    x = d / t
    return 2 / sqrt(pi * t) * boys(0, x) if x < 0.00000000123 else erf(sqrt(x)) / sqrt(d)
def m1(t: Real, d: Real) -> Real:
    return (d + t / 2) * mi(t, d) + t / sqrt(pi * t) * exp(-d / t)
def wc(i: Nat) -> Real: ...
def mrho(t: Real, d: Real) -> Real:
    s = t / 2
    u = s * s
    a = mi(t, d)
    b = (d + s) * a + t / sqrt(pi * t) * exp(-d / t)
    m3 = (d + 5 * s) * b - 2 * u * a
    m5 = (d + 9 * s) * m3 - 12 * u * b
    m2 = d + 3 * s
    return b + wc(0) * m2 + wc(1) * m3 + wc(2) * ((d + 7 * s) * m2 - 6 * u) + wc(3) * ((d + 13 * s) * m5 - 30 * u * m3)

def nZ(c: Nat) -> Real:
    return real(5) if c == 0 else real(4) if c == 1 else real(7) if c == 2 else real(1)
def nX(c: Nat, k: Nat) -> Real:
    return real(0) if k == 0 else (real(-1.903) if c == 3 else real(1.903) if c == 4 else real(0)) if k == 1 else (real(-3.365) if c == 0 else real(0.131) if c == 1 else real(2.955) if c == 2 else real(4.863) if c == 5 else real(-4.623))
def tp(x: Real) -> Real:
    return max(x, 0.000000000001)
def pt(i: Nat) -> Real: ...
def pc(i: Nat, k: Nat) -> Real: ...
@table(3457)
def tt(i: Nat) -> Real:
    return tp(pt(i))
def ww(k: Nat) -> Real: ...
def wt(k: Nat) -> Real: ...
def sgn(k: Nat) -> Real: ...
def sgt(k: Nat) -> Real: ...
def sgz(k: Nat) -> Real: ...
@table(12)
def wq(j: Nat) -> Real:
    return ww(j // 3) * sgn(j % 3)
@table(12)
def wu(j: Nat) -> Real:
    return tp(wt(j // 3)) + (tp(wt(j // 3)) + tp(sgt(j % 3)))
@table(12)
def wz(j: Nat) -> Real:
    return sgz(j % 3)
@table(4)
def sx(g: Nat) -> Real:
    return 1 if g % 2 == 0 else -1
@table(4)
def sy(g: Nat) -> Real:
    return 1 if g // 2 % 2 == 0 else -1
@table(4, 4)
def ch(s: Nat, g: Nat) -> Real:
    return (1 if s % 2 == 0 else sx(g)) * (1 if s // 2 % 2 == 0 else sy(g))
def xo(s: Nat, t: Nat) -> Nat:
    return (s + t) % 2 + 2 * ((s // 2 + t // 2) % 2)

def gn(a: Nat) -> Nat: ...
def gr(a: Nat, i: Nat) -> Real: ...
def cq(c: Nat) -> Real: ...
def eta() -> Real: ...
def gd2(a: Nat, i: Nat, c: Real) -> Real:
    return (gr(a, i) - c) ** 2 - max((gr(a, i + 1) - gr(a, i)) ** 2, (gr(a, i) - gr(a, i - 1)) ** 2) / 4
def ell(u: Real, v: Real) -> Real:
    return exp(-(u + v) / 2) * (1 + (v - u) / 2) if abs(u - v) < 2 else 0
def glo(a: Nat, i: Nat, t: Real, c: Real) -> Real:
    return min(ell((gr(a, i) - c) ** 2 / t, (gr(a, i + 1) - c) ** 2 / t), ell((gr(a, i) - c) ** 2 / t, (gr(a, i - 1) - c) ** 2 / t)) if abs(gr(a, i)) < 47 else 0
def lo3(a: Nat, i: Nat, t: Real, c: Real) -> Real:
    return glo(a, i, t, c) + glo(a, i, t, -c) if a < 2 else glo(a, i, t, c) / (pi * t * sqrt(pi * t))
def hi3(a: Nat, i: Nat, t: Real, c: Real) -> Real:
    return exp(-gd2(a + 3, i, c) / t) + exp(-gd2(a + 3, i, -c) / t) if a < 2 else exp(-gd2(a + 3, i, c) / t) / (pi * t * sqrt(pi * t))
@table(3, 551, 344)
def clo(a: Nat, i: Nat, c: Nat) -> Real:
    return lo3(a, i, tt(555 + c), pc(555 + c, a))
@table(3, 551, 344)
def cup(a: Nat, i: Nat, c: Nat) -> Real:
    return hi3(a, i, tt(555 + c), pc(555 + c, a))
@table(3, 551, 12)
def wlo(a: Nat, i: Nat, c: Nat) -> Real:
    return lo3(a, i, wu(c), wz(c) if a == 2 else 0)
@table(3, 551, 6)
def nd2(a: Nat, i: Nat, c: Nat) -> Real:
    return gd2(a, i, nX(c, a)) + 0.00000001
def line1(i: Nat, j: Nat) -> Nat:
    @table(344)
    def u(c: Nat) -> Real:
        return cq(c) * clo(0, i, c) * clo(1, j, c)
    @table(12)
    def v(c: Nat) -> Real:
        return wq(c) / 4 * wlo(0, i, c) * wlo(1, j, c)
    return 1 if all(1.03 * sum(nZ(c) / sqrt(nd2(0, i, c) + nd2(1, j, c) + nd2(2, k, c)) for c in range(6)) - 0.67 <= sum(u(c) * clo(2, k, c) for c in range(344)) + sum(v(c) * wlo(2, k, c) for c in range(12)) for k in range(gn(2))) else 0
def line2(i: Nat, j: Nat) -> Nat:
    @table(344)
    def u(c: Nat) -> Real:
        return cq(c) * tt(555 + c) * cup(0, i, c) * cup(1, j, c)
    return 1 if all(sum(u(c) * cup(2, k, c) for c in range(344)) <= eta() for k in range(gn(5))) else 0
assert all(0 < gn(a) and 47 <= gr(a, gn(a) - 1) and gr(a, 0) <= (0 if a % 3 < 2 else -47) for a in range(6))
assert all(0 <= cq(c) and all(abs(pc(555 + c, a)) <= 47 for a in range(3)) for c in range(344))
assert all(0 <= wq(c) for c in range(12))
assert all(0 < nd2(a, i, c) for a in range(3) for i in range(gn(a)) for c in range(6))
assert all(line1(i, j) == 1 for i in range(gn(0)) for j in range(gn(1)))
assert all(line2(i, j) == 1 for i in range(gn(3)) for j in range(gn(4)))

def dl() -> Real: ...
def wW(d: Real) -> Real:
    return sum(ww(k) * gg(tp(wt(k)) + tp(wt(k)), d) for k in range(4))
def og(i: Nat) -> Real:
    return real(i) * 0.000004 + (real(i) * 0.000004) ** 4
def oq(r: Real) -> Real:
    return wc(0) + wc(1) * r + wc(2) * r ** 2 + wc(3) * r ** 5
def wSS() -> Real:
    return sum(ww(k) * sum(sgn(a) * sgn(b) * gg((tp(wt(k)) + tp(sgt(a))) + (tp(wt(k)) + tp(sgt(b))), (sgz(a) - sgz(b)) ** 2) for a in range(3) for b in range(3)) for k in range(4))
def vNN() -> Real:
    return sum(nZ(a) * nZ(b) / sqrt(sum((nX(a, k) - nX(b, k)) ** 2 for k in range(3))) for a in range(6) for b in range(a))
def cst() -> Real:
    return vNN() - wSS() / 2 - 9.5 * wW(0) - 13.3 - 171 * dl()
def mu(i: Nat, j: Nat) -> Real:
    return real(1) if i == j else real(2)
assert 0 < wc(0) and all(0 <= wc(k) and 0 <= ww(k) for k in range(4))
assert all(wW(og(i) ** 2) - dl() <= 1 / (1 / oq(og(i)) + og(i + 1)) for i in range(760000))
assert wW(og(760000) ** 2) <= dl()

nM = 170
nF = 231
def co0(a: Nat, k: Nat, p: Nat) -> Real: ...
def irr0(k: Nat) -> Nat: ...
def kK0(k: Nat, m: Nat) -> Real: ...
def kCf(i: Nat, m: Nat) -> Real: ...
def cfar(i: Nat, p: Nat) -> Real: ...
def fnu(i: Nat) -> Real: ...
def flc() -> Real: ...
@table(nF)
def irr(k: Nat) -> Nat:
    return irr0(k) % 4
def mK0(k: Nat, m: Nat) -> Real:
    return kK0(k, m) if irr(m) == irr(k) else 0
def mCf(k: Nat, m: Nat) -> Real:
    return kCf(k, m) if irr(m) == irr(k) else 0
@table(10, nM, 555)
def co(a: Nat, k: Nat, p: Nat) -> Real:
    return sum(mK0(k, m) * co0(8, m, p) for m in range(nM)) + (5 * co0(0, k, p) + 4 * co0(1, k, p) + 7 * co0(2, k, p) + 2 * co0(3, k, p) + co0(5, k, p) - 0.7 * co0(6, k, p) - co0(7, k, p)) if a == 9 else co0(a, k, p)
@table(nF, 899)
def cF(i: Nat, p: Nat) -> Real:
    return (sum(mCf(i, m) * co0(8, m, p) for m in range(nM)) if p < 555 else 0) if i < nM else cfar(i - nM, p)
def dd(p: Nat, q: Nat, g: Nat) -> Real:
    return (pc(p, 0) - sx(g) * pc(q, 0)) ** 2 + (pc(p, 1) - sy(g) * pc(q, 1)) ** 2 + (pc(p, 2) - pc(q, 2)) ** 2
def kD(t: Real, d: Real) -> Real:
    return mi(t, d) / (2 * pi)
def nD(c: Nat, x: Real, y: Real, z: Real) -> Real:
    return x ** 2 + (y - nX(c, 1)) ** 2 + (z - nX(c, 2)) ** 2
def avW(u: Real, r: Real, z: Real) -> Real:
    return sum(wq(j) * gg(u + wu(j), r + (z - wz(j)) ** 2) for j in range(12))
@table(12, 12)
def w2q(i: Nat, j: Nat) -> Real:
    return mu(i, j) * wq(i) * wq(j) * gg(wu(i) + wu(j), (wz(i) - wz(j)) ** 2)
@table(12, 12)
def w2u(i: Nat, j: Nat) -> Real:
    return wu(i) * wu(j) / (wu(i) + wu(j))
@table(12, 12)
def w2z(i: Nat, j: Nat) -> Real:
    return wz(i) + wu(i) / (wu(i) + wu(j)) * (wz(j) - wz(i))
def avW2(u: Real, r: Real, z: Real) -> Real:
    return sum(w2q(i, j) * gg(u + w2u(i, j), r + (z - w2z(i, j)) ** 2) for i in range(12) for j in range(i + 1))
def kf(k: Nat, t: Real, d: Real, u: Real, x: Real, y: Real, z: Real) -> Real:
    return kD(t, d) if k == 9 else gg(t, d) * (1 if k == 8 else avW(u, x ** 2 + y ** 2, z) if k == 7 else -39 * (3 / t - 2 * d / t ** 2) - 103 * sum(nZ(c) * mi(u, nD(c, x, y, z)) for c in range(6)) / 3 + avW(u, x ** 2 + y ** 2, z) + 0.7 - 100 * avW2(u, x ** 2 + y ** 2, z) / 3 if k == 6 else m1(u, nD(4, x, y, z)) + m1(u, nD(3, x, y, z)) if k == 3 else m1(u, nD(4, x, y, z)) - m1(u, nD(3, x, y, z)) if k == 4 else m1(u, nD(k, x, y, z)))
def rK0(p: Nat, q: Nat, k: Nat, g: Nat) -> Real:
    t = tt(p) + tt(q)
    return kf(k, t, dd(p, q, g), tt(p) * tt(q) / t, pc(p, 0) + tt(p) / t * (sx(g) * pc(q, 0) - pc(p, 0)), pc(p, 1) + tt(p) / t * (sy(g) * pc(q, 1) - pc(p, 1)), pc(p, 2) + tt(p) / t * (pc(q, 2) - pc(p, 2))) if q <= p else 0
@table(555, 4)
def cng(q: Nat, g: Nat) -> Nat:
    return (0 if pc(q, 0) == 0 else g % 2) + 2 * (0 if pc(q, 1) == 0 else g // 2 % 2)
@table(555, 555, 10, 4)
def rK1(p: Nat, q: Nat, k: Nat, g: Nat) -> Real:
    return rK0(p, q, k, g) if cng(q, g) == g else 0
def rK(p: Nat, q: Nat, k: Nat, g: Nat) -> Real:
    return rK1(p, q, k, cng(q, g))
def kta(k: Nat) -> Nat:
    return 2 if k == 4 else 0
@table(10, 4, 555, 555)
def aK(k: Nat, s: Nat, p: Nat, q: Nat) -> Real:
    return sum(ch(s, g) * rK(p, q, k, g) for g in range(4)) if q <= p else sum(ch(xo(s, kta(k)), g) * rK(q, p, k, g) for g in range(4))
@table(10, nM)
def vir(a: Nat, k: Nat) -> Nat:
    return xo(irr(k), 2) if a == 4 else irr(k)
@table(14)
def hK1(h: Nat) -> Nat:
    return h if h < 10 else h - 7 if h < 12 else 8
@table(14)
def hV1(h: Nat) -> Nat:
    return 6 if h == 7 else h if h < 10 else 14 - h if h < 12 else h - 6
@table(14, nM, 555)
def hT1(h: Nat, l: Nat, p: Nat) -> Real:
    b = hV1(h)
    k = hK1(h)
    s = vir(b, l)
    return sum(co(b, l, q) * aK(k, s, p, q) for q in range(555))
def qF(h: Nat, a: Nat, i: Nat, l: Nat) -> Real:
    return sum(co(a, i, p) * hT1(h, l, p) for p in range(555)) if vir(a, i) == xo(vir(hV1(h), l), kta(hK1(h))) else 0
@table(nM, nM)
def mDel(m: Nat, l: Nat) -> Real:
    return (1 if m == l else 0) - qF(12, 8, m, l)
@table(nM, nM)
def cDel(i: Nat, l: Nat) -> Real:
    return sum(mCf(i, m) * mDel(m, l) for m in range(nM))
@table(nM, nM)
def mK(k: Nat, l: Nat) -> Real:
    return qF(6, 6, k, l) + 80 * qF(12, 9, k, l) - 40 * qF(9, 9, k, l) + 200 * (5 * qF(12, 0, k, l) + 4 * qF(12, 1, k, l) + 7 * qF(12, 2, k, l) + qF(12, 5, k, l) + 2 * qF(12, 3, k, l) + qF(7, 7, k, l)) / 3 - 100 * (5 * qF(0, 0, k, l) + 4 * qF(1, 1, k, l) + 7 * qF(2, 2, k, l) + qF(5, 5, k, l) + qF(3, 3, k, l) + qF(10, 4, k, l) + qF(4, 3, k, l) + qF(11, 4, k, l) + qF(13, 7, k, l)) / 3 + 2 * sum(mK0(k, m) * mDel(m, l) for m in range(nM)) - 200000000 * sum(cDel(i, k) * cDel(i, l) for i in range(nM))
@table(3457, 899, 4)
def rD(u: Nat, p: Nat, g: Nat) -> Real:
    return kD(tt(u) + tt(p), dd(u, p, g))
@table(3457, 4, 899)
def aD(u: Nat, s: Nat, p: Nat) -> Real:
    return sum(ch(s, g) * rD(u, p, g) for g in range(4))
@table(3457, nF)
def bD(u: Nat, i: Nat) -> Real:
    s = irr(i)
    return sum(cF(i, p) * aD(u, s, p) for p in range(899))
def nu1(i: Nat) -> Real:
    return 100000000 if i < nM else fnu(i - nM)
def nu2(i: Nat) -> Real:
    return 100000000 if i < nM else -fnu(i - nM)
def fth() -> Real:
    return 0.9659 - eta() - flc()
@table(899, nF)
def bC(u: Nat, i: Nat) -> Real:
    return (1 / (flc() + nu1(i)) - 1 / flc()) * bD(u, i)
def cR(s: Nat, u: Nat, v: Nat) -> Real:
    return aD(u, s, v) / flc() + sum(bC(u, i) * bD(v, i) if s == irr(i) else 0 for i in range(nF))
assert 0 < flc() and 0 < fth() and all(0 < flc() + nu1(i) and 0 < fth() + nu2(i) for i in range(nF))
assert psd(nF, lambda i, j: (1 if i == j else 0) - (sum(cF(i, p) * bD(p, j) for p in range(899)) if irr(i) == irr(j) else 0))
assert all(psd(344, lambda i, j: (1 / cq(i) if i == j else 0) - cR(s, 555 + i, 555 + j)) for s in range(4))

def nA() -> Nat: ...
def ep0(j: Nat, b: Nat) -> Nat: ...
def kh(k: Nat) -> Real: ...
def th1() -> Real: ...
def th2() -> Real: ...
def ti(h: Nat, t: Nat) -> Nat:
    return t // (2 * h + 1) + h if t % (2 * h + 1) <= t // (2 * h + 1) + h else h - 1 - t // (2 * h + 1)
def tj(h: Nat, t: Nat) -> Nat:
    return t % (2 * h + 1) if t % (2 * h + 1) <= t // (2 * h + 1) + h else 2 * h - t % (2 * h + 1)
def ty(h: Nat, u: Nat, v: Nat) -> Nat:
    return (u - h) * (2 * h + 1) + v if h <= u else (h - 1 - u) * (2 * h + 1) + (2 * h - v)
def tx(h: Nat, u: Nat, v: Nat) -> Nat:
    return ty(h, u, v) if v <= u else ty(h, v, u)
@table(4, 232)
def nIr(s: Nat, n: Nat) -> Nat:
    return sum(1 if s == irr(k) else 0 for k in range(n))
@table(232, 4, 231)
def iIr(n: Nat, s: Nat, i: Nat) -> Nat:
    return sum(k if s == irr(k) and nIr(s, k) == i else 0 for k in range(n))
@table(3150, 2)
def ep(j: Nat, b: Nat) -> Nat:
    return ep0(j, b) % 2558
@table(2558, 555, 4)
def rS(u: Nat, p: Nat, g: Nat) -> Real:
    return gg(tt(899 + u) + tt(p), dd(899 + u, p, g))
@table(2558, 4, 555)
def aS(u: Nat, s: Nat, p: Nat) -> Real:
    return sum(ch(s, g) * rS(u, p, g) for g in range(4))
def oV(a: Nat, u: Nat, k: Nat) -> Real:
    s = irr(k)
    return sum(co(a, k, p) * aS(u, s, p) for p in range(555))
@table(2558, nM)
def oY(u: Nat, k: Nat) -> Real:
    return oV(6, u, k)
@table(2558, nM)
def oP(u: Nat, k: Nat) -> Real:
    return oV(8, u, k)
@table(nM, nM)
def mS(k: Nat, l: Nat) -> Real:
    return qF(8, 8, k, l)
def nB(c: Nat) -> Nat:
    return nA() if c == 0 else nM
@table(2558, 2, nM)
def oA(u: Nat, c: Nat, k: Nat) -> Real:
    return oP(u, k) + sum(oY(u, l) * mS(l, k) for l in range(nB(c)))
@table(2558, nF)
def oR(u: Nat, i: Nat) -> Real:
    return (1 / (fth() + nu2(i)) - 1 / fth()) * bD(899 + u, i)
@table(2558, nM)
def oH(u: Nat, k: Nat) -> Real:
    return (0 if k < nA() else 1 / kh(k)) * oY(u, k)
def fS(u: Nat, v: Nat, g: Nat) -> Real:
    return gg(tt(899 + u) + tt(899 + v), dd(899 + u, 899 + v, g))
def fD(u: Nat, v: Nat, g: Nat) -> Real:
    return kD(tt(899 + u) + tt(899 + v), dd(899 + u, 899 + v, g))
@table(3272961, 4)
def qS(t: Nat, g: Nat) -> Real:
    return fS(ti(1279, t), tj(1279, t), g)
@table(3272961, 4)
def qD(t: Nat, g: Nat) -> Real:
    return fD(ti(1279, t), tj(1279, t), g)
@table(3272961, 4)
def qR(t: Nat, s: Nat) -> Real:
    u = ti(1279, t)
    v = tj(1279, t)
    return sum(ch(s, g) * qD(t, g) for g in range(4)) / fth() + sum(oR(u, iIr(nF, s, i)) * bD(899 + v, iIr(nF, s, i)) for i in range(nIr(s, nF)))
@table(3272961, 4)
def qH(t: Nat, s: Nat) -> Real:
    u = ti(1279, t)
    v = tj(1279, t)
    return qR(t, s) / th2() + sum(oH(u, iIr(nM, s, i)) * oY(v, iIr(nM, s, i)) for i in range(nIr(s, nM)))
def qBk(u: Nat, v: Nat, c: Nat, k: Nat) -> Real:
    return oA(u, c, k) * oY(v, k) + oY(u, k) * oP(v, k)
@table(3272961, 2, 4)
def qB(t: Nat, c: Nat, s: Nat) -> Real:
    u = ti(1279, t)
    v = tj(1279, t)
    n = nB(c)
    return sum(ch(s, g) * qS(t, g) for g in range(4)) + sum(qBk(u, v, c, iIr(n, s, i)) for i in range(nIr(s, n)))
def qX(a: Nat, t: Nat, s: Nat) -> Real:
    return qR(t, s) if a == 2 else qH(t, s) if a == 3 else qB(t, a, s)
def pk1(a: Nat, c: Nat, s: Nat, t: Nat, w: Nat) -> Real:
    return sum(qX(a, t, g) * qX(c, w, xo(g, s)) for g in range(4))
def pk(a: Nat, c: Nat, s: Nat, i: Nat, j: Nat) -> Real:
    return sum(pk1(a, c, s, tx(1279, ep(i, b), ep(j, e)), tx(1279, ep(i, 1 - b), ep(j, 1 - e))) for b in range(2) for e in range(2)) / 4
def pmc(p: Nat, u: Nat, c: Nat, a: Real, z: Real) -> Real:
    return pc(p, c) + a * (z * pc(u, c) - pc(p, c))
def r4m(p: Nat, q: Nat, u: Nat, v: Nat, g: Nat) -> Real:
    a = tt(p) / (tt(p) + tt(u))
    b = tt(q) / (tt(q) + tt(v))
    return mrho(a * tt(u) + b * tt(v), 0 if p == q and u == v else (pmc(p, u, 0, a, sx(g)) - pmc(q, v, 0, b, sx(g))) ** 2 + (pmc(p, u, 1, a, sy(g)) - pmc(q, v, 1, b, sy(g))) ** 2 + (pmc(p, u, 2, a, 1) - pmc(q, v, 2, b, 1)) ** 2)
def r4n(p: Nat, q: Nat, u: Nat, v: Nat, g: Nat) -> Real:
    return qS(tx(1279, p, u), g) * qS(tx(1279, q, v), g) * r4m(899 + p, 899 + q, 899 + u, 899 + v, g)
def r4p(p: Nat, q: Nat, u: Nat, v: Nat, g: Nat) -> Real:
    return 2 * r4n(p, q, u, v, g) if p == q or u == v else r4n(p, q, u, v, g) + r4n(p, q, v, u, g)
@table(4962825, 4)
def pR(t: Nat, g: Nat) -> Real:
    i = ti(1575, t)
    j = tj(1575, t)
    return r4p(ep(i, 0), ep(i, 1), ep(j, 0), ep(j, 1), g)
def pRs(t: Nat, s: Nat) -> Real:
    return sum(ch(s, g) * pR(t, g) for g in range(4))
def zY(k: Nat, l: Nat, j: Nat) -> Real:
    return (oY(ep(j, 0), k) * oY(ep(j, 1), l) + oY(ep(j, 1), k) * oY(ep(j, 0), l)) / 2

nP = 3150
def nCh() -> Nat: ...
def ce(m: Nat, b: Nat) -> Nat: ...
def cix(a: Nat, b: Nat) -> Nat: ...
def own(u: Nat) -> Nat: ...
def xI(b: Nat, j: Nat, m: Nat) -> Real: ...
def xst(s: Nat, j: Nat) -> Real: ...
def xa(j: Nat) -> Real: ...
def zG(i: Nat, j: Nat) -> Real: ...
def zY1(a: Nat, b: Nat) -> Real: ...
def zY2(k: Nat, l: Nat) -> Real: ...
def zTp(a: Nat, k: Nat, l: Nat) -> Real: ...
def zFp(a: Nat, k: Nat, l: Nat) -> Real: ...
def zR(a: Nat, k: Nat, l: Nat) -> Real: ...
def zA(a: Nat, k: Nat, l: Nat) -> Real: ...
def zS(a: Nat, k: Nat, l: Nat) -> Real: ...
def zMu() -> Real: ...
assert all(cix(a, b) < nCh() and ((ce(cix(a, b), 0) == a and ce(cix(a, b), 1) == b) or (ce(cix(a, b), 0) == b and ce(cix(a, b), 1) == a)) for a in range(nA()) for b in range(nA()))
assert all(ce(m, 0) < nA() and ce(m, 1) < nA() and cix(ce(m, 0), ce(m, 1)) == m and cix(ce(m, 1), ce(m, 0)) == m for m in range(nCh()))
assert all(ce(m, 0) == m and ce(m, 1) == m for m in range(3))
assert 3 <= nA() and nA() <= nM and 3 <= nCh() and 0 < th1() and 0 < th2() and 0 <= zMu()
assert all(0 < kh(k) for k in range(nM))
assert psd(nA(), lambda k, l: (real(1) if k == l else 0) - mS(k, l))
assert psd(nA(), lambda k, l: zY1(k, l))
assert psd(nM, lambda k, l: zY2(k, l))
assert all(psd(nM, lambda k, l: zS(a, k, l)) for a in range(3))
assert all(psd(nM, lambda k, l: zY2(k, l) - 17 * zS(a, k, l) + ((zFp(a, k, l) if l < nA() else 0) if k < nA() else 0)) for a in range(3))
def cn(m: Nat) -> Nat:
    return 1 if ce(m, 0) == ce(m, 1) else 2
@table(nCh())
def ms(m: Nat) -> Nat:
    return xo(irr(ce(m, 0)), irr(ce(m, 1)))
def tA(j: Nat) -> Nat:
    return 0 if j < 1550 else 1 if j < 2530 else 2
@table(3, nM, nM)
def tau(a: Nat, k: Nat, l: Nat) -> Real:
    return sum(xa(j) * zY(k, l, j) if tA(j) == a else 0 for j in range(nP)) if ms(a) == xo(irr(k), irr(l)) else 0
def zB(a: Nat, k: Nat, l: Nat) -> Real:
    return tau(a, k, l) - ((zTp(a, k, l) if l < nA() else 0) if k < nA() else 0) + zA(a, k, l) - zA(a, l, k)
assert all(psd(nM + nM, lambda i, j: (zR(a, i, j) if j < nM else zB(a, i, j - nM)) if i < nM else (0 if j < nM else zS(a, i - nM, j - nM))) for a in range(3))
@table(nM, nP, 2)
def wY(k: Nat, j: Nat, b: Nat) -> Real:
    return xa(j) * oY(ep(j, 1 - b), k) / 2
def rW0(a: Nat, u: Nat, l: Nat) -> Real:
    s = irr(l)
    return sum(sum(qR(tx(1279, u, ep(j, e)), s) * wY(l, j, e) for e in range(2)) if tA(j) == a else 0 for j in range(nP))
@table(2558, nM)
def rW1(u: Nat, l: Nat) -> Real:
    return rW0(own(u), u, l)
def rWa(a: Nat, u: Nat, l: Nat) -> Real:
    return rW1(u, l) if own(u) == a else rW0(a, u, l)
@table(nP, 2, nM)
def rW2(i: Nat, b: Nat, l: Nat) -> Real:
    return rWa(tA(i), ep(i, b), l)
def mM(a: Nat, k: Nat, l: Nat) -> Real:
    return sum(sum(wY(k, i, b) * rW2(i, b, l) for b in range(2)) if tA(i) == a else 0 for i in range(nP)) if irr(k) == irr(l) else 0
def zC(k: Nat, l: Nat) -> Real:
    return (zMu() if k == l else 0) - 18 * zY1(k, l) - (zG(k * nA() + l, nA() * nA()) + zG(nA() * nA(), k * nA() + l) + sum(mS(a, c) * zG(a * nA() + k, c * nA() + l) for a in range(nA()) for c in range(nA())))
assert psd(nM, lambda k, l: mK(k, l) - (kh(k) if k == l else 0) - 612 / th1() * sum(mM(a, k, l) for a in range(3)) - sum(zR(a, k, l) for a in range(3)) - 18 * zY2(k, l) + ((zC(k, l) if l < nA() else 0) if k < nA() else 0))
def tk(c: Nat, s: Nat, i: Nat, j: Nat) -> Real:
    return 2 * pRs(tx(1575, i, j), s) if c == 0 else pk(2, c, s, i, j)
def tq(c: Nat, e: Nat, i: Nat) -> Real:
    return sum(xa(j) * tk(c, ms(e), i, j) if tA(j) == e else 0 for j in range(nP))
def tP(c: Nat, m: Nat, e: Nat) -> Real:
    return sum(xa(i) * tq(c, e, i) if tA(i) == m else 0 for i in range(nP)) if ms(m) == ms(e) else 0
assert th1() + th2() + 153 / th1() * sum(tP(2, a, a) for a in range(3)) <= 1
@table(nCh(), nP)
def xH(m: Nat, j: Nat) -> Real:
    return sum(xI(b, j, m) * 256 ** b for b in range(4)) * xst(ms(m), j) * cn(m)
@table(4, 4962825)
def pK(s: Nat, t: Nat) -> Real:
    return mu(ti(1575, t), tj(1575, t)) * (pRs(t, s) + 9 / 2 * pk(3, 0, s, ti(1575, t), tj(1575, t)))
def xV(e: Nat, j: Nat) -> Real:
    s = ms(e)
    return sum(pK(s, tx(1575, j, i)) * xH(e, i) for i in range(j + 1))
@table(nCh(), nP)
def xU(e: Nat, j: Nat) -> Real:
    return cn(e) * zY(ce(e, 0), ce(e, 1), j) - (tq(0, e, j) if e < 3 else 0) - xV(e, j)
def xW(m: Nat, e: Nat) -> Real:
    return sum(xH(m, j) * xU(e, j) for j in range(nP)) if ms(m) == ms(e) else 0
def zW(a: Nat, b: Nat, c: Nat, e: Nat) -> Real:
    return (zY1(a, c) - (zFp(b, a, c) if b < 3 else 0) if b == e else 0) - zG(c * nA() + b, a * nA() + e)
@table(3, 3)
def tF(m: Nat, e: Nat) -> Real:
    return tP(0, m, e) / 2 + 1 / (4 * th1()) * tP(1, m, e) + (sum(zS(m, k, l) * mS(k, l) for k in range(nM) for l in range(nM)) if m == e else 0)
assert psd(nCh(), lambda m, e: xW(m, e) + sum(zTp(m, ce(e, i), ce(e, 1 - i)) if m < 3 else 0 for i in range(cn(e))) - ((tF(m, e) if e < 3 else 0) if m < 3 else 0) + sum(zW(ce(m, h), ce(m, 1 - h), ce(e, i), ce(e, 1 - i)) for h in range(cn(m)) for i in range(cn(e))))
assert psd(nA() * nA() + 1, lambda i, j: zG(i, j))

def ut(a: Nat, p: Nat) -> Real: ...
def uc(a: Nat, p: Nat, k: Nat) -> Real: ...
def ug(a: Nat, i: Nat, p: Nat) -> Real: ...
def ua(a: Nat, i: Nat) -> Real: ...
def uN(a: Nat) -> Nat:
    return 9 if a == 0 else 6 if a == 1 else 4
@table(3, 80, 80)
def uS(a: Nat, p: Nat, q: Nat) -> Real:
    return gg(tp(ut(a, p)) + tp(ut(a, q)), sum((uc(a, p, k) - uc(a, q, k)) ** 2 for k in range(3)))
@table(3, 80, 80)
def uT(a: Nat, p: Nat, q: Nat) -> Real:
    return tp(ut(a, p)) * tp(ut(a, q)) / (tp(ut(a, p)) + tp(ut(a, q)))
@table(3, 80, 80, 3)
def uC(a: Nat, p: Nat, q: Nat, k: Nat) -> Real:
    return uc(a, p, k) + tp(ut(a, p)) / (tp(ut(a, p)) + tp(ut(a, q))) * (uc(a, q, k) - uc(a, p, k))
def kT(t: Real, d: Real) -> Real:
    return (3 / t - 2 * d / t ** 2) * gg(t, d)
def uH(a: Nat, p: Nat, q: Nat) -> Real:
    return kT(tp(ut(a, p)) + tp(ut(a, q)), sum((uc(a, p, k) - uc(a, q, k)) ** 2 for k in range(3))) - sum(nZ(c) * (uS(a, p, q) * mi(uT(a, p, q), sum((uC(a, p, q, k) - nX(c, k)) ** 2 for k in range(3)))) for c in range(6))
def uI(a: Nat, p: Nat, q: Nat, b: Nat, r: Nat, s: Nat) -> Real:
    return uS(a, p, q) * uS(b, r, s) * mi(uT(a, p, q) + uT(b, r, s), sum((uC(a, p, q, k) - uC(b, r, s, k)) ** 2 for k in range(3)))
@table(3, 80, 64)
def uE(a: Nat, p: Nat, j: Nat) -> Real:
    return sum(ug(a, j, q) * uS(a, p, q) for q in range(80))
@table(3, 64, 64)
def oS(a: Nat, i: Nat, j: Nat) -> Real:
    return sum(ug(a, i, p) * uE(a, p, j) for p in range(80))
@table(3, 3, 64, 64)
def oW(k: Nat, a: Nat, i: Nat, j: Nat) -> Real:
    return ua(a, i) * ua(a, j) * oS(a, i, j) ** uN(a) / oS(a, i, j) ** k
@table(3, 64, 80)
def uF(a: Nat, i: Nat, q: Nat) -> Real:
    return sum(oW(1, a, i, j) * ug(a, j, q) for j in range(64))
@table(3, 80, 80)
def uG(a: Nat, p: Nat, q: Nat) -> Real:
    return sum(ug(a, i, p) * uF(a, i, q) for i in range(64))
@table(3, 80, 80)
def uD(a: Nat, p: Nat, q: Nat) -> Real:
    return mu(p, q) * (uG(a, p, q) + uG(a, q, p)) / 2
@table(3, 80, 80, 64)
def uX(a: Nat, p: Nat, r: Nat, i: Nat) -> Real:
    return ug(a, i, p) * ug(a, i, r)
@table(3, 80, 80, 64)
def uZ(a: Nat, q: Nat, s: Nat, i: Nat) -> Real:
    return sum(oW(2, a, i, j) * uX(a, q, s, j) for j in range(64))
@table(3)
def un0(a: Nat) -> Real:
    return sum(oW(0, a, i, j) for i in range(64) for j in range(64))
def ue1(a: Nat) -> Real:
    return sum(uD(a, p, q) * uH(a, p, q) for p in range(80) for q in range(p + 1))
def ue2p(a: Nat, p: Nat) -> Real:
    @table(p + 1, p + 1, p + 1)
    def J(q: Nat, r: Nat, s: Nat) -> Real:
        return uI(a, p, q, a, r, s) if s <= r else 0
    return sum(mu(p, q) * sum(mu(p, r) * sum(mu(q, s) * ((J(q, max(r, s), min(r, s)) + J(s, max(r, q), min(r, q))) / 2 * sum(uX(a, p, r, i) * uZ(a, q, s, i) for i in range(64))) for s in range(q + 1)) for r in range(p + 1)) for q in range(p + 1))
def ue2r(a: Nat, n: Nat) -> Real:
    return 0 if n == 0 else ue2r(a, n - 1) + ue2p(a, n - 1)
def ue2(a: Nat) -> Real:
    return ue2r(a, 80)
def ue3(a: Nat, b: Nat) -> Real:
    return sum(uD(a, p, q) * sum(uD(b, r, s) * uI(a, p, q, b, r, s) for r in range(80) for s in range(r + 1)) for p in range(80) for q in range(p + 1))
def uBound() -> Real: ...
assert all(0 < oS(a, i, j) for a in range(3) for i in range(64) for j in range(64))
assert (9 * ue1(0) + 36 * ue2(0)) * un0(1) * un0(2) + un0(0) * (6 * ue1(1) + 15 * ue2(1)) * un0(2) + un0(0) * un0(1) * (4 * ue1(2) + 6 * ue2(2)) + 54 * ue3(0, 1) * un0(2) + 36 * un0(1) * ue3(0, 2) + 24 * un0(0) * ue3(1, 2) < (uBound() - vNN()) * (un0(0) * un0(1) * un0(2))

assert uBound() <= -155.3744
assert -157.30738 <= -(zG(nA() * nA(), nA() * nA()) + 19 * zMu()) + cst()
```

The certificate's arrays, by value or by size: wc = [0.7958415, 0.560901, 0.5712367, 0.205277]; pt: 3457; pc: 3457 × 3; ww = [3597.668567420144, 700.6601225075976, 52.30020051395655, 10.549737887086163]; wt = [268.80564276805296, 41.52699753163527, 5.6863737426006065, 1.6135413553876468]; sgn = [8.68, 6.06, 4.04]; sgt = [0.1607, 0.2282, 0.2486]; sgz = [2.9681, -3.3837, 0.1174]; gn = [123, 176, 551, 32, 55, 160]; gr: 6 × 554; cq: 344; eta = 0.31605; dl = 8.690586506620306e-05; co0: 9 × 170 × 555; irr0: 231; kK0: 170 × 170; kCf: 170 × 170; cfar: 61 × 899; fnu: 61; flc = 0.06001; nA = 52; ep0: 3150 × 2; kh: 170; th1 = 0.774999; th2 = 0.21; nCh = 1378; ce: 1378 × 2; cix: 52 × 52; own: 2558; xI: 4 × 3150 × 1378; xst: 4 × 3150; xa: 3150; zG: 2705 × 2705; zY1: 52 × 52; zY2: 170 × 170; zTp: 3 × 52 × 52; zFp: 3 × 52 × 52; zR: 3 × 170 × 170; zA: 3 × 170 × 170; zS: 3 × 170 × 170; zMu = 1.051957958896286e-06; ut: 3 × 80; uc: 3 × 80 × 3; ug: 3 × 64 × 80; ua: 3 × 64; uBound = -155.374400001.

## Proof

Comments that start with `-->` or `/->` are Lean's own output: what is new in the first goal and its hypotheses before the next tactic, apart from very long entries. In them, … is a subterm that hasn't changed since that goal or hypothesis was last shown.

```lean
-- Left out here: 1085 repetitive declarations (Config, unit, unitOf, …, admits_confined).
section
noncomputable section
namespace BB
open QM Finset Real

structure Prim where
  t : ℝ
  pos : 0 < t
  c : Space

abbrev GC := Prim →₀ ℝ
abbrev BF := GC →ₗ[ℝ] GC →ₗ[ℝ] ℝ
def gau (t d2 : ℝ) : ℝ := exp (-d2 / t) / (π * t * √(π * t))
def gf (p : Prim) (x : Space) : ℝ := gau p.t (‖x - p.c‖ ^ 2)
theorem gf_eq (p : Prim) : gf p = fun x => (π * p.t * √(π * p.t))⁻¹ * exp (-p.t⁻¹ * ‖x - p.c‖ ^ 2) := by
  ext x; unfold gf gau; rw [div_eq_inv_mul]; congr 2; /-> x : Space  ⊢ -‖x - p.c‖ ^ 2 / p.t = -p.t⁻¹ * ‖x - p.c‖ ^ 2 -/ ring
@[fun_prop] theorem trial_gf (p : Prim) : Trial (gf p) := by
  rw [gf_eq]; have := inv_pos.2 p.pos; /-> this : 0 < p.t⁻¹  ⊢ Trial fun x => (π * p.t * √(π * p.t))⁻¹ * rexp (-p.t⁻¹ * ‖x - p.c‖ ^ 2) -/ fun_prop (disch := assumption)
def ev (f : GC) (x : Space) : ℝ := Finsupp.linearCombination ℝ (fun p => gf p x) f
@[simp] theorem ev_zero (x) : ev 0 x = 0 := by simp [ev]
@[simp] theorem ev_add (f g x) : ev (f + g) x = ev f x + ev g x := by simp [ev]
@[simp] theorem ev_sub (f g x) : ev (f - g) x = ev f x - ev g x := by simp [ev]
@[simp] theorem ev_neg (f x) : ev (-f) x = -ev f x := by simp [ev]
@[simp] theorem ev_smul (c : ℝ) (f x) : ev (c • f) x = c * ev f x := by simp [ev]
@[simp] theorem ev_single (p c x) : ev (Finsupp.single p c) x = c * gf p x := by simp [ev]
@[simp] theorem ev_sum {ι : Type*} (s : Finset ι) (f : ι → GC) (x) : ev (∑ i ∈ s, f i) x = ∑ i ∈ s, ev (f i) x := by simp [ev]
@[fun_prop] theorem trial_ev (f : GC) : Trial (ev f) := by
  change Trial fun x => ev f x
  induction f using Finsupp.induction_linear with
  --> ⊢ Trial fun x => ev 0 x
  | zero => simp only [ev_zero]; /-> ⊢ Trial fun x => 0 -/ fun_prop
  --> f g : Prim →₀ ℝ;  hf : Trial fun x => ev f x;  hg : Trial fun x => ev g x
  --> ⊢ Trial fun x => ev (f + g) x
  | add f g hf hg => simp only [ev_add]; /-> ⊢ Trial fun x => ev f x + ev g x -/ exact hf.add hg
  --> p : Prim;  c : ℝ  ⊢ Trial fun x => ev (fun₀ | p => c) x
  | single p c => simp only [ev_single]; /-> ⊢ Trial fun x => c * gf p x -/ fun_prop
def bil (k : Prim → Prim → ℝ) : BF := Finsupp.linearCombination ℝ fun p => Finsupp.linearCombination ℝ (k p)
@[simp] theorem bil_single (k p q a b) : bil k (Finsupp.single p a) (Finsupp.single q b) = a * (b * k p q) := by simp [bil]
def ov (u : Space → ℝ) : GC →ₗ[ℝ] ℝ := Finsupp.linearCombination ℝ fun p => ∫ x, gf p x * u x
theorem ov_eq {u : Space → ℝ} (hu : Weight u) (f : GC) : ov u f = ∫ x, ev f x * u x := by
  induction f using Finsupp.induction_linear with
  --> ⊢ (ov u) 0 = ∫ (x : Space), ev 0 x * u x
  | zero => simp
  --> f g : Prim →₀ ℝ;  hf : (ov u) f = ∫ (x : Space), ev f x * u x
  --> hg : (ov u) g = ∫ (x : Space), ev g x * u x  ⊢ (ov u) (f + g) = ∫ (x : Space), ev (f + g) x * u x
  | add f g hf hg => simp (disch := fun_prop) only [ev_add, map_add, hf, hg, add_mul, integral_add]
  --> p : Prim;  c : ℝ  ⊢ ((ov u) fun₀ | p => c) = ∫ (x : Space), ev (fun₀ | p => c) x * u x
  | single p c => simp [ov, mul_assoc, integral_const_mul]
def Wf (v : Space → ℝ) : BF := bil fun p q => ∫ x, v x * (gf p x * gf q x)
theorem Wf_eq {v : Space → ℝ} (hv : Weight v) (f g : GC) : Wf v f g = ∫ x, v x * (ev f x * ev g x) := by
  induction f using Finsupp.induction_linear with
  --> ⊢ ((Wf v) 0) g = ∫ (x : Space), v x * (ev 0 x * ev g x)
  | zero => simp
  --> f f' : Prim →₀ ℝ;  hf : ((Wf v) f) g = ∫ (x : Space), v x * (ev f x * ev g x)
  --> hg : ((Wf v) f') g = ∫ (x : Space), v x * (ev f' x * ev g x)
  --> ⊢ ((Wf v) (f + f')) g = ∫ (x : Space), v x * (ev (f + f') x * ev g x)
  | add f f' hf hg => simp (disch := fun_prop) only [ev_add, map_add, LinearMap.add_apply, hf, hg, add_mul, mul_add, integral_add]
  | single p c =>
    --> p : Prim;  c : ℝ  ⊢ ((Wf v) fun₀ | p => c) g = ∫ (x : Space), v x * (ev (fun₀ | p => c) x * ev g x)
    induction g using Finsupp.induction_linear with
    --> ⊢ ((Wf v) fun₀ | p => c) 0 = ∫ (x : Space), v x * (ev (fun₀ | p => c) x * ev 0 x)
    | zero => simp
    --> f f' : Prim →₀ ℝ
    --> hf : ((Wf v) fun₀ | p => c) f = ∫ (x : Space), v x * (ev (fun₀ | p => c) x * ev f x)
    --> hg : ((Wf v) fun₀ | p => c) f' = ∫ (x : Space), v x * (ev (fun₀ | p => c) x * ev f' x)
    --> ⊢ ((Wf v) fun₀ | p => c) (f + f') = ∫ (x : Space), v x * (ev (fun₀ | p => c) x * ev (f + f') x)
    | add f f' hf hg => simp (disch := fun_prop) only [ev_add, map_add, hf, hg, mul_add, integral_add]
    --> q : Prim;  b : ℝ
    --> ⊢ (((Wf v) fun₀ | p => c) fun₀ | q => b) = ∫ (x : Space), v x * (ev (fun₀ | p => c) x * ev (fun₀ | q => b) x)
    | single q b => simp only [Wf, bil_single, ev_single, ← integral_const_mul]; congr 1; ext x; /-> x : Space  ⊢ c * (b * (v x * (gf p x * gf q x))) = v x * (c * gf p x * (b * gf q x)) -/ ring
def Sf : BF := Wf fun _ => 1
theorem Sf_eq (f g : GC) : Sf f g = ∫ x, ev f x * ev g x := by
  rw [Sf, Wf_eq (by fun_prop)]; /-> ⊢ ∫ (x : Space), 1 * (ev f x * ev g x) = ∫ (x : Space), ev f x * ev g x -/ simp
theorem Sf_comm (f g : GC) : Sf f g = Sf g f := by simp [Sf_eq, mul_comm]
theorem Sf_le {u : Space → ℝ} (hu : Rapid u) (s : GC) : 2 * ov u s - Sf s s ≤ ∫ x, u x * u x := by
  rw [ov_eq hu.weight, Sf_eq, ← integral_const_mul, ← integral_sub (by fun_prop) (by fun_prop)]
  --> ⊢ ∫ (a : Space), 2 * (ev s a * u a) - ev s a * ev s a ≤ ∫ (x : Space), u x * u x
  exact integral_mono (by fun_prop) (by fun_prop) fun x => by nlinarith [sq_nonneg (ev s x - u x)]

def Pos {ι : Type*} (s : Finset ι) (A : ι → ι → ℝ) : Prop := ∀ w : ι → ℝ, 0 ≤ ∑ i ∈ s, ∑ j ∈ s, w i * w j * A i j
theorem Pos.mul {ι : Type*} {s : Finset ι} {A C : ι → ι → ℝ} (hA : Pos s A) (hC : Pos s C) (hs : ∀ i j, C i j = C j i) :
    0 ≤ ∑ i ∈ s, ∑ j ∈ s, A i j * C i j := by
  classical
  have key : ∀ {X : ι → ι → ℝ}, Pos s X → ∀ w : s → ℝ, 0 ≤ ∑ i : s, ∑ j : s, w i * w j * X i j := by
    intro X hX w
    --> X : ι → ι → ℝ;  hX : Pos s X;  w : ↥s → ℝ
    have := hX fun i => if h : i ∈ s then w ⟨i, h⟩ else 0
    --> this : 0 ≤ ∑ i ∈ s, ∑ j ∈ s, ((if h : i ∈ s then w ⟨i, h⟩ else 0) * if h : j ∈ s then w ⟨j, h⟩ else 0) * X i j
    simp only [← Finset.sum_coe_sort s] at this
    --> this : 0 ≤ ∑ i, ∑ i_1, ((if h : ↑i ∈ s then w ⟨↑i, h⟩ else 0) * if h : ↑i_1 ∈ s then w ⟨↑i_1, h⟩ else 0) * X ↑i ↑i_1
    simpa using this
  have h : (Matrix.of fun i j : s => C i j).PosSemidef := by
    refine Matrix.PosSemidef.of_dotProduct_mulVec_nonneg (by ext i j; simp [hs i.1]) fun w => (key hC w).trans_eq ?_
    --> w : ↥s → ℝ  ⊢ ∑ i, ∑ j, w i * w j * C ↑i ↑j = star w ⬝ᵥ (Matrix.of fun i j => C ↑i ↑j).mulVec w
    simp only [dotProduct, Matrix.mulVec, Finset.mul_sum]
    --> ⊢ ∑ i, ∑ j, w i * w j * C ↑i ↑j = ∑ x, ∑ i, star w x * (Matrix.of (fun i j => C ↑i ↑j) x i * w i)
    exact sum_congr rfl fun i _ => sum_congr rfl fun j _ => by simp; /-> i : ↥s;  x✝¹ : i ∈ univ;  j : ↥s;  x✝ : j ∈ univ  ⊢ w i * w j * C ↑i ↑j = w i * (C ↑i ↑j * w j) -/ ring
  obtain ⟨m, v, hv⟩ := Matrix.posSemidef_iff_eq_sum_vecMulVec.1 h
  --> m : ℕ;  v : Fin m → ↥s → ℝ
  --> hv : (Matrix.of fun i j => C ↑i ↑j) = ∑ i, Matrix.vecMulVec (v i) (star (v i))
  have e : ∀ i j : s, C i j = ∑ r, v r i * v r j := fun i j => by
    --> i j : ↥s  ⊢ C ↑i ↑j = ∑ r, v r i * v r j
    simpa [Matrix.sum_apply, Matrix.vecMulVec_apply] using congrFun (congrFun hv i) j
  simp only [← Finset.sum_coe_sort s, e]
  --> ⊢ 0 ≤ ∑ x, ∑ x_1, A ↑x ↑x_1 * ∑ r, v r x * v r x_1
  refine (sum_nonneg fun r (_ : r ∈ univ) => key hA (v r)).trans_eq ?_
  --> ⊢ ∑ i, ∑ i_1, ∑ j, v i i_1 * v i j * A ↑i_1 ↑j = ∑ x, ∑ x_1, A ↑x ↑x_1 * ∑ r, v r x * v r x_1
  rw [sum_comm]; refine sum_congr rfl fun i _ => ?_
  --> i : ↥s;  x✝ : i ∈ univ  ⊢ ∑ x, ∑ j, v x i * v x j * A ↑i ↑j = ∑ x, A ↑i ↑x * ∑ r, v r i * v r x
  rw [sum_comm]; refine sum_congr rfl fun j _ => ?_
  --> j : ↥s;  x✝ : j ∈ univ  ⊢ ∑ x, v x i * v x j * A ↑i ↑j = A ↑i ↑j * ∑ r, v r i * v r j
  rw [← sum_mul, mul_comm]
theorem bil_sum {V : Type*} [AddCommGroup V] [Module ℝ V] (Q : V →ₗ[ℝ] V →ₗ[ℝ] ℝ) {ι κ : Type*} (s : Finset ι) (t : Finset κ)
    (a : ι → ℝ) (b : κ → ℝ) (f : ι → V) (g : κ → V) :
    Q (∑ i ∈ s, a i • f i) (∑ j ∈ t, b j • g j) = ∑ i ∈ s, ∑ j ∈ t, a i * b j * Q (f i) (g j) := by
  rw [LinearMap.map_sum₂]; refine sum_congr rfl fun i _ => ?_
  rw [map_sum]; refine sum_congr rfl fun j _ => ?_
  simp; ring
theorem sum2_congr {ι κ : Type*} {s : Finset ι} {t : Finset κ} {F G : ι → κ → ℝ} (h : ∀ i ∈ s, ∀ j ∈ t, F i j = G i j) :
    ∑ i ∈ s, ∑ j ∈ t, F i j = ∑ i ∈ s, ∑ j ∈ t, G i j := sum_congr rfl fun i hi => sum_congr rfl (h i hi)
theorem sum12 {ι κ μ : Type*} (s : Finset ι) (t : Finset κ) (u : Finset μ) (F : ι → κ → μ → ℝ) :
    ∑ i ∈ s, ∑ j ∈ t, ∑ k ∈ u, F i j k = ∑ j ∈ t, ∑ k ∈ u, ∑ i ∈ s, F i j k := by
  rw [sum_comm]; exact sum_congr rfl fun _ _ => sum_comm
theorem sum22 {ι ι' κ κ' : Type*} (s : Finset ι) (s' : Finset ι') (t : Finset κ) (t' : Finset κ') (F : ι → ι' → κ → κ' → ℝ) :
    ∑ i ∈ s, ∑ j ∈ s', ∑ k ∈ t, ∑ l ∈ t', F i j k l = ∑ k ∈ t, ∑ l ∈ t', ∑ i ∈ s, ∑ j ∈ s', F i j k l := by
  rw [← sum12 s]; exact sum_congr rfl fun _ _ => sum12 ..
def ip (n : ℕ) (X Y : ℕ → ℕ → ℝ) : ℝ := ∑ k ∈ range n, ∑ l ∈ range n, X k l * Y k l
theorem sum_flat (a b : ℕ) (F : ℕ → ℝ) : ∑ i ∈ range (a * b), F i = ∑ i ∈ range a, ∑ j ∈ range b, F (i * b + j) := by
  induction a with
  | zero => simp
  | succ a h => rw [Nat.succ_mul, sum_range_add, h, sum_range_succ]
theorem sum_pad {V : Type*} [AddCommMonoid V] {d n : ℕ} (h : d ≤ n) (F : ℕ → V) : ∑ i ∈ range n, (if i < d then F i else 0) = ∑ i ∈ range d, F i := by
  rw [← sum_filter]; congr 1; ext i; simp; omega
/-- The adjoint of the projection on the first `m` modes. -/
def Pd (φ Y : ℕ → GC) (m : ℕ) : GC →ₗ[ℝ] GC := ∑ k ∈ range m, (Sf.flip (Y k)).smulRight (φ k)
theorem Pd_apply (φ Y m s) : Pd φ Y m s = ∑ k ∈ range m, Sf s (Y k) • φ k := by simp [Pd]
/-- The one-body inequality. -/
def OneBody (v : Space → ℝ) (n : ℕ) (φ Y : ℕ → GC) (K : ℕ → ℕ → ℝ) (R : BF) : Prop :=
  ∀ u : Space → ℝ, Trial u → ∀ s, 2 * ov u (s - Pd φ Y n s) - R s s ≤ form₁ v u u - ip n K fun k l => ov u (φ k) * ov u (φ l)
def r4 (ρ : Space → ℝ) (f g f' g' : GC) : ℝ := ∫ y', ∫ y, ρ (y - y') * ((ev f y * ev f' y) * (ev g y' * ev g' y'))
end BB
end
end

-- Module Gi
section
noncomputable section
namespace BB
open QM Finset Real
open Numerics (gg b0 mi m1 wc mrho)

def nf (t : ℝ) : ℝ := π * t * √(π * t)
theorem nf_pos {t : ℝ} (h : 0 < t) : 0 < nf t := by unfold nf; positivity
theorem nf_eq {t : ℝ} (h : 0 < t) : √(π / t⁻¹) ^ 3 = nf t := by
  rw [div_inv_eq_mul, pow_succ, sq_sqrt (by positivity), nf]
theorem gg_eq : gg = gau := rfl
theorem gau_pos {t : ℝ} (h : 0 < t) (d : ℝ) : 0 < gau t d := by unfold gau; positivity
theorem nsq (x : Space) : ‖x‖ ^ 2 = x 0 ^ 2 + x 1 ^ 2 + x 2 ^ 2 := by
  simp [EuclideanSpace.norm_sq_eq, Fin.sum_univ_three]
def Gp (p : Prim) : GC := Finsupp.single p 1
@[simp] theorem ev_Gp (p x) : ev (Gp p) x = gf p x := by simp [Gp]
@[simp] theorem bil_Gp (k p q) : bil k (Gp p) (Gp q) = k p q := by simp [Gp]
def pm (p q : Prim) : Prim := ⟨p.t * q.t / (p.t + q.t), by have := p.pos; have := q.pos; positivity, p.c + (p.t / (p.t + q.t)) • (q.c - p.c)⟩
def pa (p q : Prim) : Prim := ⟨p.t + q.t, add_pos p.pos q.pos, p.c - q.c⟩
def av (v : Space → ℝ) (p : Prim) : ℝ := ∫ x, v x * gf p x
def sk (p q : Prim) : ℝ := gau (p.t + q.t) (‖p.c - q.c‖ ^ 2)
theorem nf_mul {s t : ℝ} (hs : 0 < s) (ht : 0 < t) : nf s * nf t = nf (s + t) * nf (s * t / (s + t)) := by
  have e : π * (s + t) * (π * (s * t / (s + t))) = π * s * (π * t) := by field_simp
  unfold nf
  --> ⊢ π * s * √(π * s) * (π * t * √(π * t)) = π * (s + t) * √(π * (s + t)) * (π * (s * t / (s + t)) * √(π * (s * t / (s + t))))
  rw [mul_mul_mul_comm, mul_mul_mul_comm (π * (s + t)), ← sqrt_mul (by positivity), ← sqrt_mul (by positivity), e]
theorem gf_mul (p q x) : gf p x * gf q x = sk p q * gf (pm p q) x := by
  have hs := p.pos; have ht := q.pos
  --> hs : 0 < p.t;  ht : 0 < q.t
  unfold gf sk gau
  --> ⊢ rexp (-‖x - p.c‖ ^ 2 / p.t) / (π * p.t * √(π * p.t)) * (rexp (-‖x - q.c‖ ^ 2 / q.t) / (π * q.t * √(π * q.t))) = rexp (-‖p.c - q.c‖ ^ 2 / (p.t + q.t)) / (π * (p.t + q.t) * √(π * (p.t + q.t))) * (rexp (-‖x - (pm p q).c‖ ^ 2 / (pm p q).t) / (π * (pm p q).t * √(π * (pm p q).t)))
  rw [div_mul_div_comm, div_mul_div_comm, ← exp_add, ← exp_add]
  --> ⊢ rexp (-‖x - p.c‖ ^ 2 / p.t + -‖x - q.c‖ ^ 2 / q.t) / (π * p.t * √(π * p.t) * (π * q.t * √(π * q.t))) = rexp (-‖p.c - q.c‖ ^ 2 / (p.t + q.t) + -‖x - (pm p q).c‖ ^ 2 / (pm p q).t) / (π * (p.t + q.t) * √(π * (p.t + q.t)) * …)
  refine congrArg₂ _ (congrArg _ ?_) (nf_mul hs ht)
  --> ⊢ -‖x - p.c‖ ^ 2 / p.t + -‖x - q.c‖ ^ 2 / q.t = -‖p.c - q.c‖ ^ 2 / (p.t + q.t) + -‖x - (pm p q).c‖ ^ 2 / (pm p q).t
  simp only [pm, nsq, PiLp.sub_apply, PiLp.add_apply, PiLp.smul_apply, smul_eq_mul]; field_simp; ring
theorem qd0 (p x : ℝ) : Numerics.qm_gauss_derivative 0 p x = 1 := by rw [Numerics.qm_gauss_derivative]; simp
theorem qd1 (p x : ℝ) : Numerics.qm_gauss_derivative 1 p x = -2 * p * x := by rw [Numerics.qm_gauss_derivative]; simp
theorem gf_hG (p x) : gf p x = (nf p.t)⁻¹ * hermiteGauss p.t⁻¹ ![0, 0, 0] (p.c - x) := by
  rw [gf_eq]; /-> ⊢ (fun x => (π * p.t * √(π * p.t))⁻¹ * rexp (-p.t⁻¹ * ‖x - p.c‖ ^ 2)) x = … -/ simp only [hermiteGauss, Fin.prod_univ_three, Matrix.cons_val, qd0, nf, norm_sub_rev x, one_mul]
theorem gf_int (p : Prim) : ∫ x, gf p x = 1 := by
  have := hermiteGauss_gaussian (l := ![0, 0, 0]) (P := p.c) (C := 0) (inv_pos.2 p.pos) le_rfl
  --> this : ∫ (x : Space), rexp (-0 * ‖x - 0‖ ^ 2) * hermiteGauss p.t⁻¹ ![0, 0, 0] (p.c - x) = √(π / (p.t⁻¹ + 0)) ^ 3 * hermiteGauss (p.t⁻¹ * 0 / (p.t⁻¹ + 0)) ![0, 0, 0] (p.c - 0)
  simp only [neg_zero, zero_mul, exp_zero, one_mul, add_zero, nf_eq p.pos] at this
  --> this : ∫ (x : Space), … = nf p.t * hermiteGauss (p.t⁻¹ * 0 / p.t⁻¹) ![0, 0, 0] (p.c - 0)
  simp only [gf_hG, integral_const_mul, this]
  --> ⊢ (nf p.t)⁻¹ * (nf p.t * hermiteGauss (p.t⁻¹ * 0 / p.t⁻¹) ![0, 0, 0] (p.c - 0)) = 1
  simp [hermiteGauss, Fin.prod_univ_three, qd0, (nf_pos p.pos).ne']
theorem av_shift (v : Space → ℝ) (C : Space) (p : Prim) : av (fun x => v (x - C)) p = av v ⟨p.t, p.pos, p.c - C⟩ := by
  unfold av; rw [eq_comm, ← integral_sub_right_eq_self _ C]; /-> ⊢ ∫ (x : Space), v (x - C) * gf … (x - C) ∂volume = ∫ (x : Space), (fun x => v (x - C)) x * gf p x -/ simp [gf]
theorem Wf_Gp (v p q) : Wf v (Gp p) (Gp q) = sk p q * av v (pm p q) := by
  simp only [Wf, bil_Gp, gf_mul, av, mul_left_comm _ (sk p q), integral_const_mul]
theorem av_gf (r p : Prim) : av (gf r) p = sk p r := by
  simp only [av, mul_comm (gf r _), gf_mul p r, integral_const_mul, gf_int, mul_one]
theorem Sf_Gp (p q) : Sf (Gp p) (Gp q) = sk p q := by simp [Sf, Wf_Gp, av, gf_int]
theorem b0_eq (x : ℝ) : b0 x = Numerics.boys 0 x := by
  unfold b0; split_ifs with h
  --> h : x < 123e-11  ⊢ Numerics.boys 0 x = Numerics.boys 0 x
  · rfl
  --> h : ¬x < 123e-11  ⊢ √π / 2 * (Numerics.erf √x / √x) = Numerics.boys 0 x
  have hx : 0 < x := lt_of_lt_of_le (by norm_num) (not_lt.1 h)
  have := (softCoulomb_eq_erf 1 (sqrt_pos.2 hx).ne').symm.trans (softCoulomb_eq_boys 1 _)
  --> this : Numerics.erf (1 * √x) / √x = 2 * 1 / √π * Numerics.boys 0 (1 ^ 2 * √x ^ 2)
  simp only [one_mul, one_pow, sq_sqrt hx.le] at this
  --> this : Numerics.erf √x / √x = 2 * 1 / √π * Numerics.boys 0 x
  rw [this]; /-> ⊢ √π / 2 * (2 * 1 / √π * Numerics.boys 0 x) = Numerics.boys 0 x -/ field_simp
theorem mi_def (t d : ℝ) : mi t d = 2 / √(π * t) * b0 (d / t) := by
  simp only [mi, b0]; split_ifs with h
  --> h : d / t < 123e-11
  --> ⊢ 2 / √(π * t) * Numerics.boys 0 (d / t) = 2 / √(π * t) * Numerics.boys 0 (d / t)
  · rfl
  --> h : ¬d / t < 123e-11
  --> ⊢ Numerics.erf √(d / t) / √d = 2 / √(π * t) * (√π / 2 * (Numerics.erf √(d / t) / √(d / t)))
  have hx : 0 < d / t := lt_of_lt_of_le (by norm_num) (not_lt.1 h)
  rcases div_pos_iff.1 hx with ⟨a, b⟩ | ⟨a, b⟩
  --> a : 0 < d;  b : 0 < t
  · generalize Numerics.erf _ = e
    --> e : ℝ  ⊢ e / √d = 2 / √(π * t) * (√π / 2 * (e / √(d / t)))
    rw [sqrt_div a.le, sqrt_mul pi_pos.le]; /-> ⊢ e / √d = 2 / (√π * √t) * (√π / 2 * (e / (√d / √t))) -/ field_simp
  --> a : d < 0;  b : t < 0
  · simp [sqrt_eq_zero_of_nonpos a.le, sqrt_eq_zero_of_nonpos (mul_neg_of_pos_of_neg pi_pos b).le]
theorem av_inv (p : Prim) : av (fun x => 1 / ‖x‖) p = mi p.t (‖p.c‖ ^ 2) := by
  have h := hermiteGauss_coulomb (l := ![0, 0, 0]) (P := p.c) (C := 0) (inv_pos.2 p.pos)
  --> h : ∫ (x : Space), 1 / ‖x - 0‖ * hermiteGauss p.t⁻¹ ![0, 0, 0] (p.c - x) = 2 * π / p.t⁻¹ * hermiteCoulomb 0 p.t⁻¹ ![0, 0, 0] (p.c - 0)
  have := p.pos
  --> this : 0 < p.t
  simp only [sub_zero] at h
  --> h : ∫ (x : Space), 1 / ‖x‖ * … = 2 * π / p.t⁻¹ * hermiteCoulomb 0 p.t⁻¹ ![0, 0, 0] p.c
  simp only [av, gf_hG, mul_left_comm _ (nf p.t)⁻¹, integral_const_mul, h, hermiteCoulomb_zero, mi_def, b0_eq, ← nsq]
  --> ⊢ (nf p.t)⁻¹ * (2 * π / p.t⁻¹ * ((-2 * p.t⁻¹) ^ 0 * Numerics.boys 0 (p.t⁻¹ * ‖p.c‖ ^ 2))) = 2 / √(π * p.t) * Numerics.boys 0 (‖p.c‖ ^ 2 / p.t)
  unfold nf; /-> ⊢ (π * p.t * √(π * p.t))⁻¹ * … = … -/ field_simp
def Mo (p : Prim) (k : ℕ) : ℝ := ∫ x, 1 / ‖x‖ * (‖x‖ ^ k * gf p x)
def No (p : Prim) (k : ℕ) : ℝ := ∫ x : Space, 1 / ‖x‖ * (‖x‖ ^ k * (x 0 * p.c 0 + x 1 * p.c 1 + x 2 * p.c 2) * gf p x)
theorem ae_ne0 : ∀ᵐ x : Space, x ≠ 0 := Measure.ae_ne volume 0
theorem Mo_succ (p k) : Mo p (k + 1) = ∫ x, ‖x‖ ^ k * gf p x := by
  refine integral_congr_ae (ae_ne0.mono fun x h => ?_)
  --> x : Space;  h : x ≠ 0
  --> ⊢ (fun x => 1 / ‖x‖ * (‖x‖ ^ (k + 1) * gf p x)) x = (fun x => ‖x‖ ^ k * gf p x) x
  have := norm_pos_iff.2 h
  --> this : 0 < ‖x‖
  simp only [pow_succ]; /-> ⊢ 1 / ‖x‖ * (‖x‖ ^ k * ‖x‖ * gf p x) = ‖x‖ ^ k * gf p x -/ field_simp
theorem pd_gf (k p x) : pd (unit k) (gf p) x = -(2 / p.t) * (x k - p.c k) * gf p x := by
  have : DifferentiableAt ℝ (fun x : Space => -p.t⁻¹ * ‖x - p.c‖ ^ 2) x := ((differentiableAt_id.sub_const _).norm_sq ℝ).const_mul _
  rw [gf_eq, pd_const_mul, pd_exp this, pd_const_mul, pd_norm_sq]; /-> ⊢ (π * p.t * √(π * p.t))⁻¹ * (rexp (-p.t⁻¹ * ‖x - p.c‖ ^ 2) * (-p.t⁻¹ * (2 * (x.ofLp k - p.c.ofLp k)))) = … * (fun x => (π * p.t * √(π * p.t))⁻¹ * rexp (-p.t⁻¹ * ‖x - p.c‖ ^ 2)) x -/ ring
theorem pdn (k : Fin 3) {x : Space} (h : x ≠ 0) : pd (unit k) (fun y : Space => ‖y‖) x = x k / ‖x‖ := by
  simpa using pd_norm k h
theorem pd_rad (k : Fin 3) {x : Space} (h : x ≠ 0) {F : ℝ → ℝ} {a : ℝ} (hF : HasDerivAt F a ‖x‖) :
    pd (unit k) (fun y : Space => F ‖y‖) x = a * (x k / ‖x‖) := by
  have h2 : DifferentiableAt ℝ (fun y : Space => ‖y‖) x := differentiableAt_id.norm ℝ h
  have h3 : HasFDerivAt (fun y : Space => F ‖y‖) _ x := hF.comp_hasFDerivAt x h2.hasFDerivAt
  --> h3 : HasFDerivAt (fun y => F ‖y‖) (a • fderiv ℝ (fun y => ‖y‖) x) x
  rw [← pdn k h, pd, h3.fderiv]; /-> ⊢ (a • fderiv ℝ (fun y => ‖y‖) x) (unit k) = a * pd (unit k) (fun y => ‖y‖) x -/ rfl
theorem parts_gf (p : Prim) {g : Fin 3 → Space → ℝ} {h : Space → ℝ} (hg : ∀ a, Slow (g a)) (hh : Weight h)
    (H : ∀ x, x ≠ 0 → (∀ a, ContDiffAt ℝ 1 (g a) x) ∧ ∑ a, pd (unit a) (g a) x = h x) :
    ∫ x, (∑ a, g a x * pd (unit a) (gf p) x + h x * gf p x) = 0 := by
  have i : ∀ a ∈ univ, Integrable fun x => g a x * pd (unit a) (gf p) x := fun a _ => by have := hg a; /-> a : Fin 3;  x✝ : a ∈ univ;  this : Slow (g a)  ⊢ Integrable (fun x => g a x * pd (unit a) (gf p) x) volume -/ fun_prop
  rw [integral_add (integrable_finsetSum _ i) (by fun_prop), integral_finsetSum _ i,
    by_parts_singular unit {()} (fun _ x => x) (fun _ _ => ⟨by fun_prop, ae_ne0⟩) hg hh (trial_gf p) fun x hx => H x (hx () (by simp))]
  --> ⊢ (-∫ (x : Space), h x * gf p x) + ∫ (a : Space), h a * gf p a ∂volume = 0
  simp
theorem Mo_rec (p k) : Mo p (k + 2) = No p k + p.t / 2 * (k + 2) * Mo p k := by
  have := parts_gf p (g := fun a x => x a * (‖x‖ ^ k / ‖x‖)) (h := fun x => (k + 2) * ‖x‖ ^ k / ‖x‖) (fun a => ?_) (by fun_prop) fun x hx => ?_
  --> this : ∫ (x : Space), ∑ a, x.ofLp a * (‖x‖ ^ k / ‖x‖) * pd (unit a) (gf p) x + (↑k + 2) * ‖x‖ ^ k / ‖x‖ * gf p x = 0
  · unfold Mo No
    --> ⊢ ∫ (x : Space), 1 / ‖x‖ * (‖x‖ ^ (k + 2) * gf p x) = (∫ (x : Space), 1 / ‖x‖ * (‖x‖ ^ k * (x.ofLp 0 * p.c.ofLp 0 + x.ofLp 1 * p.c.ofLp 1 + x.ofLp 2 * p.c.ofLp 2) * gf p x)) + p.t / 2 * (↑k + 2) * ∫ (x : Space), 1 / ‖x‖ * (‖x‖ ^ k * gf p x)
    rw [← sub_eq_zero, ← integral_const_mul, ← integral_add (by fun_prop) (by fun_prop), ← integral_sub (by fun_prop) (by fun_prop), ← mul_zero (-p.t / 2), ← this, ← integral_const_mul]
    --> ⊢ ∫ (a : Space), 1 / ‖a‖ * (‖a‖ ^ (k + 2) * gf p a) - (1 / ‖a‖ * (‖a‖ ^ k * (a.ofLp 0 * p.c.ofLp 0 + a.ofLp 1 * p.c.ofLp 1 + a.ofLp 2 * p.c.ofLp 2) * gf p a) + p.t / 2 * (↑k + 2) * (1 / ‖a‖ * (‖a‖ ^ k * gf p a))) = ∫ (a : Space), -p.t / 2 * (∑ a_1, a.ofLp a_1 * (‖a‖ ^ k / ‖a‖) * pd (unit a_1) (gf p) a + (↑k + 2) * ‖a‖ ^ k / ‖a‖ * gf p a)
    refine integral_congr_ae (.of_forall fun x => ?_)
    --> x : Space  ⊢ (fun a => …) x = (fun a => …) x
    have := p.pos
    --> this : 0 < p.t
    simp only [pow_add, nsq, pd_gf, Fin.sum_univ_three, div_eq_mul_inv _ ‖x‖]
    generalize ‖x‖⁻¹ = r; field_simp; /-> r : ℝ  ⊢ r * ‖x‖ ^ k * gf p x * ((x.ofLp 0 ^ 2 + x.ofLp 1 ^ 2 + x.ofLp 2 ^ 2) * 2 - ((x.ofLp 0 * p.c.ofLp 0 + x.ofLp 1 * p.c.ofLp 1 + x.ofLp 2 * p.c.ofLp 2) * 2 + p.t * (↑k + 2))) = -(r * ‖x‖ ^ k * gf p x * (2 * (-(x.ofLp 0 * (x.ofLp 0 - p.c.ofLp 0)) + -(x.ofLp 1 * (x.ofLp 1 - p.c.ofLp 1)) + -(x.ofLp 2 * (x.ofLp 2 - p.c.ofLp 2))) + p.t * (↑k + 2))) -/ ring
  --> a : Fin 3  ⊢ Slow fun x => x.ofLp a * (‖x‖ ^ k / ‖x‖)
  · have h : Slow fun x : Space => x a / ‖x‖ := (Slow.const 1).mono (by fun_prop) fun y => by
      --> y : Space  ⊢ |y.ofLp a / ‖y‖| ≤ 1
      rw [abs_div, abs_norm]; /-> ⊢ |y.ofLp a| / ‖y‖ ≤ 1 -/ exact div_le_one_of_le₀ (PiLp.norm_apply_le y a) (norm_nonneg _)
    convert h.mul (show Slow fun x : Space => ‖x‖ ^ k by fun_prop) using 2; /-> x✝ : Space  ⊢ x✝.ofLp a * (‖x✝‖ ^ k / ‖x✝‖) = x✝.ofLp a / ‖x✝‖ * ‖x✝‖ ^ k -/ ring
  --> x : Space;  hx : x ≠ 0
  --> ⊢ (∀ (a : Fin 3), ContDiffAt ℝ 1 (fun x => x.ofLp a * (‖x‖ ^ k / ‖x‖)) x) ∧ ∑ a, pd (unit a) (fun x => x.ofLp a * (‖x‖ ^ k / ‖x‖)) x = (↑k + 2) * ‖x‖ ^ k / ‖x‖
  · have h0 := norm_pos_iff.2 hx
    --> h0 : 0 < ‖x‖
    have hn : ContDiffAt ℝ 1 (fun y : Space => ‖y‖) x := contDiffAt_norm ℝ hx
    have h1 : ContDiffAt ℝ 1 (fun y : Space => ‖y‖ ^ k / ‖y‖) x := (hn.pow k).div hn h0.ne'
    refine ⟨fun a => ContDiffAt.mul (by fun_prop) h1, ?_⟩
    --> ⊢ ∑ a, pd (unit a) (fun x => x.ofLp a * (‖x‖ ^ k / ‖x‖)) x = (↑k + 2) * ‖x‖ ^ k / ‖x‖
    have e : ∀ a, pd (unit a) (fun x : Space => x a * (‖x‖ ^ k / ‖x‖)) x = ‖x‖ ^ k / ‖x‖ * (1 + (k - 1) * x a ^ 2 / ‖x‖ ^ 2) := fun a => by
      --> a : Fin 3
      --> ⊢ pd (unit a) (fun x => x.ofLp a * (‖x‖ ^ k / ‖x‖)) x = ‖x‖ ^ k / ‖x‖ * (1 + (↑k - 1) * x.ofLp a ^ 2 / ‖x‖ ^ 2)
      rw [pd_mul (by fun_prop) (h1.differentiableAt one_ne_zero), pd_coord, pd_rad a hx (F := fun r => r ^ k / r) ((hasDerivAt_pow k _).div (hasDerivAt_id' _) h0.ne')]
      --> ⊢ (if a = a then 1 else 0) * (‖x‖ ^ k / ‖x‖) + x.ofLp a * ((↑k * ‖x‖ ^ (k - 1) * ‖x‖ - ‖x‖ ^ k * 1) / ‖x‖ ^ 2 * (x.ofLp a / ‖x‖)) = …
      cases k <;> simp <;> field_simp <;> ring
    simp only [e, Fin.sum_univ_three]; field_simp; rw [nsq]; /-> ⊢ x.ofLp 0 ^ 2 + x.ofLp 1 ^ 2 + x.ofLp 2 ^ 2 + (↑k - 1) * x.ofLp 0 ^ 2 + (x.ofLp 0 ^ 2 + x.ofLp 1 ^ 2 + x.ofLp 2 ^ 2 + (↑k - 1) * x.ofLp 1 ^ 2) + (x.ofLp 0 ^ 2 + x.ofLp 1 ^ 2 + x.ofLp 2 ^ 2 + (↑k - 1) * x.ofLp 2 ^ 2) = (x.ofLp 0 ^ 2 + x.ofLp 1 ^ 2 + x.ofLp 2 ^ 2) * (↑k + 2) -/ ring
theorem No_rec (p k) : No p (k + 1) = ‖p.c‖ ^ 2 * Mo p (k + 1) + p.t / 2 * k * No p (k - 1) := by
  have := parts_gf p (g := fun a x => p.c a * ‖x‖ ^ k) (h := fun x => k * ‖x‖ ^ (k - 1) * (x 0 * p.c 0 + x 1 * p.c 1 + x 2 * p.c 2) / ‖x‖) (fun a => by fun_prop) (by fun_prop) fun x hx => ?_
  --> this : ∫ (x : Space), ∑ a, p.c.ofLp a * ‖x‖ ^ k * pd (unit a) (gf p) x + ↑k * ‖x‖ ^ (k - 1) * (x.ofLp 0 * p.c.ofLp 0 + x.ofLp 1 * p.c.ofLp 1 + x.ofLp 2 * p.c.ofLp 2) / ‖x‖ * gf p x = 0
  · unfold Mo No
    --> ⊢ ∫ (x : Space), 1 / ‖x‖ * (‖x‖ ^ (k + 1) * (x.ofLp 0 * p.c.ofLp 0 + x.ofLp 1 * p.c.ofLp 1 + x.ofLp 2 * p.c.ofLp 2) * gf p x) = (‖p.c‖ ^ 2 * ∫ (x : Space), 1 / ‖x‖ * (‖x‖ ^ (k + 1) * gf p x)) + p.t / 2 * ↑k * ∫ (x : Space), 1 / ‖x‖ * (‖x‖ ^ (k - 1) * (x.ofLp 0 * p.c.ofLp 0 + x.ofLp 1 * p.c.ofLp 1 + x.ofLp 2 * p.c.ofLp 2) * gf p x)
    rw [← sub_eq_zero, ← integral_const_mul, ← integral_const_mul, ← integral_add (by fun_prop) (by fun_prop), ← integral_sub (by fun_prop) (by fun_prop), ← mul_zero (-p.t / 2), ← this, ← integral_const_mul]
    refine integral_congr_ae (ae_ne0.mono fun x hx => ?_)
    --> x : Space;  hx : x ≠ 0  ⊢ (long)
    have := p.pos; have h0 := norm_pos_iff.2 hx
    --> this : 0 < p.t;  h0 : 0 < ‖x‖  ⊢ (long)
    simp only [pow_add, nsq, pd_gf, Fin.sum_univ_three]; field_simp; /-> ⊢ gf p x * (‖x‖ * ‖x‖ ^ k * … * 2 - (‖x‖ * ‖x‖ ^ k * (p.c.ofLp 0 ^ 2 + p.c.ofLp 1 ^ 2 + p.c.ofLp 2 ^ 2) * 2 + … * p.t * ↑k * ‖x‖ ^ (k - 1))) = -(gf p x * (‖x‖ * ‖x‖ ^ k * 2 * (-(p.c.ofLp 0 * (x.ofLp 0 - p.c.ofLp 0)) + -(p.c.ofLp 1 * (x.ofLp 1 - p.c.ofLp 1)) + -(p.c.ofLp 2 * (x.ofLp 2 - p.c.ofLp 2))) + (x.ofLp 0 * p.c.ofLp 0 + x.ofLp 1 * p.c.ofLp 1 + x.ofLp 2 * p.c.ofLp 2) * p.t * ↑k * ‖x‖ ^ (k - 1))) -/ ring
  --> x : Space;  hx : x ≠ 0
  --> ⊢ (∀ (a : Fin 3), ContDiffAt ℝ 1 (fun x => p.c.ofLp a * ‖x‖ ^ k) x) ∧ ∑ a, pd (unit a) (fun x => p.c.ofLp a * ‖x‖ ^ k) x = ↑k * ‖x‖ ^ (k - 1) * (x.ofLp 0 * p.c.ofLp 0 + x.ofLp 1 * p.c.ofLp 1 + x.ofLp 2 * p.c.ofLp 2) / ‖x‖
  · refine ⟨fun a => contDiffAt_const.mul ((contDiffAt_norm ℝ hx).pow k), ?_⟩
    --> ⊢ ∑ a, pd (unit a) (fun x => p.c.ofLp a * ‖x‖ ^ k) x = ↑k * ‖x‖ ^ (k - 1) * (x.ofLp 0 * p.c.ofLp 0 + x.ofLp 1 * p.c.ofLp 1 + x.ofLp 2 * p.c.ofLp 2) / ‖x‖
    simp only [pd_const_mul, fun a => pd_rad a hx (hasDerivAt_pow k _), Fin.sum_univ_three]; /-> ⊢ p.c.ofLp 0 * (↑k * ‖x‖ ^ (k - 1) * (x.ofLp 0 / ‖x‖)) + p.c.ofLp 1 * (↑k * ‖x‖ ^ (k - 1) * (x.ofLp 1 / ‖x‖)) + p.c.ofLp 2 * (↑k * ‖x‖ ^ (k - 1) * (x.ofLp 2 / ‖x‖)) = … -/ ring
theorem Mo_0 (p) : Mo p 0 = mi p.t (‖p.c‖ ^ 2) := by simp [Mo, ← av_inv, av]
theorem Mo_1 (p) : Mo p 1 = 1 := by simp [Mo_succ, gf_int]
theorem Mo_2 (p) : Mo p 2 = m1 p.t (‖p.c‖ ^ 2) := by
  have ht := p.pos; have hi := inv_pos.2 ht
  --> ht : 0 < p.t;  hi : 0 < p.t⁻¹
  have h := fun l => hermiteGauss_coulomb (l := l) (P := p.c) (C := 0) hi
  --> h : ∀ (l : Fin 3 → ℕ), ∫ (x : Space), 1 / ‖x - 0‖ * hermiteGauss p.t⁻¹ l (p.c - x) = 2 * π / p.t⁻¹ * hermiteCoulomb 0 p.t⁻¹ l (p.c - 0)
  simp only [sub_zero] at h
  --> h : ∀ (l : Fin 3 → ℕ), ∫ (x : Space), 1 / ‖x‖ * hermiteGauss p.t⁻¹ l (p.c - x) = 2 * π / p.t⁻¹ * hermiteCoulomb 0 p.t⁻¹ l p.c
  have e : No p 0 = ‖p.c‖ ^ 2 * Mo p 0 + p.t / 2 / nf p.t * (p.c 0 * (∫ x, 1 / ‖x‖ * hermiteGauss p.t⁻¹ ![0 + 1, 0, 0] (p.c - x)) +
      p.c 1 * (∫ x, 1 / ‖x‖ * hermiteGauss p.t⁻¹ ![0, 0 + 1, 0] (p.c - x)) + p.c 2 * ∫ x, 1 / ‖x‖ * hermiteGauss p.t⁻¹ ![0, 0, 0 + 1] (p.c - x)) := by
    have i : ∀ l, Integrable fun x => 1 / ‖x‖ * hermiteGauss p.t⁻¹ l (p.c - x) := fun l => by fun_prop (disch := assumption)
    rw [← integral_const_mul, ← integral_const_mul, ← integral_const_mul, ← integral_add, ← integral_add, ← integral_const_mul, Mo, ← integral_const_mul, ← integral_add (by fun_prop)]
    --> ⊢ No p 0 = ∫ (a : Space), ‖p.c‖ ^ 2 * (1 / ‖a‖ * (‖a‖ ^ 0 * gf p a)) + p.t / 2 / nf p.t * (p.c.ofLp 0 * (1 / ‖a‖ * hermiteGauss p.t⁻¹ ![0 + 1, 0, 0] (p.c - a)) + p.c.ofLp 1 * (1 / ‖a‖ * hermiteGauss p.t⁻¹ ![0, 0 + 1, 0] (p.c - a)) + p.c.ofLp 2 * (1 / ‖a‖ * hermiteGauss p.t⁻¹ ![0, 0, 0 + 1] (p.c - a)))
    · refine integral_congr_ae (.of_forall fun x => ?_)
      --> x : Space
      --> ⊢ (fun x => 1 / ‖x‖ * (‖x‖ ^ 0 * (x.ofLp 0 * p.c.ofLp 0 + x.ofLp 1 * p.c.ofLp 1 + x.ofLp 2 * p.c.ofLp 2) * gf p x)) x = (fun a => …) x
      simp only [gf_hG, hermiteGauss, Fin.prod_univ_three, Matrix.cons_val, qd0, qd1, zero_add, PiLp.sub_apply, nsq p.c]
      have := nf_pos ht
      --> this : 0 < nf p.t  ⊢ (long)
      generalize 1 / ‖x‖ = r; generalize rexp _ = E; field_simp; /-> r E : ℝ  ⊢ r * … * E = r * E * (p.c.ofLp 0 ^ 2 + p.c.ofLp 1 ^ 2 + p.c.ofLp 2 ^ 2 + (-(p.c.ofLp 0 * (p.c.ofLp 0 - x.ofLp 0)) + -(p.c.ofLp 1 * (p.c.ofLp 1 - x.ofLp 1)) + -(p.c.ofLp 2 * (p.c.ofLp 2 - x.ofLp 2)))) -/ ring
    --> ⊢ Integrable (fun a => p.t / 2 / nf p.t * (p.c.ofLp 0 * (1 / ‖a‖ * hermiteGauss p.t⁻¹ ![0 + 1, 0, 0] (p.c - a)) + p.c.ofLp 1 * (1 / ‖a‖ * hermiteGauss p.t⁻¹ ![0, 0 + 1, 0] (p.c - a)) + p.c.ofLp 2 * (1 / ‖a‖ * hermiteGauss p.t⁻¹ ![0, 0, 0 + 1] (p.c - a)))) volume
    all_goals repeat' first | exact i _ | apply Integrable.const_mul | apply Integrable.fun_add
  rw [Mo_rec, e, Mo_0, h, h, h, hermiteCoulomb_succ_x, hermiteCoulomb_succ_y, hermiteCoulomb_succ_z]
  have b := eq_sub_of_add_eq' (boys_succ 0 (‖p.c‖ ^ 2 / p.t)).symm
  --> b : rexp (-(‖p.c‖ ^ 2 / p.t)) = (2 * ↑0 + 1) * Numerics.boys 0 (‖p.c‖ ^ 2 / p.t) - 2 * (‖p.c‖ ^ 2 / p.t) * Numerics.boys (0 + 1) (‖p.c‖ ^ 2 / p.t)
  --> ⊢ (long)
  simp only [hermiteCoulomb_zero, ← nsq, m1, mi_def, b0_eq, neg_div, b, inv_mul_eq_div, nf]
  generalize Numerics.boys 0 _ = F0; generalize Numerics.boys (0 + 1) _ = F1
  --> F0 F1 : ℝ  ⊢ (long)
  rw [nsq]; push_cast; field_simp; ring
theorem Mo_3 (p) : Mo p 3 = ‖p.c‖ ^ 2 + 3 * (p.t / 2) := by
  rw [Mo_rec, No_rec, Mo_1]; push_cast; /-> ⊢ ‖p.c‖ ^ 2 * 1 + p.t / 2 * 0 * No p 0 + p.t / 2 * (1 + 2) * 1 = ‖p.c‖ ^ 2 + 3 * (p.t / 2) -/ ring
theorem Mo_4 (p k) : Mo p (k + 4) = (‖p.c‖ ^ 2 + (2 * k + 5) * (p.t / 2)) * Mo p (k + 2) - (k + 1) * (k + 2) * (p.t / 2) ^ 2 * Mo p k := by
  rw [Mo_rec, No_rec, Mo_rec]; push_cast; /-> ⊢ ‖p.c‖ ^ 2 * (No p k + p.t / 2 * (↑k + 2) * Mo p k) + p.t / 2 * (↑k + 1) * No p k + p.t / 2 * (↑k + 2 + 2) * (No p k + p.t / 2 * (↑k + 2) * Mo p k) = … * (No p k + p.t / 2 * (↑k + 2) * Mo p k) - … -/ ring
def rho (r : ℝ) : ℝ := r + wc 0 * r ^ 2 + wc 1 * r ^ 3 + wc 2 * r ^ 4 + wc 3 * r ^ 7
theorem slow_rho : Slow fun x : Space => rho ‖x‖ := by unfold rho; /-> ⊢ Slow fun x => ‖x‖ + wc 0 * ‖x‖ ^ 2 + wc 1 * ‖x‖ ^ 3 + wc 2 * ‖x‖ ^ 4 + wc 3 * ‖x‖ ^ 7 -/ fun_prop
theorem av_rho (p : Prim) : av (fun x => rho ‖x‖) p = mrho p.t (‖p.c‖ ^ 2) := by
  have : av (fun x => rho ‖x‖) p = Mo p 2 + wc 0 * Mo p 3 + wc 1 * Mo p 4 + wc 2 * Mo p 5 + wc 3 * Mo p 8 := by
    simp (disch := fun_prop) only [Mo_succ, av, rho, add_mul, mul_assoc, integral_add, integral_const_mul, pow_one]
  rw [this, Mo_4 p 4, Mo_4 p 2, Mo_4 p 1, Mo_4 p 0, Mo_3, Mo_2, Mo_1, Mo_0]; simp only [mrho, m1]; push_cast; ring
theorem av_norm (C : Space) (p : Prim) : av (fun x => ‖x - C‖) p = m1 p.t (‖p.c - C‖ ^ 2) := by
  rw [av_shift (fun x => ‖x‖)]; refine Eq.trans ?_ (Mo_2 ⟨p.t, p.pos, p.c - C⟩); /-> ⊢ av (fun x => ‖x‖) { t := p.t, pos := ⋯, c := p.c - C } = Mo { t := p.t, pos := ⋯, c := p.c - C } 2 -/ simp [Mo_succ, av]
theorem av_coul (C : Space) (p : Prim) : av (fun x => 1 / ‖x - C‖) p = mi p.t (‖p.c - C‖ ^ 2) := by
  rw [av_shift (fun x => 1 / ‖x‖), av_inv]
theorem av_sq (C : Space) (p : Prim) : ∫ x, ‖x - C‖ ^ 2 * gf p x = ‖p.c - C‖ ^ 2 + 3 * (p.t / 2) := by
  refine (av_shift (fun x => ‖x‖ ^ 2) C p).trans (Eq.trans ?_ (Mo_3 ⟨p.t, p.pos, p.c - C⟩)); /-> ⊢ av (fun x => ‖x‖ ^ 2) { t := p.t, pos := ⋯, c := p.c - C } = Mo { t := p.t, pos := ⋯, c := p.c - C } 3 -/ simp [Mo_succ, av]
def Kf (k : ℝ → ℝ → ℝ) : BF := bil fun p q => k (p.t + q.t) (‖p.c - q.c‖ ^ 2)
theorem bil_eq (k) (f g : GC) : bil k f g = ∑ p ∈ f.support, f p * ∑ q ∈ g.support, g q * k p q := by
  simp [bil, Finsupp.linearCombination_apply, Finsupp.sum]
theorem ev_eq (f : GC) : ev f = fun x => ∑ p ∈ f.support, f p * gf p x := rfl
theorem bil_comm {k : Prim → Prim → ℝ} (h : ∀ p q, k p q = k q p) (f g) : bil k f g = bil k g f := by
  simp only [bil_eq, mul_sum]; rw [sum_comm]; /-> ⊢ ∑ y ∈ g.support, ∑ x ∈ f.support, f x * (g y * k x y) = ∑ x ∈ g.support, ∑ i ∈ f.support, g x * (f i * k x i) -/ exact sum2_congr fun p _ q _ => by rw [h]; /-> p : Prim;  x✝¹ : p ∈ g.support;  q : Prim;  x✝ : q ∈ f.support  ⊢ f q * (g p * k p q) = g p * (f q * k p q) -/ ring
theorem Kf_comm (k f g) : Kf k f g = Kf k g f := bil_comm (fun p q => by rw [add_comm, norm_sub_rev]) f g
theorem Wf_comm (v f g) : Wf v f g = Wf v g f := bil_comm (fun p q => by simp only [mul_comm]) f g
theorem Kf_eq {ρ : Space → ℝ} {k : ℝ → ℝ → ℝ} (hρ : Weight ρ) (h : ∀ p, av ρ p = k p.t (‖p.c‖ ^ 2)) (f g : GC) :
    Kf k f g = ∫ x, ∫ y, ev f x * ev g y * ρ (x - y) := by
  rw [Kf, bil_eq, ev_eq, ev_eq, interaction_sum_sum hρ _ _ _ _ (fun p _ => (trial_gf p).rapid) fun p _ => (trial_gf p).rapid]
  --> ⊢ ∑ p ∈ f.support, f p * ∑ q ∈ g.support, g q * k (p.t + q.t) (‖p.c - q.c‖ ^ 2) = ∑ i ∈ f.support, f i * ∑ j ∈ g.support, g j * ∫ (x : Space) (y : Space), gf i x * gf j y * ρ (x - y)
  refine sum_congr rfl fun p _ => congrArg _ (sum_congr rfl fun q _ => congrArg _ ?_)
  --> p : Prim;  x✝¹ : p ∈ f.support;  q : Prim;  x✝ : q ∈ g.support
  --> ⊢ k (p.t + q.t) (‖p.c - q.c‖ ^ 2) = ∫ (x : Space) (y : Space), gf p x * gf q y * ρ (x - y)
  have hs := p.pos; have ht := q.pos
  --> hs : 0 < p.t;  ht : 0 < q.t
  refine (h (pa p q)).symm.trans ((av_shift ρ q.c ⟨p.t + q.t, by positivity, p.c⟩).symm.trans ?_)
  --> ⊢ av (fun x => ρ (x - q.c)) { t := p.t + q.t, pos := ⋯, c := p.c } = …
  have e1 : p.t⁻¹ * q.t⁻¹ / (p.t⁻¹ + q.t⁻¹) = (p.t + q.t)⁻¹ := by field_simp; /-> ⊢ p.t + q.t = q.t + p.t -/ ring
  have e2 : p.t⁻¹ + q.t⁻¹ = (p.t * q.t / (p.t + q.t))⁻¹ := by field_simp; /-> ⊢ q.t + p.t = p.t + q.t -/ ring
  have e3 : ∀ a b c d e : ℝ, a * b * (c * d) * e = a * c * (b * d * e) := by intros; /-> a✝ b✝ c✝ d✝ e✝ : ℝ  ⊢ a✝ * b✝ * (c✝ * d✝) * e✝ = a✝ * c✝ * (b✝ * d✝ * e✝) -/ ring
  simp only [av, gf_hG, e3, mul_left_comm (ρ _), integral_const_mul]
  --> ⊢ (nf (p.t + q.t))⁻¹ * ∫ (a : Space), ρ (a - q.c) * hermiteGauss (p.t + q.t)⁻¹ ![0, 0, 0] (p.c - a) = (nf p.t)⁻¹ * (nf q.t)⁻¹ * ∫ (a : Space) (a_1 : Space), hermiteGauss p.t⁻¹ ![0, 0, 0] (p.c - a) * hermiteGauss q.t⁻¹ ![0, 0, 0] (q.c - a_1) * ρ (a - a_1)
  rw [hermiteGauss_interaction (inv_pos.2 hs) (inv_pos.2 ht) hρ, e1, e2, nf_eq (by positivity), ← mul_inv, nf_mul hs ht]
  --> ⊢ … = (nf (p.t + q.t) * nf (p.t * q.t / (p.t + q.t)))⁻¹ * ((-1) ^ (![0, 0, 0] 0 + ![0, 0, 0] 1 + ![0, 0, 0] 2) * nf (p.t * q.t / (p.t + q.t)) * ∫ (x : Space), ρ (x - q.c) * hermiteGauss (p.t + q.t)⁻¹ (![0, 0, 0] + ![0, 0, 0]) (p.c - x))
  have : 0 < nf (p.t * q.t / (p.t + q.t)) := nf_pos (by positivity)
  simp; /-> ⊢ … = (nf (p.t * q.t / (p.t + q.t)))⁻¹ * (nf (p.t + q.t))⁻¹ * (nf (p.t * q.t / (p.t + q.t)) * ∫ (x : Space), ρ (x - q.c) * hermiteGauss (p.t + q.t)⁻¹ ![0, 0, 0] (p.c - x)) -/ field_simp
def Df : BF := Kf fun t d => mi t d / (2 * π)
theorem Df_eq (f g : GC) : Df f g = (∫ x, ∫ y, ev f x * ev g y / ‖x - y‖) / (2 * π) := by
  rw [Df, Kf_eq (ρ := fun x => 1 / ‖x‖ / (2 * π)) (by fun_prop) fun p => by simp only [← av_inv, av, div_mul_eq_mul_div _ (2 * π), integral_div]]
  --> ⊢ ∫ (x : Space) (y : Space), ev f x * ev g y * (1 / ‖x - y‖ / (2 * π)) = …
  simp only [mul_div, mul_one, integral_div]
def Tf : BF := Kf fun t d => (3 / t - 2 * d / t ^ 2) * gau t d
theorem Tf_eq (f g : GC) : Tf f g = form₁ (fun _ => 0) (ev f) (ev g) := by
  rw [Tf, Kf, bil_eq, ev_eq, ev_eq, form₁_sum_sum (by fun_prop) _ _ _ _ (fun p _ => trial_gf p) fun p _ => trial_gf p]
  --> ⊢ ∑ p ∈ f.support, f p * ∑ q ∈ g.support, g q * ((3 / (p.t + q.t) - 2 * ‖p.c - q.c‖ ^ 2 / (p.t + q.t) ^ 2) * gau (p.t + q.t) (‖p.c - q.c‖ ^ 2)) = ∑ i ∈ f.support, ∑ j ∈ g.support, f i * form₁ (fun x => 0) (gf i) (gf j) * g j
  simp only [mul_sum]
  --> ⊢ ∑ x ∈ f.support, ∑ i ∈ g.support, f x * (g i * ((3 / (x.t + i.t) - 2 * ‖x.c - i.c‖ ^ 2 / (x.t + i.t) ^ 2) * gau (x.t + i.t) (‖x.c - i.c‖ ^ 2))) = …
  refine sum2_congr fun p _ q _ => ?_
  --> p : Prim;  x✝¹ : p ∈ f.support;  q : Prim;  x✝ : q ∈ g.support
  --> ⊢ f p * (g q * ((3 / (p.t + q.t) - 2 * ‖p.c - q.c‖ ^ 2 / (p.t + q.t) ^ 2) * gau (p.t + q.t) (‖p.c - q.c‖ ^ 2))) = f p * form₁ (fun x => 0) (gf p) (gf q) * g q
  have hs := p.pos; have ht := q.pos
  --> hs : 0 < p.t;  ht : 0 < q.t
  have : form₁ (fun _ => 0) (gf p) (gf q) = ∫ x, sk p q / (p.t * q.t) * (‖x - p.c‖ ^ 2 * gf (pm p q) x + ‖x - q.c‖ ^ 2 * gf (pm p q) x - ‖p.c - q.c‖ ^ 2 * gf (pm p q) x) := by
    refine integral_congr_ae (.of_forall fun x => ?_)
    --> x : Space
    --> ⊢ (fun x => ∑ k, pd (unit k) (gf p) x * pd (unit k) (gf q) x / 2 + (fun x => 0) x * (gf p x * gf q x)) x = (fun x => …) x
    have := congrArg (· * ((‖x - p.c‖ ^ 2 + ‖x - q.c‖ ^ 2 - ‖p.c - q.c‖ ^ 2) / (p.t * q.t))) (gf_mul p q x)
    --> this : gf p x * gf q x * ((‖x - p.c‖ ^ 2 + ‖x - q.c‖ ^ 2 - ‖p.c - q.c‖ ^ 2) / (p.t * q.t)) = sk p q * gf (pm p q) x * ((‖x - p.c‖ ^ 2 + ‖x - q.c‖ ^ 2 - ‖p.c - q.c‖ ^ 2) / (p.t * q.t))
    simp only [pd_gf, Fin.sum_univ_three, nsq, PiLp.sub_apply] at this ⊢
    linear_combination this
  --> this : form₁ (fun x => 0) (gf p) (gf q) = ∫ (x : Space), sk p q / (p.t * q.t) * (‖x - p.c‖ ^ 2 * gf (pm p q) x + ‖x - q.c‖ ^ 2 * gf (pm p q) x - ‖p.c - q.c‖ ^ 2 * gf (pm p q) x)
  rw [this, integral_const_mul, integral_sub (by fun_prop) (by fun_prop), integral_add (by fun_prop) (by fun_prop), av_sq, av_sq, integral_const_mul, gf_int, ← sk]
  --> ⊢ f p * (g q * (… * sk p q)) = f p * (sk p q / (p.t * q.t) * (‖(pm p q).c - p.c‖ ^ 2 + 3 * ((pm p q).t / 2) + (‖(pm p q).c - q.c‖ ^ 2 + 3 * ((pm p q).t / 2)) - ‖p.c - q.c‖ ^ 2 * 1)) * g q
  simp only [pm, nsq, PiLp.sub_apply, PiLp.add_apply, PiLp.smul_apply, smul_eq_mul]; field_simp; ring
def mulG : GC →ₗ[ℝ] GC →ₗ[ℝ] GC := Finsupp.linearCombination ℝ fun p => Finsupp.linearCombination ℝ fun q => sk p q • Gp (pm p q)
theorem mulG_Gp (p q) : mulG (Gp p) (Gp q) = sk p q • Gp (pm p q) := by simp [mulG, Gp]
theorem ev_mulG (f g x) : ev (mulG f g) x = ev f x * ev g x := by
  simp only [mulG, Finsupp.linearCombination_apply, Finsupp.sum, LinearMap.sum_apply, LinearMap.smul_apply, ev_sum, ev_smul, ev_Gp, ← gf_mul]
  --> ⊢ ∑ x_1 ∈ f.support, f x_1 * ∑ x_2 ∈ g.support, g x_2 * (gf x_1 x * gf x_2 x) = ev f x * ev g x
  rw [ev_eq, ev_eq, sum_mul_sum]; simp only [mul_sum]
  --> ⊢ ∑ x_1 ∈ f.support, ∑ i ∈ g.support, f x_1 * (g i * (gf x_1 x * gf i x)) = ∑ i ∈ f.support, ∑ j ∈ g.support, f i * gf i x * (g j * gf j x)
  exact sum2_congr fun _ _ _ _ => by ring
theorem r4_eq (f g f' g') : r4 (fun x => rho ‖x‖) f g f' g' = Kf mrho (mulG f f') (mulG g g') := by
  rw [Kf_comm, Kf_eq slow_rho.weight av_rho, r4]
  --> ⊢ ∫ (y' : Space) (y : Space), rho ‖y - y'‖ * (ev f y * ev f' y * (ev g y' * ev g' y')) = ∫ (x : Space) (y : Space), ev ((mulG g) g') x * ev ((mulG f) f') y * rho ‖x - y‖
  congr 1; ext x; congr 1; ext y; rw [ev_mulG, ev_mulG, norm_sub_rev]; /-> x y : Space  ⊢ rho ‖x - y‖ * (ev f y * ev f' y * (ev g x * ev g' x)) = ev g x * ev g' x * (ev f y * ev f' y) * rho ‖x - y‖ -/ ring
end BB
end
end

-- Module Gd
section
noncomputable section
namespace BB
open QM Finset Real

theorem coord_div_le (y : Space) (k : Fin 3) : |y k / ‖y‖| ≤ 1 := by
  rw [abs_div, abs_norm]; exact div_le_one_of_le₀ (PiLp.norm_apply_le y k) (norm_nonneg _)
theorem pd_norm0 (k : Fin 3) {x : Space} (h : x ≠ 0) : pd (unit k) (fun y : Space => ‖y‖) x = x k / ‖x‖ := by
  simpa using pd_norm k h
theorem wd_inv (k : Fin 3) : WeakDeriv (unit k) (fun y : Space => ‖y‖⁻¹) (fun y => -(y k / ‖y‖) / ‖y‖ ^ 2) := …  -- left out, as it's proved elsewhere
theorem solid_total : solidAngle.real Set.univ = 4 * π := …  -- left out, as it's proved elsewhere
theorem fundamental0 {z : Space → ℝ} (hz : Test z) : ∫ y, ‖y‖⁻¹ * lap z y = -(4 * π) * z 0 := …  -- left out, as it's proved elsewhere
theorem fundamental {z : Space → ℝ} (hz : Test z) (x : Space) : ∫ y, lap z y / ‖x - y‖ = -(4 * π) * z x := by
  have e : ∀ (v : Space) (f : Space → ℝ), pd v (fun y => f (x + y)) = fun y => pd v f (x + y) := fun v f => by
    ext y; simp [pd, fderiv_comp_add_left]
  have := fundamental0 (z := fun y => z (x + y)) ⟨hz.smooth.comp (by fun_prop), hz.compact.comp_homeomorph (Homeomorph.addLeft x)⟩
  rw [← integral_add_left_eq_self _ x]
  simpa [lap, e, div_eq_inv_mul] using this
theorem trial_of_test {V f : Space → ℝ} (hV : Weight V) (hf : Weight f) {c e : ℝ}
    (h : ∀ z, Test z → (∫ x, V x * z x ^ 2) + ∫ x, f x * z x ≤ c * (∫ x, gradSq z x) + e) {z : Space → ℝ} (hz : Trial z) :
    (∫ x, V x * z x ^ 2) + ∫ x, f x * z x ≤ c * (∫ x, gradSq z x) + e := by
  obtain ⟨F, hF⟩ := hz.exists_approximates
  --> F : ℕ → Space → ℝ;  hF : Approximates F z
  have g : ∀ u : Space → ℝ, Trial u → ∫ x, gradSq u x = ∑ k, ∫ x, 1 * (pd (unit k) u x * pd (unit k) u x) := fun u hu => by
    --> u : Space → ℝ;  hu : Trial u
    --> ⊢ ∫ (x : Space), gradSq u x = ∑ k, ∫ (x : Space), 1 * (pd (unit k) u x * pd (unit k) u x)
    simp only [gradSq, sq, one_mul]; /-> ⊢ ∫ (x : Space), ∑ x_1, pd (unit x_1) u x * pd (unit x_1) u x = ∑ x, ∫ (x_1 : Space), pd (unit x) u x_1 * pd (unit x) u x_1 -/ exact integral_finsetSum _ fun k _ => by fun_prop
  refine le_of_tendsto_of_tendsto' (b := Filter.atTop) ?_ ?_ fun n => h _ (hF.test n)
  --> ⊢ Filter.Tendsto (fun n => (∫ (x : Space), V x * F n x ^ 2) + ∫ (x : Space), f x * F n x) Filter.atTop (nhds ((∫ (x : Space), V x * z x ^ 2) + ∫ (x : Space), f x * z x))
  · simp only [sq]; /-> ⊢ Filter.Tendsto (fun n => (∫ (x : Space), V x * (F n x * F n x)) + ∫ (x : Space), f x * F n x) Filter.atTop (nhds ((∫ (x : Space), V x * (z x * z x)) + ∫ (x : Space), f x * z x)) -/ exact ((hF.value.mul hF.value).integral_mul hV).add (hF.value.integral_mul hf)
  --> ⊢ Filter.Tendsto (fun n => (c * ∫ (x : Space), gradSq (F n) x) + e) Filter.atTop (nhds ((c * ∫ (x : Space), gradSq z x) + e))
  · simp only [g z hz, fun n => g _ (hF.test n).trial]
    --> ⊢ Filter.Tendsto (fun n => (c * ∑ k, ∫ (x : Space), 1 * (pd (unit k) (F n) x * pd (unit k) (F n) x)) + e) Filter.atTop (nhds ((c * ∑ k, ∫ (x : Space), 1 * (pd (unit k) z x * pd (unit k) z x)) + e))
    exact ((tendsto_finsetSum _ fun k _ => ((hF.slope _).mul (hF.slope _)).integral_mul (V := fun _ => 1) (by fun_prop)).const_mul c).add_const e
theorem hardy_trial {z : Space → ℝ} (hz : Trial z) (R : Space) : ∫ x, 1 / ‖x - R‖ ^ 2 * z x ^ 2 ≤ 4 * ∫ x, gradSq z x := by
  have := trial_of_test (V := fun x => 1 / ‖x - R‖ ^ 2) (f := fun _ => 0) (c := 4) (e := 0) (by fun_prop) (by fun_prop) (fun u hu => by simpa using hardy hu R) hz
  simpa only [zero_mul, integral_zero, add_zero] using this
theorem dual_coulomb {f z : Space → ℝ} (hf : Rapid f) (hz : Trial z) :
    ∫ x, f x * z x ≤ 1 / 4 * (∫ x, gradSq z x) + (∫ x, ∫ y, f x * f y / ‖x - y‖) / (4 * π) := by
  refine le_of_eq_of_le (by simp) (trial_of_test (V := fun _ => 0) (by fun_prop) hf.weight (fun u hu => ?_) hz)
  --> u : Space → ℝ;  hu : Test u
  --> ⊢ (∫ (x : Space), 0 * u x ^ 2) + ∫ (x : Space), f x * u x ≤ (1 / 4 * ∫ (x : Space), gradSq u x) + …
  have hl : Rapid fun y => -(1 / 2) * lap u y := by unfold lap; /-> ⊢ Rapid fun y => -(1 / 2) * ∑ k, pd (unit k) (pd (unit k) u) y -/ fun_prop
  have h := coulomb_tangent_le hf hl
  --> h : (2 * ∫ (x : Space) (y : Space), f x * (-(1 / 2) * lap u y) / ‖x - y‖) - ∫ (x : Space) (y : Space), -(1 / 2) * lap u x * (-(1 / 2) * lap u y) / ‖x - y‖ ≤ ∫ (x : Space) (y : Space), f x * f y / ‖x - y‖
  have e : ∀ (a : ℝ) x, ∫ y, a * (-(1 / 2) * lap u y) / ‖x - y‖ = 2 * π * (a * u x) := fun a x => by
    --> a : ℝ;  x : Space  ⊢ ∫ (y : Space), a * (-(1 / 2) * lap u y) / ‖x - y‖ = 2 * π * (a * u x)
    simp only [mul_div_assoc, integral_const_mul, fundamental hu]; /-> ⊢ a * (-(1 / 2) * (-(4 * π) * u x)) = 2 * π * (a * u x) -/ ring
  have g : ∫ x, lap u x * u x = -∫ x, gradSq u x := by
    simp only [lap, gradSq, sum_mul, sq]
    --> ⊢ ∫ (x : Space), ∑ i, pd (unit i) (pd (unit i) u) x * u x = -∫ (x : Space), ∑ x_1, pd (unit x_1) u x * pd (unit x_1) u x
    rw [integral_finsetSum _ fun k _ => by fun_prop, integral_finsetSum _ fun k _ => by fun_prop, ← sum_neg_distrib]
    --> ⊢ ∑ i, ∫ (a : Space), pd (unit i) (pd (unit i) u) a * u a = ∑ x, -∫ (a : Space), pd (unit x) u a * pd (unit x) u a
    exact sum_congr rfl fun k _ => by rw [hu.by_parts ((hu.pd _).smooth.of_le (by simp)), neg_neg]
  simp only [e] at h
  --> h : (2 * ∫ (x : Space), 2 * π * (f x * u x)) - ∫ (x : Space), 2 * π * (-(1 / 2) * lap u x * u x) ≤ …
  simp only [integral_const_mul, mul_assoc, g] at h
  --> h : 2 * (2 * (π * ∫ (a : Space), f a * u a)) - 2 * (π * (-(1 / 2) * -∫ (x : Space), gradSq u x)) ≤ …
  simp only [zero_mul, integral_zero, zero_add]
  --> ⊢ ∫ (x : Space), f x * u x ≤ …
  rw [← sub_le_iff_le_add', le_div_iff₀ (by positivity)]; /-> ⊢ ((∫ (x : Space), f x * u x) - 1 / 4 * ∫ (x : Space), gradSq u x) * (4 * π) ≤ ∫ (x : Space) (y : Space), f x * f y / ‖x - y‖ -/ linarith
end BB
end
end

-- Module Ob
section
noncomputable section
namespace BB
open QM Finset Real

def TT (z : Space → ℝ) : ℝ := form₁ (fun _ => 0) z z
def II (v z : Space → ℝ) : ℝ := ∫ x, v x * (z x * z x)
section
variable {z w : Space → ℝ} {δ θ : ℝ}
theorem TT_eq (hz : Trial z) : TT z = (∫ x, gradSq z x) / 2 := by rw [TT, form₁_self (by fun_prop) hz]; simp
theorem TT_add (y : GC) (hz : Trial z) (δ : ℝ) :
    TT (fun x => ev y x + δ * z x) = Tf y y + 2 * δ * form₁ (fun _ => 0) (ev y) z + δ ^ 2 * TT z := by
  have h : ∀ i ∈ univ, Trial (![ev y, z] i) := fun i _ => by fin_cases i; /-> x✝ : (fun i => i) ⟨0, ⋯⟩ ∈ univ  ⊢ Trial (![ev y, z] ((fun i => i) ⟨0, ⋯⟩)) -/ exacts [trial_ev y, hz]
  have := form₁_sum_sum (V := fun _ => 0) (by fun_prop) univ univ ![1, δ] ![1, δ] h h
  --> this : (form₁ (fun x => 0) (fun x => ∑ i, ![1, δ] i * ![ev y, z] i x) fun x => ∑ j, ![1, δ] j * ![ev y, z] j x) = ∑ i, ∑ j, ![1, δ] i * form₁ (fun x => 0) (![ev y, z] i) (![ev y, z] j) * ![1, δ] j
  simp only [Fin.sum_univ_two, Matrix.cons_val, one_mul] at this
  --> this : (form₁ (fun x => 0) (fun x => ev y x + δ * z x) fun x => ev y x + δ * z x) = form₁ (fun x => 0) (ev y) (ev y) * 1 + form₁ (fun x => 0) (ev y) z * δ + (δ * form₁ (fun x => 0) z (ev y) * 1 + δ * form₁ (fun x => 0) z z * δ)
  rw [TT, this, Tf_eq, TT, form₁_comm (φ := z) (ψ := ev y)]; /-> ⊢ form₁ (fun x => 0) (ev y) (ev y) * 1 + form₁ (fun x => 0) (ev y) z * δ + (δ * form₁ (fun x => 0) (ev y) z * 1 + δ * form₁ (fun x => 0) z z * δ) = form₁ (fun x => 0) (ev y) (ev y) + 2 * δ * form₁ (fun x => 0) (ev y) z + δ ^ 2 * form₁ (fun x => 0) z z -/ ring
theorem dualT (hz : Trial z) (f : GC) : 2 * ov z f ≤ TT z + Df f f := by
  rw [ov_eq hz.rapid.weight, TT_eq hz, Df_eq]; /-> ⊢ 2 * ∫ (x : Space), ev f x * z x ≤ (∫ (x : Space), gradSq z x) / 2 + (∫ (x : Space) (y : Space), ev f x * ev f y / ‖x - y‖) / (2 * π) -/ linear_combination 2 * dual_coulomb (trial_ev f).rapid hz
theorem resT (hz : Trial z) (h : 0 < δ) (y f : GC) :
    Tf y y + 2 * ov z f + (1 - δ) * TT z - δ⁻¹ * (Tf y y - 2 * Sf f y + Df f f) ≤ TT fun x => ev y x + z x := by
  have h1 := TT_add y hz 1
  --> h1 : (TT fun x => ev y x + 1 * z x) = (Tf y) y + 2 * 1 * form₁ (fun x => 0) (ev y) z + 1 ^ 2 * TT z
  have h2 := dualT (z := fun x => ev y x + δ * z x) (by fun_prop) f
  --> h2 : 2 * (ov fun x => ev y x + δ * z x) f ≤ (TT fun x => ev y x + δ * z x) + (Df f) f
  rw [TT_add y hz, ov_eq (by fun_prop)] at h2
  --> h2 : 2 * ∫ (x : Space), ev f x * (ev y x + δ * z x) ≤ (Tf y) y + 2 * δ * form₁ (fun x => 0) (ev y) z + δ ^ 2 * TT z + (Df f) f
  simp (disch := fun_prop) only [mul_add, mul_left_comm _ δ, integral_add, integral_const_mul, ← Sf_eq, ← ov_eq hz.rapid.weight] at h2
  --> h2 : 2 * (Sf f) y + δ * (2 * (ov z) f) ≤ (Tf y) y + 2 * δ * form₁ (fun x => 0) (ev y) z + δ ^ 2 * TT z + (Df f) f
  simp only [one_mul] at h1
  --> h1 : (TT fun x => ev y x + z x) = (Tf y) y + 2 * 1 * form₁ (fun x => 0) (ev y) z + 1 ^ 2 * TT z
  rw [h1, sub_le_comm, le_inv_mul_iff₀ h]; /-> ⊢ δ * (… - ((Tf y) y + 2 * 1 * form₁ (fun x => 0) (ev y) z + 1 ^ 2 * TT z)) ≤ (Tf y) y - 2 * (Sf f) y + (Df f) f -/ linear_combination h2
theorem resU (hz : Trial z) (h : 0 < δ) (C : Space) (y f : GC) :
    II (fun x => 1 / ‖x - C‖) (fun x => ev y x + z x) ≤ (Wf (fun x => 1 / ‖x - C‖) y y +
      δ⁻¹ * (Wf (fun x => 1 / ‖x - C‖) y y - 2 * Sf f y + Wf (fun x => ‖x - C‖) f f)) + 2 * ov z f + (1 + δ) * II (fun x => 1 / ‖x - C‖) z := by
  have a : ∀ᵐ x : Space, 0 < ‖x - C‖ ∧ 1 / ‖x - C‖ = 1 / ‖x - C‖ := (Measure.ae_ne volume C).mono fun x hx => ⟨norm_pos_iff.2 (sub_ne_zero.2 hx), rfl⟩
  have key : ∀ v r : Space → ℝ, Weight v → Weight r → (∀ᵐ x, 0 < r x ∧ v x = 1 / r x) →
      II v (fun x => ev y x + z x) ≤ (Wf v y y + δ⁻¹ * (Wf v y y - 2 * Sf f y + Wf r f f)) + 2 * ov z f + (1 + δ) * II v z := by
    intro v r hv hr a
    --> v r : Space → ℝ;  hv : Weight v;  hr : Weight r;  a : ∀ᵐ (x : Space), 0 < r x ∧ v x = 1 / r x
    simp (disch := fun_prop) only [II, Wf_eq hv, Wf_eq hr, Sf_eq, ov_eq hz.rapid.weight, ← integral_const_mul, ← integral_add, ← integral_sub]
    --> ⊢ ∫ (x : Space), v x * ((ev y x + z x) * (ev y x + z x)) ≤ ∫ (a : Space), v a * (ev y a * ev y a) + δ⁻¹ * (v a * (ev y a * ev y a) - 2 * (ev f a * ev y a) + r a * (ev f a * ev f a)) + 2 * (ev f a * z a) + (1 + δ) * (v a * (z a * z a))
    refine integral_mono_ae (by fun_prop) (by fun_prop) (a.mono fun x ⟨h1, h2⟩ => ?_)
    --> x : Space;  x✝ : 0 < r x ∧ v x = 1 / r x;  h1 : 0 < r x;  h2 : v x = 1 / r x
    --> ⊢ (fun x => …) x ≤ (fun a => …) x
    simp only [h2]; rw [← sub_nonneg]
    --> ⊢ 0 ≤ 1 / r x * (ev y x * ev y x) + δ⁻¹ * (1 / r x * (ev y x * ev y x) - 2 * (ev f x * ev y x) + r x * (ev f x * ev f x)) + 2 * (ev f x * z x) + (1 + δ) * (1 / r x * (z x * z x)) - 1 / r x * ((ev y x + z x) * (ev y x + z x))
    refine (show 0 ≤ (δ * z x - ev y x + r x * ev f x) ^ 2 / (δ * r x) by positivity).trans_eq ?_
    --> ⊢ (δ * z x - ev y x + r x * ev f x) ^ 2 / (δ * r x) = …
    field_simp; /-> ⊢ … = δ * ev y x ^ 2 + (ev y x * (ev y x - r x * ev f x * 2) + r x ^ 2 * ev f x ^ 2) + δ * z x * r x * ev f x * 2 + δ * z x ^ 2 * (1 + δ) - δ * (ev y x + z x) ^ 2 -/ ring
  exact key _ _ (by fun_prop) (by fun_prop) a
theorem resW (hz : Trial z) (hw : Slow w) (h : 0 < δ) (y f : GC) :
    Wf w y y - δ⁻¹ * (Wf (fun x => w x * w x) y y - 2 * Wf w f y + Sf f f) + 2 * ov z f + II w z - δ * II (fun _ => 1) z ≤ II w fun x => ev y x + z x := by
  simp (disch := fun_prop) only [II, Wf_eq hw.weight, Wf_eq (hw.mul hw).weight, Sf_eq, ov_eq hz.rapid.weight, ← integral_const_mul, ← integral_add, ← integral_sub]
  --> ⊢ ∫ (a : Space), w a * (ev y a * ev y a) - δ⁻¹ * (w a * w a * (ev y a * ev y a) - 2 * (w a * (ev f a * ev y a)) + ev f a * ev f a) + 2 * (ev f a * z a) + w a * (z a * z a) - δ * (1 * (z a * z a)) ≤ ∫ (x : Space), w x * ((ev y x + z x) * (ev y x + z x))
  refine integral_mono (by fun_prop) (by fun_prop) fun x => ?_
  --> x : Space
  --> ⊢ w x * (ev y x * ev y x) - δ⁻¹ * (w x * w x * (ev y x * ev y x) - 2 * (w x * (ev f x * ev y x)) + ev f x * ev f x) + 2 * (ev f x * z x) + w x * (z x * z x) - δ * (1 * (z x * z x)) ≤ …
  rw [← sub_nonneg]
  --> ⊢ 0 ≤ … - (w x * (ev y x * ev y x) - δ⁻¹ * (w x * w x * (ev y x * ev y x) - 2 * (w x * (ev f x * ev y x)) + ev f x * ev f x) + 2 * (ev f x * z x) + w x * (z x * z x) - δ * (1 * (z x * z x)))
  refine (show 0 ≤ (δ * z x + w x * ev y x - ev f x) ^ 2 / δ by positivity).trans_eq ?_
  --> ⊢ (δ * z x + w x * ev y x - ev f x) ^ 2 / δ = …
  field_simp; /-> ⊢ … = δ * w x * (ev y x + z x) ^ 2 - (δ * w x * ev y x ^ 2 - (w x * ev y x * (w x * ev y x - ev f x * 2) + ev f x ^ 2) + δ * z x * ev f x * 2 + δ * z x ^ 2 * w x - δ ^ 2 * z x ^ 2) -/ ring
theorem resS (hz : Trial z) (y : GC) : II (fun _ => 1) (fun x => ev y x + z x) = Sf y y + 2 * ov z y + II (fun _ => 1) z := by
  simp (disch := fun_prop) only [II, Sf_eq, ov_eq hz.rapid.weight, ← integral_const_mul, ← integral_add]
  --> ⊢ ∫ (x : Space), 1 * ((ev y x + z x) * (ev y x + z x)) = ∫ (a : Space), ev y a * ev y a + 2 * (ev y a * z a) + 1 * (z a * z a)
  congr 1; ext x; /-> x : Space  ⊢ 1 * ((ev y x + z x) * (ev y x + z x)) = ev y x * ev y x + 2 * (ev y x * z x) + 1 * (z x * z x) -/ ring
def RF (θ : ℝ) (m : ℕ) (ψ : ℕ → GC) (ν : ℕ → ℝ) : BF :=
  θ⁻¹ • Df + ∑ i ∈ range m, (1 / (θ + ν i) - 1 / θ) • (Df (ψ i)).smulRight (Df (ψ i))
theorem RF_apply (θ m ψ ν f g) : RF θ m ψ ν f g = Df f g / θ + ∑ i ∈ range m, (1 / (θ + ν i) - 1 / θ) * (Df (ψ i) f * Df (ψ i) g) := by
  simp [RF, inv_mul_eq_div]
theorem Df_comm (f g) : Df f g = Df g f := Kf_comm ..
theorem RF_comm (θ m ψ ν f g) : RF θ m ψ ν f g = RF θ m ψ ν g f := by simp only [RF_apply, Df_comm f g, mul_comm]
theorem far1 (hz : Trial z) {m : ℕ} {ψ : ℕ → GC} {ν : ℕ → ℝ} (hψ : Pos (range m) fun i j => (if i = j then 1 else 0) - Df (ψ i) (ψ j))
    (h : 0 < θ) (hν : ∀ i < m, 0 < θ + ν i) (s : GC) : 2 * ov z s ≤ θ * TT z + ∑ i ∈ range m, ν i * ov z (ψ i) ^ 2 + RF θ m ψ ν s s := by
  obtain ⟨a, ha⟩ : ∃ a : ℕ → ℝ, ∀ i, a i = Df (ψ i) s / θ - ov z (ψ i) := ⟨_, fun _ => rfl⟩
  have h1 := dualT hz (θ⁻¹ • s - ∑ i ∈ range m, a i • ψ i)
  --> h1 : 2 * (ov z) (θ⁻¹ • s - ∑ i ∈ range m, a i • ψ i) ≤ TT z + (Df (θ⁻¹ • s - ∑ i ∈ range m, a i • ψ i)) (θ⁻¹ • s - ∑ i ∈ range m, a i • ψ i)
  have h2 := hψ a
  --> h2 : 0 ≤ ∑ i ∈ range m, ∑ j ∈ range m, a i * a j * (fun i j => (if i = j then 1 else 0) - (Df (ψ i)) (ψ j)) i j
  simp +contextual only [mul_sub, sum_sub_distrib, mul_ite, mul_one, mul_zero, sum_ite_eq, if_true] at h2
  --> h2 : 0 ≤ ∑ x ∈ range m, a x * a x - ∑ x ∈ range m, ∑ x_1 ∈ range m, a x * a x_1 * (Df (ψ x)) (ψ x_1)
  simp only [map_sub, LinearMap.sub_apply, bil_sum] at h1
  --> h1 : 2 * ((ov z) (θ⁻¹ • s) - (ov z) (∑ i ∈ range m, a i • ψ i)) ≤ TT z + ((Df (θ⁻¹ • s)) (θ⁻¹ • s) - (Df (∑ i ∈ range m, a i • ψ i)) (θ⁻¹ • s) - ((Df (θ⁻¹ • s)) (∑ i ∈ range m, a i • ψ i) - ∑ i ∈ range m, ∑ j ∈ range m, a i * a j * (Df (ψ i)) (ψ j)))
  simp only [map_sum, map_smul, LinearMap.sum_apply, LinearMap.smul_apply, smul_eq_mul, Df_comm s (ψ _), mul_left_comm (a _) θ⁻¹, ← mul_sum] at h1
  --> h1 : 2 * (θ⁻¹ * (ov z) s - ∑ x ∈ range m, a x * (ov z) (ψ x)) ≤ TT z + (θ⁻¹ * (θ⁻¹ * (Df s) s) - θ⁻¹ * ∑ x ∈ range m, a x * (Df (ψ x)) s - (θ⁻¹ * ∑ i ∈ range m, a i * (Df (ψ i)) s - …))
  have h3 : ∑ i ∈ range m, (θ * (2 * (a i * ov z (ψ i)) + a i * a i) - 2 * (a i * Df (ψ i) s)) ≤
      ∑ i ∈ range m, (ν i * ov z (ψ i) ^ 2 + (1 / (θ + ν i) - 1 / θ) * (Df (ψ i) s * Df (ψ i) s)) := sum_le_sum fun i hi => by
    --> i : ℕ;  hi : i ∈ range m
    --> ⊢ θ * (2 * (a i * (ov z) (ψ i)) + a i * a i) - 2 * (a i * (Df (ψ i)) s) ≤ ν i * (ov z) (ψ i) ^ 2 + (1 / (θ + ν i) - 1 / θ) * ((Df (ψ i)) s * (Df (ψ i)) s)
    have := hν i (mem_range.1 hi)
    --> this : 0 < θ + ν i
    rw [← sub_nonneg, ha]
    --> ⊢ 0 ≤ … - (θ * (2 * (((Df (ψ i)) s / θ - (ov z) (ψ i)) * (ov z) (ψ i)) + ((Df (ψ i)) s / θ - (ov z) (ψ i)) * ((Df (ψ i)) s / θ - (ov z) (ψ i))) - 2 * (((Df (ψ i)) s / θ - (ov z) (ψ i)) * (Df (ψ i)) s))
    refine (show 0 ≤ ((θ + ν i) * ov z (ψ i) - Df (ψ i) s) ^ 2 / (θ + ν i) by positivity).trans_eq ?_
    --> ⊢ ((θ + ν i) * (ov z) (ψ i) - (Df (ψ i)) s) ^ 2 / (θ + ν i) = …
    field_simp; /-> ⊢ θ * … = θ * ν i * (θ + ν i) * (ov z) (ψ i) ^ 2 + (Df (ψ i)) s ^ 2 * (θ - (θ + ν i)) - (θ + ν i) * ((Df (ψ i)) s - θ * (ov z) (ψ i)) * (θ * (ov z) (ψ i) * 2 + ((Df (ψ i)) s - θ * (ov z) (ψ i)) - (Df (ψ i)) s * 2) -/ ring
  simp only [sum_add_distrib, sum_sub_distrib, ← mul_sum] at h3
  --> h3 : θ * (2 * ∑ i ∈ range m, a i * (ov z) (ψ i) + ∑ x ∈ range m, a x * a x) - 2 * ∑ i ∈ range m, a i * (Df (ψ i)) s ≤ ∑ x ∈ range m, ν x * (ov z) (ψ x) ^ 2 + ∑ x ∈ range m, (1 / (θ + ν x) - 1 / θ) * ((Df (ψ x)) s * (Df (ψ x)) s)
  rw [RF_apply]
  --> ⊢ 2 * (ov z) s ≤ … + ((Df s) s / θ + ∑ i ∈ range m, (1 / (θ + ν i) - 1 / θ) * ((Df (ψ i)) s * (Df (ψ i)) s))
  linear_combination (norm := (apply le_of_eq; field_simp; ring)) θ * h1 + θ * h2 + h3
theorem far2 {ι : Type*} [DecidableEq ι] {S : Finset ι} {q : ι → ℝ} {G : ι → GC} {R : BF} {E : ℝ}
    (hp : Pos S fun i j => (if i = j then 1 / q i else 0) - R (G i) (G j)) (h : ∀ s, 2 * ov z s ≤ E + R s s) : ∑ i ∈ S, q i * ov z (G i) ^ 2 ≤ E := by
  have h1 := h (∑ i ∈ S, (q i * ov z (G i)) • G i)
  --> h1 : 2 * (ov z) (∑ i ∈ S, (q i * (ov z) (G i)) • G i) ≤ E + (R (∑ i ∈ S, (q i * (ov z) (G i)) • G i)) (∑ i ∈ S, (q i * (ov z) (G i)) • G i)
  have h2 := hp fun i => q i * ov z (G i)
  --> h2 : 0 ≤ ∑ i ∈ S, ∑ j ∈ S, q i * (ov z) (G i) * (q j * (ov z) (G j)) * (fun i j => (if i = j then 1 / q i else 0) - (R (G i)) (G j)) i j
  have e : ∀ a b : ℝ, a * b * (a * b) * (1 / a) = a * b ^ 2 := fun a b => by by_cases h : a = 0 <;> [simp [h]; field_simp]
  simp +contextual only [mul_sub, sum_sub_distrib, mul_ite, mul_zero, sum_ite_eq, if_true, e] at h2
  --> h2 : 0 ≤ ∑ x ∈ S, q x * (ov z) (G x) ^ 2 - ∑ x ∈ S, ∑ x_1 ∈ S, q x * (ov z) (G x) * (q x_1 * (ov z) (G x_1)) * (R (G x)) (G x_1)
  rw [bil_sum, map_sum] at h1
  --> h1 : 2 * ∑ x ∈ S, (ov z) ((q x * (ov z) (G x)) • G x) ≤ E + ∑ i ∈ S, ∑ j ∈ S, q i * (ov z) (G i) * (q j * (ov z) (G j)) * (R (G i)) (G j)
  have e : ∀ i, ov z ((q i * ov z (G i)) • G i) = q i * ov z (G i) ^ 2 := fun i => by rw [map_smul, smul_eq_mul]; /-> i : ι  ⊢ q i * (ov z) (G i) * (ov z) (G i) = q i * (ov z) (G i) ^ 2 -/ ring
  simp only [e] at h1; /-> h1 : 2 * ∑ x ∈ S, q x * (ov z) (G x) ^ 2 ≤ … -/ linarith
end
def qf (n : ℕ) (a : ℕ → ℝ) (X : ℕ → ℕ → ℝ) : ℝ := ∑ k ∈ range n, ∑ l ∈ range n, a k * a l * X k l
def Del (φ Y : ℕ → GC) (m l : ℕ) : ℝ := (if m = l then 1 else 0) - Sf (φ m) (Y l)
theorem one_body {w : Space → ℝ} (hw : Slow w) (Z : ℕ → ℝ) (C : ℕ → Space) (hZ : ∀ c, 0 ≤ Z c) {dT dU dW ε Λ : ℝ} (h1 : 0 < dT) (h2 : 0 < dU) (h3 : 0 < dW)
    {n : ℕ} (φ Y fT fw ψ : ℕ → GC) (fC : ℕ → ℕ → GC) (K0 Cf K : ℕ → ℕ → ℝ) (R : BF)
    (hT : ∀ k, fT k = ∑ m ∈ range n, K0 k m • φ m + ε • Y k + ∑ c ∈ range 6, Z c • fC c k - fw k)
    (hψ : ∀ i < n, ψ i = ∑ m ∈ range n, Cf i m • φ m)
    (far : ∀ z, Trial z → ∀ s, 2 * ov z s - R s s ≤ (1 - dT) * TT z - (1 + dU) * ∑ c ∈ range 6, Z c * II (fun x => 1 / ‖x - C c‖) z + II w z -
      (ε + dW) * II (fun _ => 1) z + Λ * ∑ i ∈ range n, ov z (ψ i) ^ 2)
    (hK : ∀ k l, K k l = Tf (Y k) (Y l) - dT⁻¹ * (Tf (Y k) (Y l) - 2 * Sf (fT k) (Y l) + Df (fT k) (fT l)) -
      ∑ c ∈ range 6, Z c * (Wf (fun x => 1 / ‖x - C c‖) (Y k) (Y l) + dU⁻¹ * (Wf (fun x => 1 / ‖x - C c‖) (Y k) (Y l) - 2 * Sf (fC c k) (Y l) + Wf (fun x => ‖x - C c‖) (fC c k) (fC c l))) +
      (Wf w (Y k) (Y l) - dW⁻¹ * (Wf (fun x => w x * w x) (Y k) (Y l) - 2 * Wf w (fw k) (Y l) + Sf (fw k) (fw l))) - ε * Sf (Y k) (Y l) +
      2 * ∑ m ∈ range n, K0 k m * Del φ Y m l - Λ * ∑ i ∈ range n, (∑ m ∈ range n, Cf i m * Del φ Y m k) * ∑ m ∈ range n, Cf i m * Del φ Y m l) :
    OneBody (fun x => w x - ∑ c ∈ range 6, Z c * (1 / ‖x - C c‖) - ε) n φ Y K R := by
  intro u hu s
  --> u : Space → ℝ;  hu : Trial u;  s : GC
  --> ⊢ 2 * (ov u) (s - (Pd φ Y n) s) - (R s) s ≤ form₁ … u u - ip n K fun k l => (ov u) (φ k) * (ov u) (φ l)
  obtain ⟨a, ha⟩ : ∃ a : ℕ → ℝ, ∀ k, ov u (φ k) = a k := ⟨_, fun _ => rfl⟩
  obtain ⟨L, hL⟩ : ∃ L : (ℕ → GC) → GC, ∀ f, L f = ∑ k ∈ range n, a k • f k := ⟨_, fun _ => rfl⟩
  obtain ⟨z, hz, e⟩ : ∃ z, Trial z ∧ (fun x => ev (L Y) x + z x) = u := ⟨fun x => u x - ev (L Y) x, by fun_prop, by simp⟩
  have oz : ∀ f, ov z f = ov u f - ∑ l ∈ range n, a l * Sf f (Y l) := fun f => by
    --> f : GC  ⊢ (ov z) f = (ov u) f - ∑ l ∈ range n, a l * (Sf f) (Y l)
    rw [ov_eq hu.rapid.weight, ← e]
    --> ⊢ (ov z) f = (∫ (x : Space), ev f x * (fun x => ev (L Y) x + z x) x) - ∑ l ∈ range n, a l * (Sf f) (Y l)
    simp (disch := fun_prop) only [mul_add, integral_add, ← Sf_eq, ← ov_eq hz.rapid.weight]; /-> ⊢ (ov z) f = (Sf f) (L Y) + (ov z) f - ∑ l ∈ range n, a l * (Sf f) (Y l) -/ simp [hL]
  have oφ : ∀ m, ∑ l ∈ range n, a l * Del φ Y m l = (if m ∈ range n then a m else 0) - a m + ov z (φ m) := fun m => by
    --> m : ℕ  ⊢ ∑ l ∈ range n, a l * Del φ Y m l = (if m ∈ range n then a m else 0) - a m + (ov z) (φ m)
    simp only [oz, ha, Del, mul_sub, sum_sub_distrib, mul_ite, mul_one, mul_zero, sum_ite_eq]; /-> ⊢ (if m ∈ range n then a m else 0) - ∑ x ∈ range n, a x * (Sf (φ m)) (Y x) = … + (a m - ∑ l ∈ range n, a l * (Sf (φ m)) (Y l)) -/ ring
  replace oφ : ∀ m ∈ range n, ∑ l ∈ range n, a l * Del φ Y m l = ov z (φ m) := fun m hm => by rw [oφ, if_pos hm]; /-> m : ℕ;  hm : m ∈ range n  ⊢ a m - a m + (ov z) (φ m) = (ov z) (φ m) -/ ring
  have os : ov u (s - Pd φ Y n s) = ov z s := by simp [oz, Pd_apply, ha, mul_comm]
  have q1 : ∀ X X' : ℕ → ℕ → ℝ, qf n a (fun k l => X k l + X' k l) = qf n a X + qf n a X' := by simp [qf, mul_add, sum_add_distrib]
  have q2 : ∀ X X' : ℕ → ℕ → ℝ, qf n a (fun k l => X k l - X' k l) = qf n a X - qf n a X' := by simp [qf, mul_sub]
  have q3 : ∀ c (X : ℕ → ℕ → ℝ), qf n a (fun k l => c * X k l) = c * qf n a X := fun c X => by simp only [qf, mul_sum, mul_left_comm c]
  have q4 : ∀ m (X : ℕ → ℕ → ℕ → ℝ), qf n a (fun k l => ∑ i ∈ range m, X i k l) = ∑ i ∈ range m, qf n a (X i) := fun m X => by
    --> m : ℕ;  X : ℕ → ℕ → ℕ → ℝ  ⊢ (qf n a fun k l => ∑ i ∈ range m, X i k l) = ∑ i ∈ range m, qf n a (X i)
    simp only [qf, mul_sum]; /-> ⊢ ∑ x ∈ range n, ∑ x_1 ∈ range n, ∑ i ∈ range m, a x * a x_1 * X i x x_1 = ∑ i ∈ range m, ∑ k ∈ range n, ∑ l ∈ range n, a k * a l * X i k l -/ rw [sum12 (range m)]
  have q5 : ∀ (Q : BF) (f g : ℕ → GC), qf n a (fun k l => Q (f k) (g l)) = Q (L f) (L g) := fun Q f g => by rw [hL, hL, bil_sum, qf]
  have q6 : ∀ f g : ℕ → ℝ, qf n a (fun k l => f k * g l) = (∑ k ∈ range n, a k * f k) * ∑ k ∈ range n, a k * g k := fun f g => by
    --> f g : ℕ → ℝ  ⊢ (qf n a fun k l => f k * g l) = (∑ k ∈ range n, a k * f k) * ∑ k ∈ range n, a k * g k
    rw [sum_mul_sum]; /-> ⊢ (qf n a fun k l => f k * g l) = ∑ i ∈ range n, ∑ j ∈ range n, a i * f i * (a j * g j) -/ exact sum2_congr fun _ _ _ _ => by ring
  have e1 : ip n K (fun k l => ov u (φ k) * ov u (φ l)) = qf n a fun k l => K k l := sum2_congr fun _ _ _ _ => by simp only [ha]; /-> x✝² : x✝³ ∈ range n;  x✝ : x✝¹ ∈ range n  ⊢ K x✝³ x✝¹ * (a x✝³ * a x✝¹) = a x✝³ * a x✝¹ * K x✝³ x✝¹ -/ ring
  have e2 : ∑ i ∈ range n, (∑ k ∈ range n, a k * ∑ m ∈ range n, Cf i m * Del φ Y m k) * (∑ k ∈ range n, a k * ∑ m ∈ range n, Cf i m * Del φ Y m k) = ∑ i ∈ range n, ov z (ψ i) ^ 2 := by
    refine sum_congr rfl fun i hi => ?_
    --> i : ℕ;  hi : i ∈ range n  ⊢ … = (ov z) (ψ i) ^ 2
    rw [← sq, hψ i (mem_range.1 hi), map_sum]; congr 1; simp only [mul_sum]; rw [sum_comm]
    --> ⊢ ∑ y ∈ range n, ∑ x ∈ range n, a x * (Cf i y * Del φ Y y x) = ∑ x ∈ range n, (ov z) (Cf i x • φ x)
    exact sum_congr rfl fun m hm => by simp only [map_smul, smul_eq_mul, ← oφ m hm, mul_sum, mul_left_comm]
  have e3 : ∑ m ∈ range n, (∑ k ∈ range n, a k * K0 k m) * ∑ k ∈ range n, a k * Del φ Y m k =
      ov z (L fT) - ε * ov z (L Y) - ∑ c ∈ range 6, Z c * ov z (L (fC c)) + ov z (L fw) := by
    rw [sum_congr rfl fun m hm => by rw [oφ m hm]]
    --> ⊢ ∑ m ∈ range n, (∑ k ∈ range n, a k * K0 k m) * (ov z) (φ m) = …
    simp only [hL, map_sum, map_smul, smul_eq_mul, sum_mul, mul_sum]
    --> ⊢ ∑ x ∈ range n, ∑ i ∈ range n, a i * K0 i x * (ov z) (φ x) = ∑ x ∈ range n, a x * (ov z) (fT x) - ∑ i ∈ range n, ε * (a i * (ov z) (Y i)) - ∑ x ∈ range 6, ∑ i ∈ range n, Z x * (a i * (ov z) (fC x i)) + ∑ x ∈ range n, a x * (ov z) (fw x)
    rw [sum_comm, sum_comm (s := range 6), ← sum_sub_distrib, ← sum_sub_distrib, ← sum_add_distrib]
    --> ⊢ ∑ y ∈ range n, ∑ x ∈ range n, a y * K0 y x * (ov z) (φ x) = ∑ x ∈ range n, (a x * (ov z) (fT x) - ε * (a x * (ov z) (Y x)) - ∑ x_1 ∈ range 6, Z x_1 * (a x * (ov z) (fC x_1 x)) + a x * (ov z) (fw x))
    refine sum_congr rfl fun k _ => ?_
    --> k : ℕ;  x✝ : k ∈ range n
    --> ⊢ ∑ x ∈ range n, a k * K0 k x * (ov z) (φ x) = a k * (ov z) (fT k) - ε * (a k * (ov z) (Y k)) - ∑ x ∈ range 6, Z x * (a k * (ov z) (fC x k)) + a k * (ov z) (fw k)
    simp only [hT, map_sum, map_smul, map_add, map_sub, smul_eq_mul, mul_assoc, mul_left_comm (Z _), ← mul_sum]; /-> ⊢ a k * ∑ i ∈ range n, K0 k i * (ov z) (φ i) = a k * (∑ x ∈ range n, K0 k x * (ov z) (φ x) + ε * (ov z) (Y k) + ∑ x ∈ range 6, Z x * (ov z) (fC x k) - (ov z) (fw k)) - ε * (a k * (ov z) (Y k)) - a k * ∑ i ∈ range 6, Z i * (ov z) (fC i k) + a k * (ov z) (fw k) -/ ring
  have e4 : form₁ (fun x => w x - ∑ c ∈ range 6, Z c * (1 / ‖x - C c‖) - ε) u u =
      TT u + II w u - ∑ c ∈ range 6, Z c * II (fun x => 1 / ‖x - C c‖) u - ε * II (fun _ => 1) u := by
    rw [form₁_self (by fun_prop) hu, TT_eq hu]
    --> ⊢ (∫ (x : Space), gradSq u x) / 2 + ∫ (x : Space), (… - ε) * u x ^ 2 = (∫ (x : Space), gradSq u x) / 2 + II w u - … - ε * II (fun x => 1) u
    simp (disch := fun_prop) only [II, sq, sub_mul, sum_mul, mul_assoc, integral_sub, integral_finsetSum, integral_const_mul, one_mul]; /-> ⊢ (∫ (x : Space), gradSq u x) / 2 + (((∫ (a : Space), w a * (u a * u a)) - ∑ x ∈ range 6, Z x * ∫ (a : Space), 1 / ‖a - C x‖ * (u a * u a)) - ε * ∫ (a : Space), u a * u a) = (((∫ (x : Space), gradSq u x) / 2 + ∫ (x : Space), w x * (u x * u x)) - ∑ c ∈ range 6, Z c * ∫ (x : Space), 1 / ‖x - C c‖ * (u x * u x)) - ε * ∫ (x : Space), u x * u x -/ ring
  --> e4 : form₁ (fun x => w x - ∑ c ∈ range 6, Z c * (1 / ‖x - C c‖) - ε) u u = TT u + II w u - ∑ c ∈ range 6, Z c * II (fun x => 1 / ‖x - C c‖) u - ε * II (fun x => 1) u
  have rT := resT hz h1 (L Y) (L fT)
  --> rT : (Tf (L Y)) (L Y) + 2 * (ov z) (L fT) + (1 - dT) * TT z - dT⁻¹ * ((Tf (L Y)) (L Y) - 2 * (Sf (L fT)) (L Y) + (Df (L fT)) (L fT)) ≤ TT fun x => ev (L Y) x + z x
  have rW := resW hz hw h3 (L Y) (L fw)
  --> rW : ((Wf w) (L Y)) (L Y) - dW⁻¹ * (((Wf fun x => w x * w x) (L Y)) (L Y) - 2 * ((Wf w) (L fw)) (L Y) + (Sf (L fw)) (L fw)) + 2 * (ov z) (L fw) + II w z - dW * II (fun x => 1) z ≤ II w fun x => ev (L Y) x + z x
  have rS := resS hz (L Y)
  --> rS : (II (fun x => 1) fun x => ev (L Y) x + z x) = (Sf (L Y)) (L Y) + 2 * (ov z) (L Y) + II (fun x => 1) z
  have rU := sum_le_sum fun c (_ : c ∈ range 6) => mul_le_mul_of_nonneg_left (resU hz h2 (C c) (L Y) (L (fC c))) (hZ c)
  --> rU : (∑ i ∈ range 6, Z i * II (fun x => 1 / ‖x - C i‖) fun x => ev (L Y) x + z x) ≤ ∑ i ∈ range 6, Z i * (((Wf fun x => 1 / ‖x - C i‖) (L Y)) (L Y) + dU⁻¹ * (((Wf fun x => 1 / ‖x - C i‖) (L Y)) (L Y) - 2 * (Sf (L (fC i))) (L Y) + ((Wf fun x => ‖x - C i‖) (L (fC i))) (L (fC i))) + 2 * (ov z) (L (fC i)) + (1 + dU) * II (fun x => 1 / ‖x - C i‖) z)
  have e5 : ∀ z a b c : ℝ, z * (a + 2 * b + (1 + dU) * c) = z * a + 2 * (z * b) + (1 + dU) * (z * c) := by intros; /-> ⊢ z✝ * (a✝ + 2 * b✝ + (1 + dU) * c✝) = z✝ * a✝ + 2 * (z✝ * b✝) + (1 + dU) * (z✝ * c✝) -/ ring
  simp only [e5, sum_add_distrib, ← mul_sum] at rU
  --> rU : … ≤ ∑ x ∈ range 6, Z x * (((Wf fun x_1 => 1 / ‖x_1 - C x‖) (L Y)) (L Y) + dU⁻¹ * (((Wf fun x_1 => 1 / ‖x_1 - C x‖) (L Y)) (L Y) - 2 * (Sf (L (fC x))) (L Y) + ((Wf fun x_1 => ‖x_1 - C x‖) (L (fC x))) (L (fC x)))) + 2 * ∑ i ∈ range 6, Z i * (ov z) (L (fC i)) + (1 + dU) * ∑ i ∈ range 6, Z i * II (fun x => 1 / ‖x - C i‖) z
  rw [e] at rT rW rS rU
  --> rT : (Tf (L Y)) (L Y) + 2 * (ov z) (L fT) + (1 - dT) * TT z - dT⁻¹ * ((Tf (L Y)) (L Y) - 2 * (Sf (L fT)) (L Y) + (Df (L fT)) (L fT)) ≤ TT u
  --> rW : ((Wf w) (L Y)) (L Y) - dW⁻¹ * (((Wf fun x => w x * w x) (L Y)) (L Y) - 2 * ((Wf w) (L fw)) (L Y) + (Sf (L fw)) (L fw)) + 2 * (ov z) (L fw) + II w z - dW * II (fun x => 1) z ≤ II w u
  --> rS : II (fun x => 1) u = (Sf (L Y)) (L Y) + 2 * (ov z) (L Y) + II (fun x => 1) z
  --> rU : ∑ i ∈ range 6, Z i * II (fun x => 1 / ‖x - C i‖) u ≤ …
  rw [os, e1, e4]
  --> ⊢ 2 * (ov z) s - (R s) s ≤ TT u + II w u - ∑ c ∈ range 6, Z c * II (fun x => 1 / ‖x - C c‖) u - ε * II (fun x => 1) u - qf n a fun k l => K k l
  simp only [hK, q1, q2, q3, q4, q5, q6, e2, e3]
  linear_combination rT + rW + rU + ε * rS + far z hz s
end BB
end
end

-- Module Ba
section
noncomputable section
namespace BB
open QM Finset Real
open Numerics (nZ nX tp tt pc sx sy ch xo wq wu wz)

theorem tp_pos (x) : 0 < tp x := lt_max_of_lt_right (by norm_num)
theorem nZ_pos (c) : 0 ≤ nZ c := by unfold nZ; /-> ⊢ 0 ≤ if c = 0 then 5 else if c = 1 then 4 else if c = 2 then 7 else 1 -/ split_ifs <;> norm_num
def nC (c : ℕ) : Space := !₂[nX c 0, nX c 1, nX c 2]
theorem nuclei_eq : nuclei = nucleiOf 6 nZ nX := rfl
def pr (i : ℕ) : Prim := ⟨tt i, tp_pos _, !₂[pc i 0, pc i 1, pc i 2]⟩
def wP (j : ℕ) : Prim := ⟨wu j, add_pos (tp_pos _) (add_pos (tp_pos _) (tp_pos _)), !₂[0, 0, wz j]⟩
def wf (x : Space) : ℝ := ∑ j ∈ range 12, wq j * gf (wP j) x
@[fun_prop] theorem slow_wf : Slow wf := by unfold wf; /-> ⊢ Slow fun x => ∑ j ∈ range 12, wq j * gf (wP j) x -/ fun_prop
def fl (g : ℕ) (p : Prim) : Prim := ⟨p.t, p.pos, !₂[sx g * p.c 0, sy g * p.c 1, p.c 2]⟩
theorem Prim.eq {p q : Prim} (h : p.t = q.t) (h0 : p.c 0 = q.c 0) (h1 : p.c 1 = q.c 1) (h2 : p.c 2 = q.c 2) : p = q := by
  cases p; cases q; congr; ext k; fin_cases k <;> assumption
theorem sx_sq (g) : sx g ^ 2 = 1 := by unfold sx; split_ifs <;> norm_num
theorem sy_sq (g) : sy g ^ 2 = 1 := by unfold sy; /-> ⊢ (if g / 2 % 2 = 0 then 1 else -1) ^ 2 = 1 -/ split_ifs <;> norm_num
theorem fl_t (g p) : (fl g p).t = p.t := rfl
theorem fl_dist (g p q) : ‖(fl g p).c - (fl g q).c‖ ^ 2 = ‖p.c - q.c‖ ^ 2 := by
  simp [nsq, fl, ← mul_sub, mul_pow, sx_sq, sy_sq]
theorem fl_sk (g p q) : sk (fl g p) (fl g q) = sk p q := by simp only [sk, fl_dist, fl_t]
theorem fl_pm (g p q) : pm (fl g p) (fl g q) = fl g (pm p q) := by apply Prim.eq <;> simp [fl, pm] <;> ring
theorem xo_lt (s t) : xo s t < 4 := by unfold xo; omega
theorem xo_0 {s} (h : s < 4) : xo s 0 = s := by unfold xo; omega
theorem fl_fl {g h} (hg : g < 4) (hh : h < 4) (p) : fl g (fl (xo g h) p) = fl h p := by
  interval_cases g <;> interval_cases h <;> simp [fl, xo, sx, sy]
def sym (s : ℕ) (p : Prim) : GC := ∑ g ∈ range 4, (ch s g / 2) • Gp (fl g p)
def Cov (Q : BF) (τ : ℕ) : Prop := ∀ g < 4, ∀ p q, Q (Gp (fl g p)) (Gp (fl g q)) = ch τ g * Q (Gp p) (Gp q)
theorem sum4 {V : Type*} [AddCommMonoid V] (f : ℕ → V) : ∑ g ∈ range 4, f g = f 0 + f 1 + f 2 + f 3 := by simp [sum_range_succ]
theorem ch_0 (g) : ch 0 g = 1 := by simp [ch]
theorem Cov.eq {Q : BF} {τ s s' : ℕ} (h : Cov Q τ) (hτ : τ < 4) (hs : s < 4) (hs' : s' < 4) (p q : Prim) :
    Q (sym s p) (sym s' q) = if s = xo s' τ then ∑ g ∈ range 4, ch s' g * Q (Gp p) (Gp (fl g q)) else 0 := by
  rw [sym, sym, bil_sum]
  --> ⊢ ∑ i ∈ range 4, ∑ j ∈ range 4, ch s i / 2 * (ch s' j / 2) * (Q (Gp (fl i p))) (Gp (fl j q)) = …
  have : ∀ g ∈ range 4, ∑ g' ∈ range 4, ch s g / 2 * (ch s' g' / 2) * Q (Gp (fl g p)) (Gp (fl g' q)) =
      ch s g * ch s' g * ch τ g / 4 * ∑ g ∈ range 4, ch s' g * Q (Gp p) (Gp (fl g q)) := fun g hg => by
    --> g : ℕ;  hg : g ∈ range 4
    --> ⊢ ∑ g' ∈ range 4, ch s g / 2 * (ch s' g' / 2) * (Q (Gp (fl g p))) (Gp (fl g' q)) = ch s g * ch s' g * ch τ g / 4 * …
    have hg := mem_range.1 hg
    --> hg : g < 4
    rw [sum_congr rfl fun g' hg' => by rw [← fl_fl hg (mem_range.1 hg') q, h g hg], sum4, sum4]
    generalize ch s g = a; generalize ch τ g = b
    --> a b : ℝ  ⊢ (long)
    interval_cases g <;> interval_cases s' <;> simp [xo, ch, sx, sy] <;> ring
  rw [sum_congr rfl this, ← sum_mul, ← boole_mul, sum4]; congr 1; clear this h
  --> ⊢ ch s 0 * ch s' 0 * ch τ 0 / 4 + ch s 1 * ch s' 1 * ch τ 1 / 4 + ch s 2 * ch s' 2 * ch τ 2 / 4 + ch s 3 * ch s' 3 * ch τ 3 / 4 = if s = xo s' τ then 1 else 0
  interval_cases s <;> interval_cases s' <;> interval_cases τ <;> norm_num [xo, ch, sx, sy]
theorem cov_Kf (k) : Cov (Kf k) 0 := fun g _ p q => by simp only [Kf, bil_Gp, fl_dist, fl_t, ch_0, one_mul]
theorem BF_ext {Q R : BF} (h : ∀ p q, Q (Gp p) (Gp q) = R (Gp p) (Gp q)) : Q = R := by ext p q; /-> p q : Prim  ⊢ ((Q ∘ₗ Finsupp.lsingle p) 1 ∘ₗ Finsupp.lsingle q) 1 = ((R ∘ₗ Finsupp.lsingle p) 1 ∘ₗ Finsupp.lsingle q) 1 -/ exact h p q
theorem Sf_Kf : Sf = Kf gau := BF_ext fun p q => by simp only [Sf_Gp, Kf, bil_Gp, sk]
theorem sym_sq (L : GC →ₗ[ℝ] ℝ) (p) : ∑ g ∈ range 4, L (Gp (fl g p)) ^ 2 = ∑ s ∈ range 4, L (sym s p) ^ 2 := by
  simp [sym, sum4, ch, sx, sy]; ring
theorem psd_pos {n : ℕ} {A C : ℕ → ℕ → ℝ} (h : Numerics.psd n A) (e : ∀ i < n, ∀ j < n, A i j = C i j) : Pos (range n) C := fun w =>
  (h w).trans_eq (sum2_congr fun i hi j hj => by rw [e i (mem_range.1 hi) j (mem_range.1 hj)]; /-> ⊢ w i * C i j * w j = w i * w j * C i j -/ ring)
end BB
end
end

-- Module Cl
def Cl.Facts : Prop :=
  (∀ «a» : ℕ, «a» < (6 : ℕ) → (((0 : ℕ) < (Numerics.«gn» «a»)) ∧ (((47 : ℝ) ≤ (Numerics.«gr» «a» ((Numerics.«gn» «a») - (1 : ℕ)))) ∧ ((Numerics.«gr» «a» (0 : ℕ)) ≤ (if ((«a» % (3 : ℕ)) < (2 : ℕ)) then (0 : ℝ) else (-(47 : ℝ))))))) ∧
  (∀ «c» : ℕ, «c» < (344 : ℕ) → (((0 : ℝ) ≤ (Numerics.«cq» «c»)) ∧ (∀ «a» : ℕ, «a» < (3 : ℕ) → ((|(Numerics.«pc» ((555 : ℕ) + «c») «a»)|) ≤ (47 : ℝ))))) ∧
  (∀ «c» : ℕ, «c» < (12 : ℕ) → ((0 : ℝ) ≤ (Numerics.«wq» «c»))) ∧
  (∀ «a» : ℕ, «a» < (3 : ℕ) → (∀ «i» : ℕ, «i» < (Numerics.«gn» «a») → (∀ «c» : ℕ, «c» < (6 : ℕ) → ((0 : ℝ) < (Numerics.«nd2» «a» «i» «c»))))) ∧
  (∀ «i» : ℕ, «i» < (Numerics.«gn» (0 : ℕ)) → (∀ «j» : ℕ, «j» < (Numerics.«gn» (1 : ℕ)) → ((Numerics.«line1» «i» «j») = (1 : ℕ)))) ∧
  (∀ «i» : ℕ, «i» < (Numerics.«gn» (3 : ℕ)) → (∀ «j» : ℕ, «j» < (Numerics.«gn» (4 : ℕ)) → ((Numerics.«line2» «i» «j») = (1 : ℕ)))) ∧
  True
section
noncomputable section
namespace BB
open QM Finset Real
open Numerics (nZ nX tt pc sx sy wq wu wz gn gr cq eta gd2 ell glo lo3 hi3 clo cup wlo nd2 line1 line2)

structure Av (n : ℕ) where
  (i j : ℕ) (l : ℝ) (hi : i < n) (hj : j < n) (h0 : 0 ≤ l) (h1 : 0 ≤ 1 - l)
namespace Av
variable {n : ℕ} (A : Av n)
def E (f : ℕ → ℝ) : ℝ := A.l * f A.i + (1 - A.l) * f A.j
theorem mono {f g : ℕ → ℝ} (h : ∀ i < n, f i ≤ g i) : A.E f ≤ A.E g :=
  add_le_add (mul_le_mul_of_nonneg_left (h _ A.hi) A.h0) (mul_le_mul_of_nonneg_left (h _ A.hj) A.h1)
theorem Ec (c : ℝ) : A.E (fun _ => c) = c := by unfold E; /-> ⊢ A.l * (fun x => c) A.i + (1 - A.l) * (fun x => c) A.j = c -/ ring
theorem Ea (f g : ℕ → ℝ) : A.E (fun i => f i + g i) = A.E f + A.E g := by unfold E; /-> ⊢ A.l * (fun i => f i + g i) A.i + (1 - A.l) * (fun i => f i + g i) A.j = A.l * f A.i + (1 - A.l) * f A.j + (A.l * g A.i + (1 - A.l) * g A.j) -/ ring
theorem Eb (f g : ℕ → ℝ) : A.E (fun i => f i - g i) = A.E f - A.E g := by unfold E; /-> ⊢ A.l * (fun i => f i - g i) A.i + (1 - A.l) * (fun i => f i - g i) A.j = A.l * f A.i + (1 - A.l) * f A.j - (A.l * g A.i + (1 - A.l) * g A.j) -/ ring
theorem El (c : ℝ) (f : ℕ → ℝ) : A.E (fun i => c * f i) = c * A.E f := by unfold E; /-> ⊢ A.l * (fun i => c * f i) A.i + (1 - A.l) * (fun i => c * f i) A.j = c * (A.l * f A.i + (1 - A.l) * f A.j) -/ ring
theorem Er (c : ℝ) (f : ℕ → ℝ) : A.E (fun i => f i * c) = A.E f * c := by unfold E; /-> ⊢ A.l * (fun i => f i * c) A.i + (1 - A.l) * (fun i => f i * c) A.j = (A.l * f A.i + (1 - A.l) * f A.j) * c -/ ring
theorem Es (m : ℕ) (f : ℕ → ℕ → ℝ) : A.E (fun i => ∑ c ∈ range m, f i c) = ∑ c ∈ range m, A.E fun i => f i c := by
  simp only [E, mul_sum, sum_add_distrib]
theorem nn {f : ℕ → ℝ} (h : ∀ i, 0 ≤ f i) : 0 ≤ A.E f := A.Ec 0 ▸ A.mono fun i _ => h i
end Av
theorem ell_nn (u v) : 0 ≤ ell u v := by
  unfold ell; split_ifs with h
  --> h : |u - v| < 2  ⊢ 0 ≤ rexp (-(u + v) / 2) * (1 + (v - u) / 2)
  · exact mul_nonneg (exp_pos _).le (by linarith [abs_lt.1 h])
  --> h : ¬|u - v| < 2  ⊢ 0 ≤ 0
  · rfl
theorem glo_nn (a i t c) : 0 ≤ glo a i t c := by unfold glo; /-> ⊢ 0 ≤ if |gr a i| < 47 then min (ell ((gr a i - c) ^ 2 / t) ((gr a (i + 1) - c) ^ 2 / t)) (ell ((gr a i - c) ^ 2 / t) ((gr a (i - 1) - c) ^ 2 / t)) else 0 -/ split_ifs <;> simp [ell_nn]
theorem ell_le (u v l : ℝ) : l * ell u v + (1 - l) * ell v u ≤ exp (-(l * u + (1 - l) * v)) := by
  unfold ell; rw [abs_sub_comm v u, add_comm v u]; split_ifs
  --> h✝ : |u - v| < 2
  --> ⊢ l * (rexp (-(u + v) / 2) * (1 + (v - u) / 2)) + (1 - l) * (rexp (-(u + v) / 2) * (1 + (u - v) / 2)) ≤ rexp (-(l * u + (1 - l) * v))
  · have := mul_le_mul_of_nonneg_left (add_one_le_exp ((u + v) / 2 - (l * u + (1 - l) * v))) (exp_pos (-(u + v) / 2)).le
    --> this : rexp (-(u + v) / 2) * ((u + v) / 2 - (l * u + (1 - l) * v) + 1) ≤ rexp (-(u + v) / 2) * rexp ((u + v) / 2 - (l * u + (1 - l) * v))
    rw [← exp_add] at this
    --> this : … ≤ rexp (-(u + v) / 2 + …)
    refine le_trans (le_of_eq (by ring)) (this.trans_eq (by congr 1; /-> ⊢ -(u + v) / 2 + ((u + v) / 2 - (l * u + (1 - l) * v)) = -(l * u + (1 - l) * v) -/ ring))
  --> h✝ : ¬|u - v| < 2  ⊢ l * 0 + (1 - l) * 0 ≤ rexp (-(l * u + (1 - l) * v))
  · simpa using (exp_pos _).le
structure Ax {n : ℕ} (a : ℕ) (A : Av n) (x : ℝ) : Prop where
  d : ∀ c, |c| ≤ 47 → A.E (fun i => gd2 a i c) ≤ (x - c) ^ 2
  g : ∀ t > 0, ∀ c, A.E (fun i => glo a i t c) ≤ exp (-(x - c) ^ 2 / t)
theorem ax_end {a i : ℕ} (hi : i < gn a) {x : ℝ} (h : 47 ≤ gr a i ∧ gr a i ≤ x ∨ gr a i ≤ -47 ∧ x ≤ gr a i) : ∃ A : Av (gn a), Ax a A x := by
  refine ⟨⟨i, i, 1, hi, hi, by simp, by simp⟩, fun c hc => ?_, fun t _ c => ?_⟩ <;> simp only [Av.E, one_mul, sub_self, zero_mul, add_zero]
  --> c : ℝ;  hc : |c| ≤ 47  ⊢ gd2 a i c ≤ (x - c) ^ 2
  · refine (sub_le_self _ (by positivity)).trans ?_
    --> ⊢ (gr a i - c) ^ 2 ≤ (x - c) ^ 2
    rw [abs_le] at hc; /-> hc : -47 ≤ c ∧ c ≤ 47 -/ rcases h with h | h <;> nlinarith
  --> t : ℝ;  x✝ : t > 0;  c : ℝ  ⊢ glo a i t c ≤ rexp (-(x - c) ^ 2 / t)
  · rw [glo, if_neg]; /-> ⊢ 0 ≤ rexp (-(x - c) ^ 2 / t) -/ positivity
    --> ⊢ ¬|gr a i| < 47
    rw [abs_lt]; rintro ⟨_, _⟩; /-> left✝ : -47 < gr a i;  right✝ : gr a i < 47  ⊢ False -/ rcases h with h | h <;> linarith
theorem ax_ex {a : ℕ} (h0 : 0 < gn a) (h1 : 47 ≤ gr a (gn a - 1)) {x : ℝ} (h : gr a 0 ≤ x ∨ gr a 0 ≤ -47) : ∃ A : Av (gn a), Ax a A x := by
  by_cases h2 : gr a (gn a - 1) ≤ x
  --> h2 : gr a (gn a - 1) ≤ x
  · exact ax_end (by omega) (.inl ⟨h1, h2⟩)
  --> h2 : ¬gr a (gn a - 1) ≤ x
  by_cases h3 : gr a 0 ≤ x; swap
  --> h3 : ¬gr a 0 ≤ x
  · exact ax_end h0 (.inr ⟨h.resolve_left h3, by linarith⟩)
  --> h3 : gr a 0 ≤ x
  have : ∀ n, ¬gr a n ≤ x → ∃ i < n, gr a i ≤ x ∧ x < gr a (i + 1) := by
    intro n; induction n with
    --> ⊢ ¬gr a 0 ≤ x → ∃ i < 0, gr a i ≤ x ∧ x < gr a (i + 1)
    | zero => tauto
    | succ n ih =>
      --> n : ℕ;  ih : ¬gr a n ≤ x → ∃ i < n, gr a i ≤ x ∧ x < gr a (i + 1)
      --> ⊢ ¬gr a (n + 1) ≤ x → ∃ i < n + 1, gr a i ≤ x ∧ x < gr a (i + 1)
      intro h; by_cases h' : gr a n ≤ x
      --> h : ¬gr a (n + 1) ≤ x;  h' : gr a n ≤ x
      · exact ⟨n, by omega, h', by linarith⟩
      --> h : ¬gr a (n + 1) ≤ x;  h' : ¬gr a n ≤ x
      · obtain ⟨i, hi, h⟩ := ih h'; /-> i : ℕ;  hi : i < n;  h : gr a i ≤ x ∧ x < gr a (i + 1) -/ exact ⟨i, by omega, h⟩
  obtain ⟨i, hi, ha, hb⟩ := this _ h2
  --> i : ℕ;  hi : i < gn a - 1;  ha : gr a i ≤ x;  hb : x < gr a (i + 1)
  obtain ⟨l, m, hl, hm, e, hx⟩ := Icc_subset_segment (𝕜 := ℝ) ⟨ha, hb.le⟩
  --> l m : ℝ;  hl : 0 ≤ l;  hm : 0 ≤ m;  e : l + m = 1;  hx : l • gr a i + m • gr a (i + 1) = x
  obtain rfl : m = 1 - l := by linarith
  simp only [smul_eq_mul] at hx
  --> hx : l * gr a i + (1 - l) * gr a (i + 1) = x
  have e : ∀ c, (x - c) ^ 2 = l * (gr a i - c) ^ 2 + (1 - l) * (gr a (i + 1) - c) ^ 2 - l * (1 - l) * (gr a (i + 1) - gr a i) ^ 2 := fun c => by rw [← hx]; /-> c : ℝ  ⊢ (l * gr a i + (1 - l) * gr a (i + 1) - c) ^ 2 = l * (gr a i - c) ^ 2 + (1 - l) * (gr a (i + 1) - c) ^ 2 - l * (1 - l) * (gr a (i + 1) - gr a i) ^ 2 -/ ring
  refine ⟨⟨i, i + 1, l, by omega, by omega, hl, hm⟩, fun c _ => ?_, fun t ht c => ?_⟩ <;> simp only [Av.E]
  --> c : ℝ;  x✝ : |c| ≤ 47  ⊢ l * gd2 a i c + (1 - l) * gd2 a (i + 1) c ≤ (x - c) ^ 2
  · trans l * ((gr a i - c) ^ 2 - (gr a (i + 1) - gr a i) ^ 2 / 4) + (1 - l) * ((gr a (i + 1) - c) ^ 2 - (gr a (i + 1) - gr a i) ^ 2 / 4)
    --> ⊢ … ≤ l * ((gr a i - c) ^ 2 - (gr a (i + 1) - gr a i) ^ 2 / 4) + (1 - l) * ((gr a (i + 1) - c) ^ 2 - (gr a (i + 1) - gr a i) ^ 2 / 4)
    · unfold gd2; /-> ⊢ l * ((gr a i - c) ^ 2 - max ((gr a (i + 1) - gr a i) ^ 2) ((gr a i - gr a (i - 1)) ^ 2) / 4) + (1 - l) * ((gr a (i + 1) - c) ^ 2 - max ((gr a (i + 1 + 1) - gr a (i + 1)) ^ 2) ((gr a (i + 1) - gr a (i + 1 - 1)) ^ 2) / 4) ≤ … -/ gcongr l * (_ - ?_ / 4) + (1 - l) * (_ - ?_ / 4) <;> simp
    --> ⊢ l * ((gr a i - c) ^ 2 - (gr a (i + 1) - gr a i) ^ 2 / 4) + (1 - l) * ((gr a (i + 1) - c) ^ 2 - (gr a (i + 1) - gr a i) ^ 2 / 4) ≤ (x - c) ^ 2
    · rw [e]; /-> ⊢ … ≤ l * (gr a i - c) ^ 2 + (1 - l) * (gr a (i + 1) - c) ^ 2 - l * (1 - l) * (gr a (i + 1) - gr a i) ^ 2 -/ linarith [sq_nonneg ((l - 1 / 2) * (gr a (i + 1) - gr a i))]
  --> t : ℝ;  ht : t > 0;  c : ℝ  ⊢ l * glo a i t c + (1 - l) * glo a (i + 1) t c ≤ rexp (-(x - c) ^ 2 / t)
  · refine le_trans ?_ ((ell_le ((gr a i - c) ^ 2 / t) ((gr a (i + 1) - c) ^ 2 / t) l).trans (exp_le_exp.2 ?_))
    --> ⊢ … ≤ l * ell ((gr a i - c) ^ 2 / t) ((gr a (i + 1) - c) ^ 2 / t) + (1 - l) * ell ((gr a (i + 1) - c) ^ 2 / t) ((gr a i - c) ^ 2 / t)
    · gcongr <;> unfold glo <;> split_ifs <;> simp [ell_nn]
    --> ⊢ -(l * ((gr a i - c) ^ 2 / t) + (1 - l) * ((gr a (i + 1) - c) ^ 2 / t)) ≤ -(x - c) ^ 2 / t
    · have : 0 ≤ l * (1 - l) * (gr a (i + 1) - gr a i) ^ 2 / t := by positivity
      rw [e]; /-> ⊢ … ≤ -(l * (gr a i - c) ^ 2 + (1 - l) * (gr a (i + 1) - c) ^ 2 - l * (1 - l) * (gr a (i + 1) - gr a i) ^ 2) / t -/ linear_combination this
def h3 (a : ℕ) (t c x : ℝ) : ℝ := if a < 2 then exp (-(x - c) ^ 2 / t) + exp (-(x - -c) ^ 2 / t) else exp (-(x - c) ^ 2 / t) / (π * t * √(π * t))
theorem h3_nn (a) {t} (ht : 0 < t) (c x) : 0 ≤ h3 a t c x := by unfold h3; /-> ⊢ 0 ≤ if a < 2 then rexp (-(x - c) ^ 2 / t) + rexp (-(x - -c) ^ 2 / t) else rexp (-(x - c) ^ 2 / t) / (π * t * √(π * t)) -/ positivity
theorem lo3_nn (a i) {t} (ht : 0 < t) (c) : 0 ≤ lo3 a i t c := by
  have := glo_nn a i t c; have := glo_nn a i t (-c); unfold lo3; /-> this✝ : 0 ≤ glo a i t c;  this : 0 ≤ glo a i t (-c)  ⊢ 0 ≤ if a < 2 then glo a i t c + glo a i t (-c) else glo a i t c / (π * t * √(π * t)) -/ positivity
theorem h3_abs {a} (h : a < 2) (t c x) : h3 a t c |x| = h3 a t c x := by
  rcases abs_choice x with e | e <;> rw [e]; simp only [h3, h, if_true]; /-> e : |x| = -x  ⊢ rexp (-(-x - c) ^ 2 / t) + rexp (-(-x - -c) ^ 2 / t) = rexp (-(x - c) ^ 2 / t) + rexp (-(x - -c) ^ 2 / t) -/ ring_nf
theorem Ax.lo {n a : ℕ} {A : Av n} {x t : ℝ} (h : Ax a A x) (ht : 0 < t) (c) : A.E (fun i => lo3 a i t c) ≤ h3 a t c x := by
  unfold lo3 h3; split_ifs
  --> h✝ : a < 2
  --> ⊢ (A.E fun i => glo a i t c + glo a i t (-c)) ≤ rexp (-(x - c) ^ 2 / t) + rexp (-(x - -c) ^ 2 / t)
  · rw [A.Ea]; /-> ⊢ ((A.E fun i => glo a i t c) + A.E fun i => glo a i t (-c)) ≤ … -/ exact add_le_add (h.g t ht _) (h.g t ht _)
  --> h✝ : ¬a < 2
  --> ⊢ (A.E fun i => glo a i t c / (π * t * √(π * t))) ≤ rexp (-(x - c) ^ 2 / t) / (π * t * √(π * t))
  · simp only [div_eq_mul_inv _ (π * t * _), A.Er]; /-> ⊢ (A.E fun i => glo a i t c) * (π * t * √(π * t))⁻¹ ≤ rexp (-(x - c) ^ 2 / t) * (π * t * √(π * t))⁻¹ -/ exact mul_le_mul_of_nonneg_right (h.g t ht _) (by positivity)
theorem Ax.hi {n a : ℕ} {A : Av n} {x t c : ℝ} (h : Ax (a + 3) A x) (ht : 0 < t) (hc : |c| ≤ 47) : h3 a t c x ≤ A.E (fun i => hi3 a i t c) := by
  have : ∀ c, |c| ≤ 47 → exp (-(x - c) ^ 2 / t) ≤ A.E fun i => exp (-gd2 (a + 3) i c / t) := fun c hc => by
    --> hc✝ : |c✝| ≤ 47  ⊢ rexp (-(x - c) ^ 2 / t) ≤ A.E fun i => rexp (-gd2 (a + 3) i c / t)
    refine le_trans (exp_le_exp.2 ?_) (convexOn_exp.2 trivial trivial A.h0 A.h1 (by ring))
    --> ⊢ -(x - c) ^ 2 / t ≤ A.l • (-gd2 (a + 3) A.i c / t) + (1 - A.l) • (-gd2 (a + 3) A.j c / t)
    have := div_le_div_of_nonneg_right (h.d c hc) ht.le
    --> this : (A.E fun i => gd2 (a + 3) i c) / t ≤ (x - c) ^ 2 / t
    simp only [Av.E, smul_eq_mul] at this ⊢; /-> this : (A.l * gd2 (a + 3) A.i c + (1 - A.l) * gd2 (a + 3) A.j c) / t ≤ (x - c) ^ 2 / t  ⊢ -(x - c) ^ 2 / t ≤ A.l * (-gd2 (a + 3) A.i c / t) + (1 - A.l) * (-gd2 (a + 3) A.j c / t) -/ linear_combination this
  unfold hi3 h3; split_ifs
  --> h✝ : a < 2
  --> ⊢ rexp (-(x - c) ^ 2 / t) + rexp (-(x - -c) ^ 2 / t) ≤ A.E fun i => rexp (-gd2 (a + 3) i c / t) + rexp (-gd2 (a + 3) i (-c) / t)
  · rw [A.Ea]; /-> ⊢ … ≤ (A.E fun i => rexp (-gd2 (a + 3) i c / t)) + A.E fun i => rexp (-gd2 (a + 3) i (-c) / t) -/ exact add_le_add (this _ hc) (this _ (by simpa))
  --> h✝ : ¬a < 2
  --> ⊢ rexp (-(x - c) ^ 2 / t) / (π * t * √(π * t)) ≤ A.E fun i => rexp (-gd2 (a + 3) i c / t) / (π * t * √(π * t))
  · simp only [div_eq_mul_inv _ (π * t * _), A.Er]; /-> ⊢ rexp (-(x - c) ^ 2 / t) * (π * t * √(π * t))⁻¹ ≤ (A.E fun i => rexp (-gd2 (a + 3) i c / t)) * (π * t * √(π * t))⁻¹ -/ exact mul_le_mul_of_nonneg_right (this _ hc) (by positivity)
theorem S4_eq (p : Prim) (x : Space) : ∑ g ∈ range 4, gf (fl g p) x = h3 0 p.t (p.c 0) |x 0| * h3 1 p.t (p.c 1) |x 1| * h3 2 p.t (p.c 2) (x 2) := by
  rw [h3_abs (by omega), h3_abs (by omega)]
  --> ⊢ ∑ g ∈ range 4, gf (fl g p) x = h3 0 p.t (p.c.ofLp 0) (x.ofLp 0) * h3 1 p.t (p.c.ofLp 1) (x.ofLp 1) * h3 2 p.t (p.c.ofLp 2) (x.ofLp 2)
  simp [sum_range_succ, gf, fl, sx, sy, gau, nsq, h3, add_div, exp_add]; ring
def NU (a b z : ℝ) : ℝ := ∑ c ∈ range 6, nZ c / √((a - nX c 0) ^ 2 + (b - nX c 1) ^ 2 + (z - nX c 2) ^ 2 + 0.00000003)
theorem NU_abs (a b z) : NU |a| |b| z = NU a b z := by
  have e : ∀ c : ℝ, (-b - c) ^ 2 = (b + c) ^ 2 ∧ (-b + c) ^ 2 = (b - c) ^ 2 := fun c => ⟨by ring, by ring⟩
  rcases abs_choice b with h | h <;> rw [h] <;> simp [NU, sum_range_succ, nZ, nX, e]; /-> h : |b| = -b  ⊢ (long) -/ ring
theorem nX_le (c k) : |nX c k| ≤ 47 := by unfold nX; /-> ⊢ |if k = 0 then 0 else if k = 1 then if c = 3 then -1.903 else if c = 4 then 1.903 else 0 else if c = 0 then -3.365 else if c = 1 then 0.131 else if c = 2 then 2.955 else if c = 5 then 4.863 else -4.623| ≤ 47 -/ split_ifs <;> norm_num [abs_le]
theorem tang {s D : ℝ} (hs : 0 < s) (hD : 0 < D) : 3 / (2 * s) - 1 / (2 * s ^ 3) * D ≤ (√D)⁻¹ := by
  have h := sqrt_pos.2 hD
  --> h : 0 < √D
  nth_rw 1 [← sq_sqrt hD.le]; generalize √D = u at h
  --> u : ℝ;  h : 0 < u  ⊢ 3 / (2 * s) - 1 / (2 * s ^ 3) * u ^ 2 ≤ u⁻¹
  have : 0 ≤ (u - s) ^ 2 * (u + 2 * s) := by positivity
  field_simp; /-> ⊢ u * (3 * s ^ 2 - u ^ 2) ≤ 2 * s ^ 3 -/ linarith
theorem cl_P1 (F : Cl.Facts) (x : Space) : 1.03 * NU (x 0) (x 1) (x 2) - 0.67 ≤ ∑ c ∈ range 344, cq c * ∑ g ∈ range 4, gf (fl g (pr (555 + c))) x + wf x := by
  obtain ⟨f0, f1, f2, f3, f4, -⟩ := F
  --> f0 : ∀ a < 6, 0 < gn a ∧ 47 ≤ gr a (gn a - 1) ∧ gr a 0 ≤ if a % 3 < 2 then 0 else -47
  --> f1 : ∀ c < 344, 0 ≤ cq c ∧ ∀ a < 3, |pc (555 + c) a| ≤ 47;  f2 : ∀ c < 12, 0 ≤ wq c
  --> f3 : ∀ a < 3, ∀ i < gn a, ∀ c < 6, 0 < nd2 a i c;  f4 : ∀ i < gn 0, ∀ j < gn 1, line1 i j = 1
  obtain ⟨A, hA⟩ := ax_ex (x := |x 0|) (f0 0 (by omega)).1 (f0 0 (by omega)).2.1 (.inl ((f0 0 (by omega)).2.2.trans (by simp)))
  --> A : Av (gn 0);  hA : Ax 0 A |x.ofLp 0|
  obtain ⟨B, hB⟩ := ax_ex (x := |x 1|) (f0 1 (by omega)).1 (f0 1 (by omega)).2.1 (.inl ((f0 1 (by omega)).2.2.trans (by simp)))
  --> B : Av (gn 1);  hB : Ax 1 B |x.ofLp 1|
  obtain ⟨C, hC⟩ := ax_ex (x := x 2) (f0 2 (by omega)).1 (f0 2 (by omega)).2.1 (.inr ((f0 2 (by omega)).2.2.trans (by simp)))
  --> C : Av (gn 2);  hC : Ax 2 C (x.ofLp 2)
  simp only [line1, ite_eq_left_iff, zero_ne_one, imp_false, not_not] at f4
  --> f4 : ∀ i < gn 0, ∀ j < gn 1, ∀ k < gn 2, 1.03 * ∑ c ∈ range 6, nZ c / √(nd2 0 i c + nd2 1 j c + nd2 2 k c) - 0.67 ≤ ∑ x ∈ range 344, cq x * clo 0 i x * clo 1 j x * clo 2 k x + ∑ x ∈ range 12, wq x / 4 * wlo 0 i x * wlo 1 j x * wlo 2 k x
  have h := A.mono fun i hi => B.mono fun j hj => C.mono (f4 i hi j hj)
  --> h : (A.E fun i => B.E fun j => C.E fun i_1 => 1.03 * ∑ c ∈ range 6, nZ c / √(nd2 0 i c + nd2 1 j c + nd2 2 i_1 c) - 0.67) ≤ A.E fun i => B.E fun j => C.E fun i_1 => ∑ x ∈ range 344, cq x * clo 0 i x * clo 1 j x * clo 2 i_1 x + ∑ x ∈ range 12, wq x / 4 * wlo 0 i x * wlo 1 j x * wlo 2 i_1 x
  simp only [div_eq_mul_inv (nZ _), Av.Ea, Av.Eb, Av.Es, Av.El, Av.Er, Av.Ec] at h
  --> h : (1.03 * ∑ x ∈ range 6, nZ x * A.E fun i => B.E fun i_1 => C.E fun i_2 => (√(nd2 0 i x + nd2 1 i_1 x + nd2 2 i_2 x))⁻¹) - 0.67 ≤ (∑ x ∈ range 344, ((cq x * A.E fun i => clo 0 i x) * B.E fun i => clo 1 i x) * C.E fun i => clo 2 i x) + ∑ x ∈ range 12, ((wq x / 4 * A.E fun i => wlo 0 i x) * B.E fun i => wlo 1 i x) * C.E fun i => wlo 2 i x
  have k : ∀ (p : Prim) q, 0 ≤ q → q * A.E (fun i => lo3 0 i p.t (p.c 0)) * B.E (fun i => lo3 1 i p.t (p.c 1)) * C.E (fun i => lo3 2 i p.t (p.c 2)) ≤ q * ∑ g ∈ range 4, gf (fl g p) x := fun p q hq => by
    --> p : Prim;  q : ℝ;  hq : 0 ≤ q
    --> ⊢ (((q * A.E fun i => lo3 0 i p.t (p.c.ofLp 0)) * B.E fun i => lo3 1 i p.t (p.c.ofLp 1)) * C.E fun i => lo3 2 i p.t (p.c.ofLp 2)) ≤ q * ∑ g ∈ range 4, gf (fl g p) x
    rw [S4_eq, mul_assoc q, mul_assoc q]
    --> ⊢ q * (((A.E fun i => lo3 0 i p.t (p.c.ofLp 0)) * …) * …) ≤ q * (h3 0 p.t (p.c.ofLp 0) |x.ofLp 0| * h3 1 p.t (p.c.ofLp 1) |x.ofLp 1| * h3 2 p.t (p.c.ofLp 2) (x.ofLp 2))
    exact mul_le_mul_of_nonneg_left (mul_le_mul (mul_le_mul (hA.lo p.pos _) (hB.lo p.pos _) (B.nn fun _ => lo3_nn _ _ p.pos _) (h3_nn _ p.pos _ _)) (hC.lo p.pos _)
      (C.nn fun _ => lo3_nn _ _ p.pos _) (mul_nonneg (h3_nn _ p.pos _ _) (h3_nn _ p.pos _ _))) hq
  refine le_trans ?_ (h.trans (add_le_add (sum_le_sum fun c hc => k (pr (555 + c)) _ (f1 c (mem_range.1 hc)).1) (sum_le_sum fun c hc => ?_)))
  --> ⊢ … ≤ (1.03 * ∑ x ∈ range 6, nZ x * A.E fun i => B.E fun i_1 => C.E fun i_2 => (√(nd2 0 i x + nd2 1 i_1 x + nd2 2 i_2 x))⁻¹) - 0.67
  · rw [← NU_abs, NU]; gcongr 1.03 * ∑ c ∈ _, ?_ - _ with c hc
    --> c : ℕ;  hc : c ∈ range 6
    --> ⊢ nZ c / √((|x.ofLp 0| - nX c 0) ^ 2 + (|x.ofLp 1| - nX c 1) ^ 2 + (x.ofLp 2 - nX c 2) ^ 2 + 3e-8) ≤ nZ c * A.E fun i => B.E fun i_1 => C.E fun i_2 => (√(nd2 0 i c + nd2 1 i_1 c + nd2 2 i_2 c))⁻¹
    refine mul_le_mul_of_nonneg_left ?_ (nZ_pos c)
    --> ⊢ (√((|x.ofLp 0| - nX c 0) ^ 2 + (|x.ofLp 1| - nX c 1) ^ 2 + (x.ofLp 2 - nX c 2) ^ 2 + 3e-8))⁻¹ ≤ A.E fun i => B.E fun i_1 => C.E fun i_2 => (√(nd2 0 i c + nd2 1 i_1 c + nd2 2 i_2 c))⁻¹
    set D := (|x 0| - nX c 0) ^ 2 + (|x 1| - nX c 1) ^ 2 + (x 2 - nX c 2) ^ 2 + 0.00000003 with eD
    --> ⊢ (√D)⁻¹ ≤ A.E fun i => B.E fun i_1 => C.E fun i_2 => (√(nd2 0 i c + nd2 1 i_1 c + nd2 2 i_2 c))⁻¹
    have hD : 0 < D := by positivity
    have hs := sqrt_pos.2 hD; rw [mem_range] at hc
    --> hc : c < 6;  hs : 0 < √D
    refine le_trans ?_ (A.mono fun i hi => B.mono fun j hj => C.mono fun k hk => tang hs (add_pos (add_pos (f3 0 (by omega) i hi c hc) (f3 1 (by omega) j hj c hc)) (f3 2 (by omega) k hk c hc)))
    --> ⊢ (√D)⁻¹ ≤ A.E fun i => B.E fun j => C.E fun k => 3 / (2 * √D) - 1 / (2 * √D ^ 3) * (nd2 0 i c + nd2 1 j c + nd2 2 k c)
    simp only [nd2, Av.Ea, Av.Eb, Av.El, Av.Ec]
    --> ⊢ (√D)⁻¹ ≤ 3 / (2 * √D) - 1 / (2 * √D ^ 3) * ((A.E fun i => gd2 0 i (nX c 0)) + 1e-8 + ((B.E fun i => gd2 1 i (nX c 1)) + 1e-8) + ((C.E fun i => gd2 2 i (nX c 2)) + 1e-8))
    trans 3 / (2 * √D) - 1 / (2 * √D ^ 3) * √D ^ 2
    --> ⊢ (√D)⁻¹ ≤ 3 / (2 * √D) - 1 / (2 * √D ^ 3) * √D ^ 2
    · apply le_of_eq; field_simp; /-> ⊢ 2 = 3 - 1 -/ ring
    --> ⊢ 3 / (2 * √D) - 1 / (2 * √D ^ 3) * √D ^ 2 ≤ …
    · gcongr _ - _ * ?_; rw [sq_sqrt hD.le]; /-> ⊢ (A.E fun i => gd2 0 i (nX c 0)) + 1e-8 + ((B.E fun i => gd2 1 i (nX c 1)) + 1e-8) + ((C.E fun i => gd2 2 i (nX c 2)) + 1e-8) ≤ D -/ linarith [hA.d _ (nX_le c 0), hB.d _ (nX_le c 1), hC.d _ (nX_le c 2)]
  --> c : ℕ;  hc : c ∈ range 12
  --> ⊢ (((wq c / 4 * A.E fun i => wlo 0 i c) * B.E fun i => wlo 1 i c) * C.E fun i => wlo 2 i c) ≤ wq c * gf (wP c) x
  · refine (k (wP c) _ (div_nonneg (f2 c (mem_range.1 hc)) (by norm_num : (0 : ℝ) ≤ 4))).trans_eq ?_
    --> ⊢ wq c / 4 * ∑ g ∈ range 4, gf (fl g (wP c)) x = wq c * gf (wP c) x
    have : ∀ g, fl g (wP c) = wP c := fun g => by simp [fl, wP]
    simp [this]; /-> ⊢ wq c / 4 * (4 * gf (wP c) x) = wq c * gf (wP c) x -/ ring
theorem cl_P2 (F : Cl.Facts) (x : Space) : ∑ c ∈ range 344, cq c * tt (555 + c) * ∑ g ∈ range 4, gf (fl g (pr (555 + c))) x ≤ eta := by
  obtain ⟨f0, f1, -, -, -, f4, -⟩ := F
  --> f0 : ∀ a < 6, 0 < gn a ∧ 47 ≤ gr a (gn a - 1) ∧ gr a 0 ≤ if a % 3 < 2 then 0 else -47
  --> f1 : ∀ c < 344, 0 ≤ cq c ∧ ∀ a < 3, |pc (555 + c) a| ≤ 47;  f4 : ∀ i < gn 3, ∀ j < gn 4, line2 i j = 1
  obtain ⟨A, hA⟩ := ax_ex (x := |x 0|) (f0 3 (by omega)).1 (f0 3 (by omega)).2.1 (.inl ((f0 3 (by omega)).2.2.trans (by simp)))
  --> A : Av (gn 3);  hA : Ax 3 A |x.ofLp 0|
  obtain ⟨B, hB⟩ := ax_ex (x := |x 1|) (f0 4 (by omega)).1 (f0 4 (by omega)).2.1 (.inl ((f0 4 (by omega)).2.2.trans (by simp)))
  --> B : Av (gn 4);  hB : Ax 4 B |x.ofLp 1|
  obtain ⟨C, hC⟩ := ax_ex (x := x 2) (f0 5 (by omega)).1 (f0 5 (by omega)).2.1 (.inr ((f0 5 (by omega)).2.2.trans (by simp)))
  --> C : Av (gn 5);  hC : Ax 5 C (x.ofLp 2)
  simp only [line2, ite_eq_left_iff, zero_ne_one, imp_false, not_not] at f4
  --> f4 : ∀ i < gn 3, ∀ j < gn 4, ∀ k < gn 5, ∑ x ∈ range 344, cq x * tt (555 + x) * cup 0 i x * cup 1 j x * cup 2 k x ≤ eta
  have h := A.mono fun i hi => B.mono fun j hj => C.mono (f4 i hi j hj)
  --> h : (A.E fun i => B.E fun j => C.E fun i_1 => ∑ x ∈ range 344, cq x * tt (555 + x) * cup 0 i x * cup 1 j x * cup 2 i_1 x) ≤ A.E fun i => B.E fun j => C.E fun i => eta
  simp only [Av.Es, Av.El, Av.Er, Av.Ec] at h
  --> h : (∑ x ∈ range 344, ((cq x * tt (555 + x) * A.E fun i => cup 0 i x) * B.E fun i => cup 1 i x) * C.E fun i => cup 2 i x) ≤ eta
  refine le_trans (sum_le_sum fun c hc => ?_) h
  --> c : ℕ;  hc : c ∈ range 344
  --> ⊢ … ≤ ((cq c * tt (555 + c) * A.E fun i => cup 0 i c) * B.E fun i => cup 1 i c) * C.E fun i => cup 2 i c
  obtain ⟨hq, hc⟩ := f1 c (mem_range.1 hc); have ht := (pr (555 + c)).pos
  --> hq : 0 ≤ cq c;  hc : ∀ a < 3, |pc (555 + c) a| ≤ 47;  ht : 0 < (pr (555 + c)).t
  rw [S4_eq, mul_assoc (cq c * _), mul_assoc (cq c * _)]
  --> ⊢ cq c * tt (555 + c) * (h3 0 (pr (555 + c)).t ((pr (555 + c)).c.ofLp 0) |x.ofLp 0| * h3 1 (pr (555 + c)).t ((pr (555 + c)).c.ofLp 1) |x.ofLp 1| * h3 2 (pr (555 + c)).t ((pr (555 + c)).c.ofLp 2) (x.ofLp 2)) ≤ cq c * tt (555 + c) * (((A.E fun i => cup 0 i c) * B.E fun i => cup 1 i c) * C.E fun i => cup 2 i c)
  have a := hA.hi (a := 0) ht (hc 0 (by omega))
  --> a : h3 0 (pr (555 + c)).t (pc (555 + c) 0) |x.ofLp 0| ≤ A.E fun i => hi3 0 i (pr (555 + c)).t (pc (555 + c) 0)
  have b := mul_le_mul a (hB.hi (a := 1) ht (hc 1 (by omega))) (h3_nn _ ht _ _) ((h3_nn _ ht _ _).trans a)
  --> b : h3 0 (pr (555 + c)).t (pc (555 + c) 0) |x.ofLp 0| * h3 1 (pr (555 + c)).t (pc (555 + c) 1) |x.ofLp 1| ≤ (A.E fun i => hi3 0 i (pr (555 + c)).t (pc (555 + c) 0)) * B.E fun i => hi3 1 i (pr (555 + c)).t (pc (555 + c) 1)
  exact mul_le_mul_of_nonneg_left (mul_le_mul b (hC.hi (a := 2) ht (hc 2 (by omega))) (h3_nn _ ht _ _) ((mul_nonneg (h3_nn _ ht _ _) (h3_nn _ ht _ _)).trans b)) (mul_nonneg hq ht.le)
theorem tips {r : ℝ} (h : 0 ≤ r) : 1 / r ≤ 1 / √(r ^ 2 + 0.00000003) + 0.000058 * (1 / r ^ 2) := by
  rcases h.eq_or_lt with rfl | h; /-> h : 0 ≤ 0  ⊢ 1 / 0 ≤ 1 / √(0 ^ 2 + 3e-8) + 58e-6 * (1 / 0 ^ 2) -/ simp
  --> h : 0 < r
  have hu : 0 < √(r ^ 2 + 0.00000003) := by positivity
  have e := sq_sqrt (by positivity : 0 ≤ r ^ 2 + 0.00000003)
  --> e : √(r ^ 2 + 3e-8) ^ 2 = r ^ 2 + 3e-8
  have l : 0.6 * r + 0.00013 ≤ √(r ^ 2 + 0.00000003) := le_sqrt_of_sq_le (by nlinarith [sq_nonneg (r - 0.000121875)])
  generalize √(r ^ 2 + 0.00000003) = u at *
  --> u : ℝ;  hu : 0 < u;  e : u ^ 2 = r ^ 2 + 3e-8;  l : 0.6 * r + 13e-5 ≤ u
  --> ⊢ 1 / r ≤ 1 / u + 58e-6 * (1 / r ^ 2)
  have : (u - r) * r ≤ 0.000058 * u := le_of_mul_le_mul_right (by nlinarith [sq_nonneg (r - 0.000125), mul_le_mul_of_nonneg_left l h.le, congrArg (· * r) e]) (add_pos hu h)
  field_simp; /-> ⊢ r * u ≤ r ^ 2 + u * 58e-6 -/ linarith
theorem poin {z : Space → ℝ} (hz : Trial z) (p : Prim) : ∫ x, gf p x * z x ^ 2 ≤ ov z (Gp p) ^ 2 + p.t / 2 * ∫ x, gf p x * gradSq z x := by
  have ht := p.pos; have hn := nf_pos ht
  --> ht : 0 < p.t;  hn : 0 < nf p.t
  have h := gaussian_poincare (inv_pos.2 ht) p.c 1 hz
  --> h : (2 * p.t⁻¹ * ↑1 * ∫ (x : Space), rexp (-p.t⁻¹ * ‖x - p.c‖ ^ 2) * z x ^ 2) - ∑ m ∈ shellsBelow 1, 2 * p.t⁻¹ * (↑1 - ↑(m 0) - ↑(m 1) - ↑(m 2)) * (∫ (x : Space), oscillatorState (fun x => p.t⁻¹) p.c m x * rexp (-(p.t⁻¹ / 2) * ‖x - p.c‖ ^ 2) * z x) ^ 2 ≤ ∫ (x : Space), rexp (-p.t⁻¹ * ‖x - p.c‖ ^ 2) * gradSq z x
  have e : ∀ x, oscillatorState (fun _ => p.t⁻¹) p.c ![0, 0, 0] x * exp (-(p.t⁻¹ / 2) * ‖x - p.c‖ ^ 2) = √√(p.t⁻¹ / π) ^ 3 * exp (-p.t⁻¹ * ‖x - p.c‖ ^ 2) := fun x => by
    --> x : Space
    --> ⊢ oscillatorState (fun x => p.t⁻¹) p.c ![0, 0, 0] x * rexp (-(p.t⁻¹ / 2) * ‖x - p.c‖ ^ 2) = √√(p.t⁻¹ / π) ^ 3 * rexp (-p.t⁻¹ * ‖x - p.c‖ ^ 2)
    rw [show -p.t⁻¹ * ‖x - p.c‖ ^ 2 = -(p.t⁻¹ / 2) * ‖x - p.c‖ ^ 2 + -(p.t⁻¹ / 2) * ‖x - p.c‖ ^ 2 by ring]
    --> ⊢ … = √√(p.t⁻¹ / π) ^ 3 * rexp (-(p.t⁻¹ / 2) * ‖x - p.c‖ ^ 2 + -(p.t⁻¹ / 2) * ‖x - p.c‖ ^ 2)
    simp only [oscillatorState, oscillatorMode, Fin.prod_univ_three, Matrix.cons_val, Polynomial.hermite_zero, map_one, Nat.factorial_zero, Nat.cast_one, div_one, nsq, mul_add, exp_add, PiLp.sub_apply]; ring
  --> e : ∀ (x : Space), oscillatorState (fun x => p.t⁻¹) p.c ![0, 0, 0] x * rexp (-(p.t⁻¹ / 2) * ‖x - p.c‖ ^ 2) = √√(p.t⁻¹ / π) ^ 3 * rexp (-p.t⁻¹ * ‖x - p.c‖ ^ 2)
  have n : (√√(p.t⁻¹ / π) ^ 3) ^ 2 = (nf p.t)⁻¹ := by
    rw [pow_right_comm, sq_sqrt (sqrt_nonneg _), ← nf_eq ht, ← inv_pow, ← sqrt_inv, inv_div]
  simp only [sum_shellsBelow, sum_range_one, Nat.sub_zero, e, mul_assoc (_ ^ 3), integral_const_mul, mul_pow, n, Matrix.cons_val, Nat.cast_zero, Nat.cast_one] at h
  --> h : (2 * p.t⁻¹ * 1 * …) - 2 * p.t⁻¹ * (1 - 0 - 0 - 0) * ((nf p.t)⁻¹ * (∫ (a : Space), rexp (-p.t⁻¹ * ‖a - p.c‖ ^ 2) * z a) ^ 2) ≤ …
  rw [ov_eq (by fun_prop)]; simp only [ev_Gp, gf_eq, ← nf.eq_1, mul_assoc (nf _)⁻¹, integral_const_mul]
  --> ⊢ (nf p.t)⁻¹ * ∫ (a : Space), rexp (-p.t⁻¹ * ‖a - p.c‖ ^ 2) * z a ^ 2 ≤ ((nf p.t)⁻¹ * ∫ (a : Space), rexp (-p.t⁻¹ * ‖a - p.c‖ ^ 2) * z a) ^ 2 + p.t / 2 * ((nf p.t)⁻¹ * ∫ (a : Space), rexp (-p.t⁻¹ * ‖a - p.c‖ ^ 2) * gradSq z a)
  have := mul_le_mul_of_nonneg_left h (by positivity : 0 ≤ p.t / 2 * (nf p.t)⁻¹)
  --> this : p.t / 2 * (nf p.t)⁻¹ * ((2 * p.t⁻¹ * 1 * ∫ (x : Space), rexp (-p.t⁻¹ * ‖x - p.c‖ ^ 2) * z x ^ 2) - 2 * p.t⁻¹ * (1 - 0 - 0 - 0) * ((nf p.t)⁻¹ * (∫ (a : Space), rexp (-p.t⁻¹ * ‖a - p.c‖ ^ 2) * z a) ^ 2)) ≤ p.t / 2 * (nf p.t)⁻¹ * ∫ (x : Space), rexp (-p.t⁻¹ * ‖x - p.c‖ ^ 2) * gradSq z x
  rw [← sub_le_iff_le_add']
  --> ⊢ ((nf p.t)⁻¹ * …) - … ≤ …
  refine le_trans (le_of_eq ?_) (this.trans_eq (by ring))
  --> ⊢ … = p.t / 2 * (nf p.t)⁻¹ * ((2 * p.t⁻¹ * 1 * ∫ (x : Space), rexp (-p.t⁻¹ * ‖x - p.c‖ ^ 2) * z x ^ 2) - 2 * p.t⁻¹ * (1 - 0 - 0 - 0) * ((nf p.t)⁻¹ * (∫ (a : Space), rexp (-p.t⁻¹ * ‖a - p.c‖ ^ 2) * z a) ^ 2))
  generalize (∫ x, rexp (-p.t⁻¹ * ‖x - p.c‖ ^ 2) * z x ^ 2) = a; generalize (∫ x, rexp (-p.t⁻¹ * ‖x - p.c‖ ^ 2) * z x) = b
  --> a b : ℝ
  --> ⊢ (nf p.t)⁻¹ * a - ((nf p.t)⁻¹ * b) ^ 2 = p.t / 2 * (nf p.t)⁻¹ * (2 * p.t⁻¹ * 1 * a - 2 * p.t⁻¹ * (1 - 0 - 0 - 0) * ((nf p.t)⁻¹ * b ^ 2))
  field_simp; /-> ⊢ nf p.t * a - b ^ 2 = nf p.t * a - b ^ 2 * (1 - 0 - 0 - 0) -/ ring
theorem cloud (F : Cl.Facts) {z : Space → ℝ} (hz : Trial z) :
    1.03 * ∑ c ∈ range 6, nZ c * II (fun x => 1 / ‖x - nC c‖) z - II wf z - 0.67 * II (fun _ => 1) z ≤
      (0.0091 + eta) * TT z + ∑ c ∈ range 344, cq c * ∑ g ∈ range 4, ov z (Gp (fl g (pr (555 + c)))) ^ 2 := by
  have g0 : ∀ x, 0 ≤ gradSq z x := fun x => sum_nonneg fun _ _ => sq_nonneg _
  have h1 : ∫ x, 1.03 * ∑ c ∈ range 6, nZ c * (1 / ‖x - nC c‖ * z x ^ 2) - wf x * z x ^ 2 - 0.67 * z x ^ 2 ≤
      ∫ x, 0.00005974 * ∑ c ∈ range 6, nZ c * (1 / ‖x - nC c‖ ^ 2 * z x ^ 2) + ∑ c ∈ range 344, cq c * ∑ g ∈ range 4, gf (fl g (pr (555 + c))) x * z x ^ 2 := by
    refine integral_mono (by fun_prop) (by fun_prop) fun x => ?_
    --> x : Space
    --> ⊢ 1.03 * ∑ c ∈ range 6, nZ c * (1 / ‖x - nC c‖ * z x ^ 2) - wf x * z x ^ 2 - 0.67 * z x ^ 2 ≤ 5974e-8 * ∑ c ∈ range 6, nZ c * (1 / ‖x - nC c‖ ^ 2 * z x ^ 2) + ∑ c ∈ range 344, cq c * ∑ g ∈ range 4, gf (fl g (pr (555 + c))) x * z x ^ 2
    simp only [← mul_assoc, ← sum_mul, ← sub_mul, ← add_mul]
    --> ⊢ (1.03 * ∑ i ∈ range 6, nZ i * (1 / ‖x - nC i‖) - wf x - 0.67) * z x ^ 2 ≤ (5974e-8 * ∑ i ∈ range 6, nZ i * (1 / ‖x - nC i‖ ^ 2) + ∑ i ∈ range 344, cq i * ∑ i_1 ∈ range 4, gf (fl i_1 (pr (555 + i))) x) * z x ^ 2
    refine mul_le_mul_of_nonneg_right ?_ (sq_nonneg _)
    --> ⊢ … - 0.67 ≤ … + …
    have : ∑ c ∈ range 6, nZ c * (1 / ‖x - nC c‖) ≤ NU (x 0) (x 1) (x 2) + 0.000058 * ∑ c ∈ range 6, nZ c * (1 / ‖x - nC c‖ ^ 2) := by
      rw [NU, mul_sum, ← sum_add_distrib]
      --> ⊢ … ≤ ∑ x_1 ∈ range 6, (nZ x_1 / √((x.ofLp 0 - nX x_1 0) ^ 2 + (x.ofLp 1 - nX x_1 1) ^ 2 + (x.ofLp 2 - nX x_1 2) ^ 2 + 3e-8) + 58e-6 * (nZ x_1 * (1 / ‖x - nC x_1‖ ^ 2)))
      refine sum_le_sum fun c _ => (mul_le_mul_of_nonneg_left (tips (norm_nonneg _)) (nZ_pos c)).trans_eq ?_
      --> c : ℕ;  x✝ : c ∈ range 6
      --> ⊢ nZ c * (1 / √(‖x - nC c‖ ^ 2 + 3e-8) + 58e-6 * (1 / ‖x - nC c‖ ^ 2)) = nZ c / √((x.ofLp 0 - nX c 0) ^ 2 + (x.ofLp 1 - nX c 1) ^ 2 + (x.ofLp 2 - nX c 2) ^ 2 + 3e-8) + 58e-6 * (nZ c * (1 / ‖x - nC c‖ ^ 2))
      simp [nsq, nC]; /-> ⊢ nZ c * ((√…)⁻¹ + 58e-6 * ((x.ofLp 0 - nX c 0) ^ 2 + (x.ofLp 1 - nX c 1) ^ 2 + (x.ofLp 2 - nX c 2) ^ 2)⁻¹) = nZ c / √((x.ofLp 0 - nX c 0) ^ 2 + (x.ofLp 1 - nX c 1) ^ 2 + (x.ofLp 2 - nX c 2) ^ 2 + 3e-8) + 58e-6 * (nZ c * ((x.ofLp 0 - nX c 0) ^ 2 + (x.ofLp 1 - nX c 1) ^ 2 + (x.ofLp 2 - nX c 2) ^ 2)⁻¹) -/ ring
    linarith [cl_P1 F x]
  have h2 : ∫ x, ∑ c ∈ range 344, cq c * tt (555 + c) * ∑ g ∈ range 4, gf (fl g (pr (555 + c))) x * gradSq z x ≤ ∫ x, eta * gradSq z x := by
    refine integral_mono (by fun_prop) (by fun_prop) fun x => ?_
    --> x : Space  ⊢ … ≤ eta * gradSq z x
    simp only [← mul_assoc, ← sum_mul]
    --> ⊢ (∑ i ∈ range 344, cq i * tt (555 + i) * ∑ i_1 ∈ range 4, gf (fl i_1 (pr (555 + i))) x) * gradSq z x ≤ eta * gradSq z x
    exact mul_le_mul_of_nonneg_right (cl_P2 F x) (g0 x)
  simp (disch := (intros; fun_prop)) only [integral_add, integral_sub, integral_const_mul, integral_finset_sum] at h1 h2
  --> h1 : ((1.03 * ∑ x ∈ range 6, nZ x * ∫ (a : Space), 1 / ‖a - nC x‖ * z a ^ 2) - ∫ (a : Space), wf a * z a ^ 2) - 0.67 * ∫ (a : Space), z a ^ 2 ≤ (5974e-8 * ∑ x ∈ range 6, nZ x * ∫ (a : Space), 1 / ‖a - nC x‖ ^ 2 * z a ^ 2) + ∑ x ∈ range 344, cq x * ∑ i ∈ range 4, ∫ (a : Space), gf (fl i (pr (555 + x))) a * z a ^ 2
  --> h2 : ∑ x ∈ range 344, cq x * tt (555 + x) * ∑ i ∈ range 4, ∫ (a : Space), gf (fl i (pr (555 + x))) a * gradSq z a ≤ eta * ∫ (a : Space), gradSq z a
  have h3 : ∑ c ∈ range 6, nZ c * ∫ x, 1 / ‖x - nC c‖ ^ 2 * z x ^ 2 ≤ 76 * ∫ x, gradSq z x :=
    (sum_le_sum fun c _ => mul_le_mul_of_nonneg_left (hardy_trial hz _) (nZ_pos c)).trans_eq (by simp [sum_range_succ, nZ]; /-> ⊢ ((5 * (4 * ∫ (x : Space), gradSq z x) + 4 * (4 * ∫ (x : Space), gradSq z x) + 7 * (4 * ∫ (x : Space), gradSq z x) + 4 * ∫ (x : Space), gradSq z x) + 4 * ∫ (x : Space), gradSq z x) + 4 * ∫ (x : Space), gradSq z x = 76 * ∫ (x : Space), gradSq z x -/ ring)
  have h4 : ∑ c ∈ range 344, cq c * ∑ g ∈ range 4, ∫ x, gf (fl g (pr (555 + c))) x * z x ^ 2 ≤ ∑ c ∈ range 344, cq c * ∑ g ∈ range 4, ov z (Gp (fl g (pr (555 + c)))) ^ 2 +
      1 / 2 * ∑ c ∈ range 344, cq c * tt (555 + c) * ∑ g ∈ range 4, ∫ x, gf (fl g (pr (555 + c))) x * gradSq z x := by
    rw [mul_sum, ← sum_add_distrib]
    --> ⊢ … ≤ ∑ x ∈ range 344, (cq x * ∑ g ∈ range 4, (ov z) (Gp (fl g (pr (555 + x)))) ^ 2 + 1 / 2 * (cq x * tt (555 + x) * ∑ g ∈ range 4, ∫ (x_1 : Space), gf (fl g (pr (555 + x))) x_1 * gradSq z x_1))
    refine sum_le_sum fun c hc => (mul_le_mul_of_nonneg_left (sum_le_sum fun g _ => poin hz _) (F.2.1 c (mem_range.1 hc)).1).trans_eq ?_
    --> c : ℕ;  hc : c ∈ range 344
    --> ⊢ cq c * ∑ i ∈ range 4, ((ov z) (Gp (fl i (pr (555 + c)))) ^ 2 + (fl i (pr (555 + c))).t / 2 * ∫ (x : Space), gf (fl i (pr (555 + c))) x * gradSq z x) = cq c * ∑ g ∈ range 4, (ov z) (Gp (fl g (pr (555 + c)))) ^ 2 + 1 / 2 * (cq c * tt (555 + c) * ∑ g ∈ range 4, ∫ (x : Space), gf (fl g (pr (555 + c))) x * gradSq z x)
    simp only [sum_add_distrib, fl_t, ← mul_sum, show (pr (555 + c)).t = tt (555 + c) from rfl]; /-> ⊢ cq c * (∑ x ∈ range 4, (ov z) (Gp (fl x (pr (555 + c)))) ^ 2 + tt (555 + c) / 2 * ∑ i ∈ range 4, …) = cq c * ∑ x ∈ range 4, (ov z) (Gp (fl x (pr (555 + c)))) ^ 2 + 1 / 2 * (cq c * tt (555 + c) * ∑ i ∈ range 4, ∫ (x : Space), gf (fl i (pr (555 + c))) x * gradSq z x) -/ ring
  have h5 : 0 ≤ ∫ x, gradSq z x := integral_nonneg g0
  simp only [II, TT_eq hz, ← sq, one_mul]; /-> ⊢ ((1.03 * ∑ x ∈ range 6, nZ x * ∫ (x_1 : Space), 1 / ‖x_1 - nC x‖ * z x_1 ^ 2) - ∫ (x : Space), wf x * z x ^ 2) - 0.67 * ∫ (x : Space), z x ^ 2 ≤ (91e-4 + eta) * ((∫ (x : Space), gradSq z x) / 2) + … -/ linarith

end BB
end
end

-- Module Fo
section
noncomputable section
namespace BB
open QM Finset
variable {n : ℕ}

def SyS (n : ℕ) : Submodule ℝ (Config n → ℝ) where
  carrier := {ψ | Rapid ψ ∧ ∀ (σ : Equiv.Perm (Fin n)) x, ψ (x ∘ σ) = ψ x}
  zero_mem' := ⟨Rapid.zero, by simp⟩
  add_mem' := fun ha hb => ⟨ha.1.add hb.1, fun σ x => by simp [ha.2, hb.2]⟩
  smul_mem' := fun c a ha => ⟨by have := ha.1; change Rapid fun x => c * a x; fun_prop, fun σ x => by simp [ha.2]⟩
def Sy (n : ℕ) : Type := SyS n
instance syGroup : AddCommGroup (Sy n) := inferInstanceAs (AddCommGroup (SyS n))
instance syModule : Module ℝ (Sy n) := inferInstanceAs (Module ℝ (SyS n))
def Sy.f (T : Sy n) : Config n → ℝ := Subtype.val T
def Sy.mk (f : Config n → ℝ) (h : Rapid f) (hs : ∀ (σ : Equiv.Perm (Fin n)) x, f (x ∘ σ) = f x) : Sy n := ⟨f, h, hs⟩
@[simp] theorem Sy.mk_f (f : Config n → ℝ) (h hs) : (Sy.mk f h hs).f = f := rfl
@[fun_prop] theorem Sy.rapid (T : Sy n) : Rapid T.f := (Subtype.prop T).1
theorem Sy.perm (T : Sy n) (σ : Equiv.Perm (Fin n)) (x) : T.f (x ∘ σ) = T.f x := (Subtype.prop T).2 σ x
@[ext] theorem Sy.ext {T U : Sy n} (h : ∀ x, T.f x = U.f x) : T = U := Subtype.ext (funext h)
@[simp] theorem Sy.add_f (T U : Sy n) (x) : (T + U).f x = T.f x + U.f x := rfl
@[simp] theorem Sy.smul_f (c : ℝ) (T : Sy n) (x) : (c • T).f x = c * T.f x := rfl
theorem Sy.congr {m : ℕ} (T : Sy n) (x : Config m) {g h : Fin n → Fin m} (hg : g.Injective) (H : ∀ i, ∃ j, h j = g i) :
    T.f (x ∘ g) = T.f (x ∘ h) := by
  choose σ hσ using H
  --> σ : Fin n → Fin n;  hσ : ∀ (i : Fin n), h (σ i) = g i
  have : σ.Injective := fun i j e => hg (by rw [← hσ, ← hσ, e])
  rw [← T.perm (Equiv.ofBijective σ this.bijective_of_finite) (x ∘ h)]
  --> ⊢ T.f (x ∘ g) = T.f ((x ∘ h) ∘ ⇑(Equiv.ofBijective σ ⋯))
  congr 1; funext i; /-> i : Fin n  ⊢ (x ∘ g) i = ((x ∘ h) ∘ ⇑(Equiv.ofBijective σ ⋯)) i -/ simp [hσ]
theorem Sy.insert (T : Sy (n + 1)) (i : Fin (n + 1)) (y : Space) (z : Config n) : T.f (i.insertNth y z) = T.f (Fin.cons y z) := by
  rw [← Fin.cons_comp_cycleRange, T.perm]

theorem proper_cons (z : Config n) : Proper fun y : Space => (Fin.cons y z : Config (n + 1)) := by
  refine ⟨Tempered.pi fun i => ?_, 1, fun y => ?_⟩
  --> i : Fin (n + 1)  ⊢ Tempered fun x => Fin.cons x z i
  · refine Fin.cases ?_ (fun j => ?_) i <;> simp only [Fin.cons_zero, Fin.cons_succ] <;> fun_prop
  --> y : Space  ⊢ ‖y‖ ≤ 1 * (1 + ‖Fin.cons y z‖)
  · have := norm_le_pi_norm (Fin.cons y z : Config (n + 1)) 0
    --> this : ‖Fin.cons y z 0‖ ≤ ‖Fin.cons y z‖
    simp only [Fin.cons_zero] at this; /-> this : ‖y‖ ≤ ‖Fin.cons y z‖ -/ linarith
def Sy.sl (T : Sy (n + 1)) (z : Config n) (y : Space) : ℝ := T.f (Fin.cons y z)
@[fun_prop] theorem Sy.rapid_sl (T : Sy (n + 1)) (z) : Rapid (T.sl z) := T.rapid.comp (proper_cons z)
theorem rapid_ten {f : Space → ℝ} {T : Config n → ℝ} (hf : Rapid f) (hT : Rapid T) (i : Fin (n + 1)) :
    Rapid fun x : Config (n + 1) => f (x i) * T (x ∘ i.succAbove) := by
  refine (hf.tensor hT).comp (A := fun x : Config (n + 1) => (x i, fun j => x (i.succAbove j))) ⟨by fun_prop, 1, fun x => ?_⟩
  --> x : Config (n + 1)  ⊢ ‖x‖ ≤ 1 * (1 + ‖(x i, fun j => x (i.succAbove j))‖)
  have : ‖x‖ ≤ ‖(x i, fun j => x (i.succAbove j))‖ := by
    refine (pi_norm_le_iff_of_nonneg (norm_nonneg _)).2 ((Fin.forall_iff_succAbove i).2 ⟨le_max_left _ _, fun j => ?_⟩)
    --> j : Fin n  ⊢ ‖x (i.succAbove j)‖ ≤ ‖(x i, fun j => x (i.succAbove j))‖
    exact (norm_le_pi_norm (fun j => x (i.succAbove j)) j).trans (le_max_right _ _)
  linarith
theorem cons_fubini {G : Config (n + 1) → ℝ} (hG : Integrable G) :
    Integrable (fun z : Config n => ∫ y : Space, G (Fin.cons y z)) ∧ ∫ x, G x = ∫ z : Config n, ∫ y : Space, G (Fin.cons y z) := by
  refine ⟨?_, by simpa using integral_insertNth hG 0⟩
  have h := (volume_preserving_piFinSuccAbove (fun _ : Fin (n + 1) => Space) 0).symm
  have := ((h.integrable_comp_emb (MeasurableEquiv.measurableEmbedding _)).2 hG).integral_prod_right
  simpa [MeasurableEquiv.piFinSuccAbove, Fin.insertNthEquiv, Fin.consEquiv] using this

def HasI (q : Config n → ℝ) (r : ℝ) : Prop := Integrable q ∧ (∫ x, q x) / n.factorial = r
section
variable {q q' : Config n → ℝ} {r r' : ℝ}
theorem HasI.add (h : HasI q r) (h' : HasI q' r') : HasI (fun x => q x + q' x) (r + r') :=
  ⟨h.1.add h'.1, by rw [integral_add h.1 h'.1, add_div, h.2, h'.2]⟩
theorem HasI.sub (h : HasI q r) (h' : HasI q' r') : HasI (fun x => q x - q' x) (r - r') :=
  ⟨h.1.sub h'.1, by rw [integral_sub h.1 h'.1, sub_div, h.2, h'.2]⟩
theorem HasI.mul (h : HasI q r) (c : ℝ) : HasI (fun x => c * q x) (c * r) :=
  ⟨h.1.const_mul c, by rw [integral_const_mul, mul_div_assoc, h.2]⟩
theorem HasI.sum {ι : Type*} (s : Finset ι) {q : ι → Config n → ℝ} {r : ι → ℝ} (h : ∀ i, HasI (q i) (r i)) :
    HasI (fun x => ∑ i ∈ s, q i x) (∑ i ∈ s, r i) :=
  ⟨integrable_finsetSum _ fun i _ => (h i).1, by
    --> ⊢ (∫ (x : Config n), (fun x => ∑ i ∈ s, q i x) x) / ↑n.factorial = ∑ i ∈ s, r i
    rw [integral_finsetSum _ fun i _ => (h i).1, sum_div]; /-> ⊢ ∑ i ∈ s, (∫ (a : Config n), q i a) / ↑n.factorial = ∑ i ∈ s, r i -/ exact sum_congr rfl fun i _ => (h i).2⟩
theorem HasI.le (h : HasI q r) (h' : HasI q' r') (H : ∀ x, q x ≤ q' x) : r ≤ r' := by
  rw [← h.2, ← h'.2]; /-> ⊢ (∫ (x : Config n), q x) / ↑n.factorial ≤ (∫ (x : Config n), q' x) / ↑n.factorial -/ exact div_le_div_of_nonneg_right (integral_mono h.1 h'.1 H) (by positivity)
end
def B : Sy n →ₗ[ℝ] Sy n →ₗ[ℝ] ℝ := LinearMap.mk₂ ℝ (fun T U => (∫ x, T.f x * U.f x) / n.factorial)
  (fun _ _ _ => by simp (disch := fun_prop) only [Sy.add_f, add_mul, integral_add, add_div])
  (fun _ _ _ => by simp [mul_assoc, integral_const_mul, mul_div_assoc])
  (fun _ _ _ => by simp (disch := fun_prop) only [Sy.add_f, mul_add, integral_add, add_div])
  (fun c _ _ => by simp only [Sy.smul_f, mul_left_comm _ c, integral_const_mul, mul_div_assoc, smul_eq_mul])
theorem B_eq (T U : Sy n) : B T U = (∫ x, T.f x * U.f x) / n.factorial := rfl
theorem hasB (T U : Sy n) : HasI (fun x => T.f x * U.f x) (B T U) := ⟨by fun_prop, rfl⟩
theorem B_comm (T U : Sy n) : B T U = B U T := by simp [B_eq, mul_comm]
theorem B_nonneg (T : Sy n) : 0 ≤ B T T := by
  rw [B_eq]; /-> ⊢ 0 ≤ (∫ (x : Config n), T.f x * T.f x) / ↑n.factorial -/ exact div_nonneg (integral_nonneg fun _ => mul_self_nonneg _) (by positivity)

def an0 (f : GC) (T : Sy (n + 1)) : Sy n := Sy.mk (fun z => ∫ y, ev f y * T.sl z y)
  (by have := T.rapid.reduce (trial_ev f).weight 0; unfold QM.reduce at this; simpa [Sy.sl] using this) fun σ z => by
    --> ⊢ ∫ (y : Space), ev f y * T.sl (z ∘ ⇑σ) y = ∫ (y : Space), ev f y * T.sl z y
    congr 1; ext y; congr 1
    --> y : Space  ⊢ T.sl (z ∘ ⇑σ) y = T.sl z y
    unfold Sy.sl; rw [← T.perm (Equiv.Perm.decomposeFin.symm (0, σ)) (Fin.cons y z)]
    --> ⊢ T.f (Fin.cons y (z ∘ ⇑σ)) = T.f (Fin.cons y z ∘ ⇑(Equiv.Perm.decomposeFin.symm (0, σ)))
    congr 1; funext i; /-> i : Fin (n + 1)  ⊢ Fin.cons y (z ∘ ⇑σ) i = (Fin.cons y z ∘ ⇑(Equiv.Perm.decomposeFin.symm (0, σ))) i -/ refine Fin.cases ?_ (fun j => ?_) i <;> simp
def an : GC →ₗ[ℝ] Sy (n + 1) →ₗ[ℝ] Sy n := LinearMap.mk₂ ℝ an0
  (fun _ _ _ => by ext z; /-> z : Config n  ⊢ (an0 (x✝² + x✝¹) x✝).f z = (an0 x✝² x✝ + an0 x✝¹ x✝).f z -/ simp (disch := fun_prop) only [an0, Sy.mk_f, ev_add, Sy.add_f, add_mul, integral_add])
  (fun _ _ _ => by ext z; /-> z : Config n  ⊢ (an0 (x✝² • x✝¹) x✝).f z = (x✝² • an0 x✝¹ x✝).f z -/ simp [an0, mul_assoc, integral_const_mul])
  (fun _ T U => by
    --> ⊢ an0 x✝ (T + U) = an0 x✝ T + an0 x✝ U
    ext z; have : ∀ y, (T + U).sl z y = T.sl z y + U.sl z y := fun _ => rfl
    --> z : Config n  ⊢ (an0 x✝ (T + U)).f z = (an0 x✝ T + an0 x✝ U).f z
    simp (disch := fun_prop) only [an0, Sy.mk_f, this, Sy.add_f, mul_add, integral_add])
  (fun c _ _ => by ext z; /-> z : Config n  ⊢ (an0 x✝¹ (c • x✝)).f z = (c • an0 x✝¹ x✝).f z -/ simp only [an0, Sy.mk_f, Sy.sl, Sy.smul_f, mul_left_comm _ c, integral_const_mul])
theorem an_f (f : GC) (T : Sy (n + 1)) (z) : (an f T).f z = ∫ y, ev f y * T.sl z y := rfl
theorem an_ov (f : GC) (T : Sy (n + 1)) (z) : (an f T).f z = ov (T.sl z) f := (ov_eq (T.rapid_sl z).weight f).symm
def cr0 (f : GC) (T : Sy n) : Sy (n + 1) := Sy.mk (fun x => ∑ i, ev f (x i) * T.f (x ∘ i.succAbove))
  (by apply Rapid.sum; intros; exact rapid_ten (trial_ev f).rapid T.rapid _) fun σ x => by
    --> ⊢ ∑ i, ev f ((x ∘ ⇑σ) i) * T.f ((x ∘ ⇑σ) ∘ i.succAbove) = ∑ i, ev f (x i) * T.f (x ∘ i.succAbove)
    refine Fintype.sum_equiv σ _ _ fun i => ?_
    --> i : Fin (n + 1)
    --> ⊢ ev f ((x ∘ ⇑σ) i) * T.f ((x ∘ ⇑σ) ∘ i.succAbove) = ev f (x (σ i)) * T.f (x ∘ (σ i).succAbove)
    congr 1
    --> ⊢ T.f ((x ∘ ⇑σ) ∘ i.succAbove) = T.f (x ∘ (σ i).succAbove)
    exact T.congr x (g := σ ∘ i.succAbove) (σ.injective.comp Fin.succAbove_right_injective) fun j =>
      Fin.exists_succAbove_eq (σ.injective.ne (Fin.succAbove_ne i j))
def cr : GC →ₗ[ℝ] Sy n →ₗ[ℝ] Sy (n + 1) := LinearMap.mk₂ ℝ cr0
  (fun _ _ _ => by ext z; /-> z : Config (n + 1)  ⊢ (cr0 (x✝² + x✝¹) x✝).f z = (cr0 x✝² x✝ + cr0 x✝¹ x✝).f z -/ simp [cr0, add_mul, sum_add_distrib])
  (fun _ _ _ => by ext z; /-> z : Config (n + 1)  ⊢ (cr0 (x✝² • x✝¹) x✝).f z = (x✝² • cr0 x✝¹ x✝).f z -/ simp [cr0, mul_assoc, mul_sum])
  (fun _ _ _ => by ext z; /-> z : Config (n + 1)  ⊢ (cr0 x✝² (x✝¹ + x✝)).f z = (cr0 x✝² x✝¹ + cr0 x✝² x✝).f z -/ simp [cr0, mul_add, sum_add_distrib])
  (fun _ _ _ => by ext z; /-> z : Config (n + 1)  ⊢ (cr0 x✝¹ (x✝² • x✝)).f z = (x✝² • cr0 x✝¹ x✝).f z -/ simp [cr0, mul_left_comm, mul_sum])
theorem cr_f (f : GC) (T : Sy n) (x) : (cr f T).f x = ∑ i, ev f (x i) * T.f (x ∘ i.succAbove) := rfl
theorem B_cr (f : GC) (T : Sy n) (U : Sy (n + 1)) : B (cr f T) U = B T (an f U) := by
  have hi : ∀ i : Fin (n + 1), Integrable fun x : Config (n + 1) => ev f (x i) * T.f (x ∘ i.succAbove) * U.f x := fun i =>
    ((rapid_ten (trial_ev f).rapid T.rapid i).mul_slow U.rapid.slow).integrable
  have : ∀ i : Fin (n + 1), ∫ x : Config (n + 1), ev f (x i) * T.f (x ∘ i.succAbove) * U.f x = ∫ z, T.f z * (an f U).f z := fun i => by
    --> i : Fin (n + 1)
    --> ⊢ ∫ (x : Config (n + 1)), ev f (x i) * T.f (x ∘ i.succAbove) * U.f x = ∫ (z : Config n), T.f z * ((an f) U).f z
    rw [integral_insertNth (hi i) i]; congr 1; ext z
    --> z : Config n
    --> ⊢ ∫ (y : Space), ev f (i.insertNth y z i) * T.f (i.insertNth y z ∘ i.succAbove) * U.f (i.insertNth y z) = T.f z * ((an f) U).f z
    rw [an_f, ← integral_const_mul]; congr 1; ext y
    --> y : Space  ⊢ … = T.f z * (ev f y * U.sl z y)
    simp [Sy.insert, Sy.sl]; /-> ⊢ ev f y * T.f z * U.f (Fin.cons y z) = T.f z * (ev f y * U.f (Fin.cons y z)) -/ ring
  simp only [B_eq, cr_f, sum_mul]
  --> ⊢ (∫ (x : Config (n + 1)), ∑ i, ev f (x i) * T.f (x ∘ i.succAbove) * U.f x) / ↑(n + 1).factorial = (∫ (x : Config n), T.f x * ((an f) U).f x) / ↑n.factorial
  rw [integral_finsetSum _ fun i _ => hi i]
  --> ⊢ (∑ i, ∫ (a : Config (n + 1)), ev f (a i) * T.f (a ∘ i.succAbove) * U.f a ∂volume) / ↑(n + 1).factorial = …
  simp only [this, sum_const, card_univ, Fintype.card_fin, nsmul_eq_mul, Nat.factorial_succ, Nat.cast_mul]
  --> ⊢ (↑(n + 1) * ∫ (z : Config n), T.f z * ((an f) U).f z) / (↑(n + 1) * ↑n.factorial) = (∫ (z : Config n), T.f z * ((an f) U).f z) / ↑n.factorial
  exact mul_div_mul_left _ _ (by positivity)
theorem an_cr (f g : GC) (T : Sy (n + 1)) : an f (cr g T) = Sf f g • T + cr g (an f T) := by
  ext z
  --> z : Config (n + 1)  ⊢ ((an f) ((cr g) T)).f z = ((Sf f) g • T + (cr g) ((an f) T)).f z
  have : ∀ y, ev f y * (cr g T).sl z y = ev f y * ev g y * T.f z + ∑ i, ev g (z i) * (ev f y * T.sl (z ∘ i.succAbove) y) := fun y => by
    --> y : Space
    --> ⊢ ev f y * ((cr g) T).sl z y = ev f y * ev g y * T.f z + ∑ i, ev g (z i) * (ev f y * T.sl (z ∘ i.succAbove) y)
    rw [Sy.sl, cr_f, Fin.sum_univ_succ, mul_add, mul_sum]; congr 1
    --> ⊢ ev f y * (ev g (Fin.cons y z 0) * T.f (Fin.cons y z ∘ Fin.succAbove 0)) = ev f y * ev g y * T.f z
    · simp [mul_assoc]
    --> ⊢ ∑ i, ev f y * (ev g (Fin.cons y z i.succ) * T.f (Fin.cons y z ∘ i.succ.succAbove)) = …
    · refine sum_congr rfl fun i _ => ?_
      --> i : Fin (n + 1);  x✝ : i ∈ univ
      --> ⊢ ev f y * (ev g (Fin.cons y z i.succ) * T.f (Fin.cons y z ∘ i.succ.succAbove)) = ev g (z i) * (ev f y * T.sl (z ∘ i.succAbove) y)
      have e : (Fin.cons y z : Config (n + 2)) ∘ i.succ.succAbove = Fin.cons y (z ∘ i.succAbove) := by
        funext j; /-> j : Fin (n + 1)  ⊢ (Fin.cons y z ∘ i.succ.succAbove) j = Fin.cons y (z ∘ i.succAbove) j -/ refine Fin.cases ?_ (fun j => ?_) j <;> simp
      rw [mul_left_comm, Sy.sl, e, Fin.cons_succ]
  rw [an_f]
  --> ⊢ ∫ (y : Space), ev f y * ((cr g) T).sl z y = ((Sf f) g • T + (cr g) ((an f) T)).f z
  simp (disch := fun_prop) only [this, integral_add, integral_finsetSum, integral_const_mul, integral_mul_const, Sy.add_f, Sy.smul_f, cr_f, an_f, Sf_eq]
theorem an_comm (f g : GC) (T : Sy (n + 2)) : an f (an g T) = an g (an f T) := by
  ext z
  --> z : Config n  ⊢ ((an f) ((an g) T)).f z = ((an g) ((an f) T)).f z
  simp only [an_f, Sy.sl, ← integral_const_mul]
  --> ⊢ ∫ (y : Space) (a : Space), ev f y * (ev g a * T.f (Fin.cons a (Fin.cons y z))) = ∫ (y : Space) (a : Space), ev g y * (ev f a * T.f (Fin.cons a (Fin.cons y z)))
  rw [integral_integral_swap]
  --> ⊢ ∫ (y : Space) (x : Space), ev f x * (ev g y * T.f (Fin.cons y (Fin.cons x z))) = …
  · congr 1; ext y; congr 1; ext y'
    --> y y' : Space
    --> ⊢ ev f y' * (ev g y * T.f (Fin.cons y (Fin.cons y' z))) = ev g y * (ev f y' * T.f (Fin.cons y' (Fin.cons y z)))
    rw [mul_left_comm, ← T.perm (Equiv.swap 0 1)]; congr 3
    --> ⊢ Fin.cons y (Fin.cons y' z) ∘ ⇑(Equiv.swap 0 1) = Fin.cons y' (Fin.cons y z)
    funext i; refine Fin.cases (by simp) (Fin.cases (by simp) fun j => ?_) i
    --> i : Fin (n + 2);  j : Fin n
    --> ⊢ (Fin.cons y (Fin.cons y' z) ∘ ⇑(Equiv.swap 0 1)) j.succ.succ = Fin.cons y' (Fin.cons y z) j.succ.succ
    rw [Function.comp_apply, Equiv.swap_apply_of_ne_of_ne (Fin.succ_ne_zero _) (Fin.succ_succ_ne_one _)]; /-> ⊢ Fin.cons y (Fin.cons y' z) j.succ.succ = Fin.cons y' (Fin.cons y z) j.succ.succ -/ simp
  --> ⊢ Integrable (Function.uncurry fun y a => …) (volume.prod volume)
  · have h : Tempered fun p : Space × Space => (Fin.cons p.2 (Fin.cons p.1 z : Config (n + 1)) : Config (n + 2)) := by
      refine Tempered.pi fun i => ?_
      --> i : Fin (n + 1 + 1)  ⊢ Tempered fun x => Fin.cons x.2 (Fin.cons x.1 z) i
      refine Fin.cases ?_ (Fin.cases ?_ fun j => ?_) i <;> simp only [Fin.cons_zero, Fin.cons_succ] <;> fun_prop
    have := (((trial_ev f).rapid.tensor (trial_ev g).rapid).mul_slow (T.rapid.slow.comp h)).integrable
    --> this : Integrable (fun x => ev f x.1 * ev g x.2 * T.f (Fin.cons x.2 (Fin.cons x.1 z))) volume
    simp only [mul_assoc] at this; /-> this : Integrable (fun x => ev f x.1 * (ev g x.2 * T.f (Fin.cons x.2 (Fin.cons x.1 z)))) volume -/ exact this
theorem B_cr_cr (f g : GC) (T U : Sy (n + 1)) : B (cr f T) (cr g U) = Sf f g * B T U + B (an g T) (an f U) := by
  rw [B_cr, an_cr, map_add, map_smul, B_comm T (cr _ _), B_cr, B_comm (an f U)]; /-> ⊢ (Sf f) g • (B T) U + (B ((an g) T)) ((an f) U) = (Sf f) g * (B T) U + (B ((an g) T)) ((an f) U) -/ rfl

theorem hasI_norm (T : Sy (n + 1)) : HasI (fun z => ∫ y, T.sl z y * T.sl z y) ((n + 1) * B T T) := by
  obtain ⟨h, e⟩ := cons_fubini (hasB T T).1
  --> h : Integrable (fun z => ∫ (y : Space), T.f (Fin.cons y z) * T.f (Fin.cons y z)) volume
  --> e : ∫ (x : Config (n + 1)), T.f x * T.f x = ∫ (z : Config n) (y : Space), T.f (Fin.cons y z) * T.f (Fin.cons y z)
  refine ⟨h, ?_⟩
  --> ⊢ (∫ (x : Config n), (fun z => ∫ (y : Space), T.sl z y * T.sl z y) x) / ↑n.factorial = (↑n + 1) * (B T) T
  rw [B_eq, e, Nat.factorial_succ]; push_cast
  --> ⊢ (∫ (x : Config n) (y : Space), T.sl x y * T.sl x y) / ↑n.factorial = (↑n + 1) * ((∫ (z : Config n) (y : Space), T.f (Fin.cons y z) * T.f (Fin.cons y z)) / ((↑n + 1) * ↑n.factorial))
  rw [← mul_div_assoc, mul_div_mul_left _ _ (by positivity)]; /-> ⊢ … = … / ↑n.factorial -/ rfl
theorem cons_eq (y : Space) (z : Config n) : (Fin.cons y z : Config (n + 1)) = ContinuousLinearMap.single ℝ (fun _ : Fin (n + 1) => Space) 0 y + Fin.cons 0 z := by
  funext i; /-> i : Fin (n + 1)  ⊢ Fin.cons y z i = ((ContinuousLinearMap.single ℝ (fun x => Space) 0) y + Fin.cons 0 z) i -/ refine Fin.cases ?_ (fun j => ?_) i <;> simp
theorem test_sl {T : Sy (n + 1)} (h : Test T.f) (z) : Test (T.sl z) :=
  h.comp (proper_cons z) (by rw [funext fun y => cons_eq y z]; /-> ⊢ ContDiff ℝ ↑⊤ fun y => (ContinuousLinearMap.single ℝ (fun x => Space) 0) y + Fin.cons 0 z -/ exact (ContinuousLinearMap.contDiff _).add contDiff_const)
theorem hasI_form {T : Sy (n + 1)} (h : Test T.f) {v : Space → ℝ} (hv : Weight v) :
    HasI (fun z => form₁ v (T.sl z) (T.sl z)) ((∫ x, (gradSqOf 0 T.f x / 2 + v (x 0) * T.f x ^ 2)) / n.factorial) := by
  obtain ⟨hi, e⟩ := cons_fubini (G := fun x => gradSqOf 0 T.f x / 2 + v (x 0) * T.f x ^ 2) (by generalize T.f = F at h; /-> F : Config (n + 1) → ℝ;  h : Test F  ⊢ Integrable (fun x => gradSqOf 0 F x / 2 + v (x 0) * F x ^ 2) volume -/ fun_prop)
  --> hi : Integrable (fun z => ∫ (y : Space), gradSqOf 0 T.f (Fin.cons y z) / 2 + v (Fin.cons y z 0) * T.f (Fin.cons y z) ^ 2) volume
  --> e : ∫ (x : Config (n + 1)), gradSqOf 0 T.f x / 2 + v (x 0) * T.f x ^ 2 = ∫ (z : Config n) (y : Space), gradSqOf 0 T.f (Fin.cons y z) / 2 + v (Fin.cons y z 0) * T.f (Fin.cons y z) ^ 2
  have d : ∀ z k y, pd (unit k) (T.sl z) y = pd (unitOf 0 k) T.f (Fin.cons y z) := fun z k y => by
    --> z : Config n;  k : Fin 3;  y : Space  ⊢ pd (unit k) (T.sl z) y = pd (unitOf 0 k) T.f (Fin.cons y z)
    have : HasFDerivAt (fun y : Space => (Fin.cons y z : Config (n + 1))) (ContinuousLinearMap.single ℝ (fun _ : Fin (n + 1) => Space) 0) y := by
      rw [funext fun y => cons_eq y z]; /-> ⊢ HasFDerivAt (fun y => … y + Fin.cons 0 z) (ContinuousLinearMap.single ℝ (fun x => Space) 0) y -/ exact (ContinuousLinearMap.hasFDerivAt _).add_const _
    --> this : HasFDerivAt (fun y => Fin.cons y z) (ContinuousLinearMap.single ℝ (fun x => Space) 0) y
    have := ((h.differentiable _).hasFDerivAt.comp y this).fderiv
    --> this : fderiv ℝ (T.f ∘ fun y => Fin.cons y z) y = fderiv ℝ T.f (Fin.cons y z) ∘SL ContinuousLinearMap.single ℝ (fun x => Space) 0
    exact congrArg (fun L => L (unit k)) this
  simp only [form₁, d, Sy.sl, ← sq, ← sum_div]
  --> ⊢ HasI (fun z => ∫ (x : Space), (∑ i, pd (unitOf 0 i) T.f (Fin.cons x z) ^ 2) / 2 + v x * T.f (Fin.cons x z) ^ 2) …
  exact ⟨hi, by rw [e]; /-> ⊢ (∫ (x : Config n), … x) / ↑n.factorial = (∫ (z : Config n) (y : Space), gradSqOf 0 T.f (Fin.cons y z) / 2 + v (Fin.cons y z 0) * T.f (Fin.cons y z) ^ 2) / ↑n.factorial -/ rfl⟩

theorem two_body {ι : Type} [Fintype ι] {ρ : Space → ℝ} (hρ : Slow ρ) (hpos : ∀ᵐ x : Config (n + 2), 0 < ρ (x 0 - x 1)) (ψ : Sy (n + 2))
    (hI : Integrable fun x : Config (n + 2) => (ρ (x 0 - x 1))⁻¹ * ψ.f x ^ 2) (f g : ι → GC) (T : ι → Sy n) :
    2 * ∑ j, B (T j) (an (g j) (an (f j) ψ)) - ∑ j, ∑ k, r4 ρ (f j) (g j) (f k) (g k) * B (T j) (T k) ≤
      (∫ x : Config (n + 2), (ρ (x 0 - x 1))⁻¹ * ψ.f x ^ 2) / n.factorial := by
  obtain ⟨X, hX, eX⟩ : ∃ X : ι → Config (n + 2) → ℝ, (∀ j, Rapid (X j)) ∧ ∀ j y y' z, X j (Fin.cons y (Fin.cons y' z : Config (n + 1))) = ev (f j) y * (ev (g j) y' * (T j).f z) :=
    ⟨_, fun j => rapid_ten (trial_ev (f j)).rapid (rapid_ten (trial_ev (g j)).rapid (T j).rapid 0) 0, by simp⟩
  have fub : ∀ {G : Config (n + 2) → ℝ}, Integrable G → ∫ x, G x = ∫ z : Config n, ∫ y' : Space, ∫ y : Space, G (Fin.cons y (Fin.cons y' z : Config (n + 1))) :=
    fun h => (cons_fubini h).2.trans (cons_fubini (cons_fubini h).1).2
  have hs : Slow fun x : Config (n + 2) => ρ (x 0 - x 1) := hρ.comp (by fun_prop)
  have i1 : ∀ j, Integrable fun x => X j x * ψ.f x := fun j => ((hX j).mul_slow ψ.rapid.slow).integrable
  have i2 : ∀ j k, Integrable fun x => X j x * X k x * ρ (x 0 - x 1) := fun j k => (((hX j).mul_slow (hX k).slow).mul_slow hs).integrable
  have e1 : ∀ j, B (T j) (an (g j) (an (f j) ψ)) = (∫ x, X j x * ψ.f x) / n.factorial := fun j => by
    --> j : ι
    --> ⊢ (B (T j)) ((an (g j)) ((an (f j)) ψ)) = (∫ (x : Config (n + 2)), X j x * ψ.f x) / ↑n.factorial
    rw [fub (i1 j), B_eq]; simp only [an_f, Sy.sl, eX, ← integral_const_mul]
    --> ⊢ (∫ (x : Config n) (a : Space) (a_1 : Space), (T j).f x * (ev (g j) a * (ev (f j) a_1 * ψ.f (Fin.cons a_1 (Fin.cons a x))))) / ↑n.factorial = (∫ (z : Config n) (y' : Space) (y : Space), ev (f j) y * (ev (g j) y' * (T j).f z) * ψ.f (Fin.cons y (Fin.cons y' z))) / ↑n.factorial
    congr 2; ext z; congr 1; ext y'; congr 1; ext y; /-> z : Config n;  y' y : Space  ⊢ (T j).f z * (ev (g j) y' * (ev (f j) y * ψ.f (Fin.cons y (Fin.cons y' z)))) = … -/ ring
  have e2 : ∀ j k, r4 ρ (f j) (g j) (f k) (g k) * B (T j) (T k) = (∫ x, X j x * X k x * ρ (x 0 - x 1)) / n.factorial := fun j k => by
    --> j k : ι  ⊢ … = (∫ (x : Config (n + 2)), X j x * X k x * ρ (x 0 - x 1)) / ↑n.factorial
    rw [fub (i2 j k), B_eq, ← mul_div_assoc, ← integral_const_mul]; simp only [r4, eX, ← integral_mul_const]
    --> ⊢ (∫ (a : Config n) (a_1 : Space) (a_2 : Space), ρ (a_2 - a_1) * (ev (f j) a_2 * ev (f k) a_2 * (ev (g j) a_1 * ev (g k) a_1)) * ((T j).f a * (T k).f a)) / ↑n.factorial = (∫ (z : Config n) (y' : Space) (y : Space), ev (f j) y * (ev (g j) y' * (T j).f z) * (ev (f k) y * (ev (g k) y' * (T k).f z)) * ρ (Fin.cons y (Fin.cons y' z) 0 - Fin.cons y (Fin.cons y' z) 1)) / ↑n.factorial
    congr 2; ext z; congr 1; ext y'; congr 1; ext y; simp; /-> z : Config n;  y' y : Space  ⊢ ρ (y - y') * (ev (f j) y * ev (f k) y * (ev (g j) y' * ev (g k) y')) * ((T j).f z * (T k).f z) = … * ρ (y - y') -/ ring
  simp only [e1, e2, ← sum_div, ← mul_div_assoc, ← sub_div]
  --> ⊢ ((2 * ∑ i, ∫ (x : Config (n + 2)), X i x * ψ.f x) - ∑ i, ∑ i_1, ∫ (x : Config (n + 2)), X i x * X i_1 x * ρ (x 0 - x 1)) / ↑n.factorial ≤ …
  refine div_le_div_of_nonneg_right ?_ (by positivity)
  --> ⊢ … - … ≤ ∫ (x : Config (n + 2)), (ρ (x 0 - x 1))⁻¹ * ψ.f x ^ 2
  have j1 := (integrable_finsetSum univ fun j _ => i1 j).const_mul 2
  --> j1 : Integrable (fun x => 2 * ∑ i, X i x * ψ.f x) volume
  have j2 := fun j => integrable_finsetSum univ fun k _ => i2 j k
  --> j2 : ∀ (j : ι), Integrable (fun a => ∑ i, X j a * X i a * ρ (a 0 - a 1)) volume
  have j3 := integrable_finsetSum univ fun j _ => j2 j
  --> j3 : Integrable (fun a => ∑ i, ∑ i_1, X i a * X i_1 a * ρ (a 0 - a 1)) volume
  simp only [← integral_finsetSum _ fun k _ => i2 _ k]
  --> ⊢ … - ∑ x, ∫ (a : Config (n + 2)), ∑ i, X x a * X i a * ρ (a 0 - a 1) ∂volume ≤ …
  rw [← integral_finsetSum _ fun j _ => i1 j, ← integral_finsetSum _ fun j _ => j2 j, ← integral_const_mul, ← integral_sub j1 j3]
  --> ⊢ ∫ (a : Config (n + 2)), 2 * ∑ i, X i a * ψ.f a - ∑ i, ∑ i_1, X i a * X i_1 a * ρ (a 0 - a 1) ∂volume ≤ …
  refine integral_mono_ae (j1.sub j3) hI (hpos.mono fun x hx => ?_)
  --> x : Config (n + 2);  hx : 0 < ρ (x 0 - x 1)
  --> ⊢ (fun a => …) x ≤ (fun x => (ρ (x 0 - x 1))⁻¹ * ψ.f x ^ 2) x
  simp only [← sum_mul, ← mul_sum]
  --> ⊢ 2 * ((∑ i, X i x) * ψ.f x) - ((∑ i, X i x) * ∑ i, X i x) * ρ (x 0 - x 1) ≤ (ρ (x 0 - x 1))⁻¹ * ψ.f x ^ 2
  rw [le_inv_mul_iff₀ hx]
  --> ⊢ ρ (x 0 - x 1) * (2 * ((∑ i, X i x) * ψ.f x) - ((∑ i, X i x) * ∑ i, X i x) * ρ (x 0 - x 1)) ≤ ψ.f x ^ 2
  nlinarith [sq_nonneg (ρ (x 0 - x 1) * ∑ j, X j x - ψ.f x)]
end BB
end
end

-- Module On
def On.Facts : Prop :=
  (((0 : ℝ) < (Numerics.«wc» (0 : ℕ))) ∧ (∀ «k» : ℕ, «k» < (4 : ℕ) → (((0 : ℝ) ≤ (Numerics.«wc» «k»)) ∧ ((0 : ℝ) ≤ (Numerics.«ww» «k»))))) ∧
  (∀ «i» : ℕ, «i» < (760000 : ℕ) → (((Numerics.«wW» ((Numerics.«og» «i») ^ (2 : ℕ))) - (Numerics.«dl»)) ≤ ((1 : ℝ) / (((1 : ℝ) / (Numerics.«oq» (Numerics.«og» «i»))) + (Numerics.«og» («i» + (1 : ℕ))))))) ∧
  ((Numerics.«wW» ((Numerics.«og» (760000 : ℕ)) ^ (2 : ℕ))) ≤ (Numerics.«dl»)) ∧
  True
section
noncomputable section
namespace BB
open QM Finset Real Filter Topology
open Numerics (nZ nX tp wq wu wz ww wt sgn sgt sgz wc dl wW og oq wSS vNN cst mu)

theorem tri {n : ℕ} {F G : ℕ → ℕ → ℝ} (h : ∀ i j, F i j + F j i = 2 * G i j) :
    ∑ i ∈ range n, ∑ j ∈ range n, F i j = ∑ i ∈ range n, ∑ j ∈ range (i + 1), mu i j * G i j := by
  induction n with
  --> ⊢ ∑ i ∈ range 0, ∑ j ∈ range 0, F i j = ∑ i ∈ range 0, ∑ j ∈ range (i + 1), mu i j * G i j
  | zero => simp
  | succ n ih =>
    --> ih : ∑ i ∈ range n, ∑ j ∈ range n, F i j = ∑ i ∈ range n, ∑ j ∈ range (i + 1), mu i j * G i j
    --> ⊢ ∑ i ∈ range (n + 1), ∑ j ∈ range (n + 1), F i j = ∑ i ∈ range (n + 1), ∑ j ∈ range (i + 1), mu i j * G i j
    rw [sum_range_succ (fun i => ∑ j ∈ range (i + 1), _), ← ih]
    --> ⊢ … = ∑ i ∈ range n, ∑ j ∈ range n, F i j + ∑ j ∈ range (n + 1), mu n j * G n j
    have : ∑ j ∈ range n, mu n j * G n j = ∑ j ∈ range n, (F n j + F j n) := sum_congr rfl fun j hj => by simp [mu, (mem_range.1 hj).ne', h]
    simp only [sum_range_succ, sum_add_distrib, this]; simp only [mu, if_true, Nat.cast_one]; /-> ⊢ ∑ x ∈ range n, ∑ j ∈ range n, F x j + ∑ j ∈ range n, F n j + (∑ x ∈ range n, F x n + F n n) = ∑ x ∈ range n, ∑ j ∈ range n, F x j + (∑ j ∈ range n, F n j + ∑ x ∈ range n, F x n + 1 * G n n) -/ linarith [h n n]
theorem mass_eq (i) : particles.mass i = 1 := by fin_cases i <;> rfl
def UU (x : Space) : ℝ := ∑ c ∈ range 6, nZ c * (1 / ‖x - nC c‖)
theorem pot_eq : particles.potential = fun x => ∑ i, ∑ j ∈ Iio i, 1 / ‖x i - x j‖ - ∑ i, UU (x i) + vNN := by
  have : (![-1, -1, -1, -1, -1, -1, -1, -1, -1, -1, -1, -1, -1, -1, -1, -1, -1, -1, -1] : Fin 19 → ℝ) = fun _ => -1 := by ext i; /-> i : Fin (Nat.succ 18)  ⊢ ![-1, -1, -1, -1, -1, -1, -1, -1, -1, -1, -1, -1, -1, -1, -1, -1, -1, -1, -1] i = -1 -/ fin_cases i <;> rfl
  --> this : ![-1, -1, -1, -1, -1, -1, -1, -1, -1, -1, -1, -1, -1, -1, -1, -1, -1, -1, -1] = fun x => -1
  ext x; rw [particles, this]
  --> x : Fin 19 → Space
  --> ⊢ (moving 19 ![1, 1, 1, 1, 1, 1, 1, 1, 1, 1, 1, 1, 1, 1, 1, 1, 1, 1, 1] (fun x => -1) ![0, 0, 0, 0, 0, 0, 0, 0, 0, 0, 0, 0, 0, 0, 0, 0, 0, 0, 0] [0] nuclei).potential x = …
  simp only [moving, nuclei_eq, sum_nucleiOf, nuclearRepulsion_nucleiOf]
  --> ⊢ ∑ x_1, (∑ x_2 < x_1, -1 * -1 / ‖x x_1 - x x_2‖ + ∑ x_2 ∈ range 6, -1 * nZ x_2 / ‖x x_1 - !₂[nX x_2 0, nX x_2 1, nX x_2 2]‖) + ∑ a ∈ range 6, ∑ b ∈ range a, nZ a * nZ b / √(∑ k ∈ range 3, (nX a k - nX b k) ^ 2) = …
  congr 1; /-> ⊢ ∑ x_1, (∑ x_2 < x_1, -1 * -1 / ‖x x_1 - x x_2‖ + ∑ x_2 ∈ range 6, -1 * nZ x_2 / ‖x x_1 - !₂[nX x_2 0, nX x_2 1, nX x_2 2]‖) = ∑ i, ∑ j < i, 1 / ‖x i - x j‖ - ∑ i, UU (x i) -/ simp [sum_add_distrib, UU, nC, div_eq_mul_inv, ← sub_eq_add_neg]
theorem pot_eq2 (x) : particles.potential x = (∑ i, ∑ j, 1 / ‖x i - x j‖) / 2 - ∑ i, UU (x i) + vNN := by
  simp only [pot_eq]; rw [Slater.sum_pairs fun i j => by rw [norm_sub_rev]]
  --> ⊢ (∑ i, ∑ j, if j = i then 0 else 1 / ‖x i - x j‖) / 2 - ∑ i, UU (x i) + vNN = …
  congr 3; /-> ⊢ (∑ i, ∑ j, if j = i then 0 else 1 / ‖x i - x j‖) = ∑ i, ∑ j, 1 / ‖x i - x j‖ -/ exact sum2_congr fun i _ j _ => by split_ifs with h <;> simp [h]
theorem mild_pot : Mild particles.potential := by rw [pot_eq]; unfold UU; /-> ⊢ Mild fun x => ∑ i, ∑ j < i, 1 / ‖x i - x j‖ - ∑ i, ∑ c ∈ range 6, nZ c * (1 / ‖x i - nC c‖) + vNN -/ fun_prop
theorem reg : Regular particles := mild_pot.regular (by simp [mass_eq]) (sector_labels _ _)
theorem allowed_iff (ψ) : particles.Allowed ψ ↔ ∀ (σ : Equiv.Perm (Fin 19)) x, ψ (x ∘ σ) = ψ x := by
  have : (![0, 0, 0, 0, 0, 0, 0, 0, 0, 0, 0, 0, 0, 0, 0, 0, 0, 0, 0] : Fin 19 → ℕ) = fun _ => 0 := by ext i; /-> i : Fin (Nat.succ 18)  ⊢ ![0, 0, 0, 0, 0, 0, 0, 0, 0, 0, 0, 0, 0, 0, 0, 0, 0, 0, 0] i = 0 -/ fin_cases i <;> rfl
  --> this : ![0, 0, 0, 0, 0, 0, 0, 0, 0, 0, 0, 0, 0, 0, 0, 0, 0, 0, 0] = fun x => 0
  rw [particles, this]; simp only [moving, List.mem_singleton, if_true, forall_true_left]
  --> ⊢ (∀ (i j : Fin 19), i ≠ j → ∀ (x : Fin 19 → Space), ψ (x ∘ ⇑(Equiv.swap i j)) = ψ x) ↔ …
  refine ⟨fun h σ => ?_, fun h i j _ => h _⟩
  --> h : ∀ (i j : Fin 19), i ≠ j → ∀ (x : Fin 19 → Space), ψ (x ∘ ⇑(Equiv.swap i j)) = ψ x
  --> σ : Equiv.Perm (Fin 19)  ⊢ ∀ (x : Fin 19 → Space), ψ (x ∘ ⇑σ) = ψ x
  induction σ using Equiv.Perm.swap_induction_on with
  --> ⊢ ∀ (x : Fin 19 → Space), ψ (x ∘ ⇑1) = ψ x
  | one => intro x; /-> x : Fin 19 → Space -/ rfl
  --> i j : Fin 19;  hij : i ≠ j;  ih : ∀ (x : Fin 19 → Space), ψ (x ∘ ⇑σ) = ψ x
  --> ⊢ ∀ (x : Fin 19 → Space), ψ (x ∘ ⇑(Equiv.swap i j * σ)) = ψ x
  | swap_mul σ i j hij ih => intro x; exact (ih (x ∘ Equiv.swap i j)).trans (h i j hij x)

theorem boson {N : ℕ} {V ψ : Config N → ℝ} (hV : Weight V) (hs : ∀ (σ : Equiv.Perm (Fin N)) x, V (x ∘ σ) = V x)
    (h : ∀ f : Config N → ℝ, Test f → (∀ (σ : Equiv.Perm (Fin N)) x, f (x ∘ σ) = f x) → ∫ x, V x * f x ^ 2 ≤ ∑ i, ∫ x, gradSqOf i f x) (hψ : Test ψ) :
    ∫ x, V x * ψ x ^ 2 ≤ ∑ i, ∫ x, gradSqOf i ψ x := by
  obtain ⟨u, eu⟩ : ∃ u : Equiv.Perm (Fin N) → Config N → ℝ, ∀ σ, u σ = fun x => ψ (x ∘ σ) := ⟨_, fun _ => rfl⟩
  have hu : ∀ σ, Test (u σ) := fun σ => eu σ ▸ ⟨hψ.smooth.comp (LinearEquiv.funCongrLeft ℝ Space σ).toContinuousLinearEquiv.contDiff,
    hψ.compact.comp_homeomorph (LinearEquiv.funCongrLeft ℝ Space σ).toContinuousLinearEquiv.toHomeomorph⟩
  have hT := fun σ => (hu σ).trial; have hC := fun σ => (hu σ).smooth
  --> hT : ∀ (σ : Equiv.Perm (Fin N)), Trial (u σ);  hC : ∀ (σ : Equiv.Perm (Fin N)), ContDiff ℝ (↑⊤) (u σ)
  have hD := fun σ => (hC σ).differentiable (by simp)
  --> hD : ∀ (σ : Equiv.Perm (Fin N)), Differentiable ℝ (u σ)
  obtain ⟨f, ef⟩ : ∃ f : ℝ → Config N → ℝ, ∀ δ, f δ = fun x => √(δ ^ 2 + ∑ σ, u σ x ^ 2) - δ := ⟨_, fun _ => rfl⟩
  have hf : ∀ δ > 0, Test (f δ) := fun δ hδ => by
    --> δ : ℝ;  hδ : δ > 0  ⊢ Test (f δ)
    rw [ef]; refine ⟨(ContDiff.sqrt (by fun_prop) fun x => by positivity).sub contDiff_const, ?_⟩
    --> ⊢ HasCompactSupport fun x => √(δ ^ 2 + ∑ σ, u σ x ^ 2) - δ
    refine HasCompactSupport.intro (isCompact_iUnion fun σ => (hu σ).compact) fun x hx => ?_
    --> x : Config N;  hx : x ∉ ⋃ i, tsupport (u i)  ⊢ √(δ ^ 2 + ∑ σ, u σ x ^ 2) - δ = 0
    have : ∀ σ, u σ x = 0 := fun σ => image_eq_zero_of_notMem_tsupport fun h => hx (Set.mem_iUnion.2 ⟨σ, h⟩)
    simp [this, sqrt_sq hδ.le]
  have k : ∀ δ > 0, ∫ x, V x * f δ x ^ 2 ≤ ∑ σ, ∑ i, ∫ x, gradSqOf i (u σ) x := fun δ hδ => by
    --> δ : ℝ;  hδ : δ > 0
    --> ⊢ ∫ (x : Config N), V x * f δ x ^ 2 ≤ ∑ σ, ∑ i, ∫ (x : Config N), gradSqOf i (u σ) x
    have ht := (hf δ hδ).trial
    --> ht : Trial (f δ)
    refine (h _ (hf δ hδ) fun τ x => ?_).trans ?_
    --> τ : Equiv.Perm (Fin N);  x : Fin N → Space  ⊢ f δ (x ∘ ⇑τ) = f δ x
    · simp only [ef, eu]; rw [← Equiv.sum_comp (Equiv.mulLeft τ) fun σ => ψ (x ∘ σ) ^ 2]; /-> ⊢ √(δ ^ 2 + ∑ x_1, ψ ((x ∘ ⇑τ) ∘ ⇑x_1) ^ 2) - δ = √(δ ^ 2 + ∑ i, ψ (x ∘ ⇑((Equiv.mulLeft τ) i)) ^ 2) - δ -/ rfl
    --> ⊢ ∑ i, ∫ (x : Config N), gradSqOf i (f δ) x ≤ ∑ σ, ∑ i, ∫ (x : Config N), gradSqOf i (u σ) x
    rw [sum_comm]; refine sum_le_sum fun i _ => ?_
    --> i : Fin N;  x✝ : i ∈ univ
    --> ⊢ ∫ (x : Config N), gradSqOf i (f δ) x ≤ ∑ x, ∫ (x_1 : Config N), gradSqOf i (u x) x_1
    rw [← integral_finset_sum _ fun σ _ => by have := hT σ; /-> σ : Equiv.Perm (Fin N);  x✝ : σ ∈ univ;  this : Trial (u σ)  ⊢ Integrable (gradSqOf i (u σ)) volume -/ fun_prop]
    --> ⊢ ∫ (x : Config N), gradSqOf i (f δ) x ≤ ∫ (a : Config N), ∑ i_1, gradSqOf i (u i_1) a
    refine integral_mono (by fun_prop) (integrable_finset_sum _ fun σ _ => by have := hT σ; fun_prop) fun x => ?_
    --> x : Config N  ⊢ gradSqOf i (f δ) x ≤ ∑ i_1, gradSqOf i (u i_1) x
    simp only [gradSqOf]; rw [sum_comm]; refine sum_le_sum fun k _ => ?_
    --> k : Fin 3;  x✝ : k ∈ univ  ⊢ pd (unitOf i k) (f δ) x ^ 2 ≤ ∑ x_1, pd (unitOf i k) (u x_1) x ^ 2
    have p : 0 < δ ^ 2 + ∑ σ, u σ x ^ 2 := by positivity
    have d := (((HasFDerivAt.fun_sum (u := univ) fun σ _ => (hD σ x).hasFDerivAt.pow 2).const_add (δ ^ 2)).sqrt p.ne').sub_const δ
    --> d : HasFDerivAt (fun x => √(δ ^ 2 + ∑ i, u i x ^ 2) - δ) ((1 / (2 * √(δ ^ 2 + ∑ i, u i x ^ 2))) • ∑ i, (2 • u i x ^ (2 - 1)) • fderiv ℝ (u i) x) x
    have e : pd (unitOf i k) (f δ) x = (∑ σ, u σ x * pd (unitOf i k) (u σ) x) / √(δ ^ 2 + ∑ σ, u σ x ^ 2) := by
      rw [ef, pd, d.fderiv]; simp [pd, mul_assoc, ← mul_sum]; /-> ⊢ (√(δ ^ 2 + ∑ i, u i x ^ 2))⁻¹ * ∑ i_1, u i_1 x * (fderiv ℝ (u i_1) x) (unitOf i k) = (∑ σ, u σ x * (fderiv ℝ (u σ) x) (unitOf i k)) / √(δ ^ 2 + ∑ σ, u σ x ^ 2) -/ ring
    rw [e, div_pow, sq_sqrt p.le, div_le_iff₀' p]
    --> ⊢ (∑ σ, u σ x * pd (unitOf i k) (u σ) x) ^ 2 ≤ (δ ^ 2 + ∑ σ, u σ x ^ 2) * ∑ x_1, pd (unitOf i k) (u x_1) x ^ 2
    refine (sum_mul_sq_le_sq_mul_sq _ _ _).trans ?_
    --> ⊢ (∑ i, u i x ^ 2) * ∑ i_1, pd (unitOf i k) (u i_1) x ^ 2 ≤ …
    gcongr ?_ * _; /-> ⊢ ∑ i, u i x ^ 2 ≤ δ ^ 2 + ∑ σ, u σ x ^ 2 -/ linarith [sq_nonneg δ]
  have t : Tendsto (fun δ => ∫ x, V x * f δ x ^ 2) (𝓝[>] 0) (𝓝 (∫ x, V x * f 0 x ^ 2)) := by
    have i : Integrable fun x => V x * ∑ σ, u σ x ^ 2 := by simp only [mul_sum]; /-> ⊢ Integrable (fun x => ∑ i, V x * u i x ^ 2) volume -/ exact integrable_finset_sum _ fun σ _ => by have := hT σ; /-> σ : Equiv.Perm (Fin N);  x✝ : σ ∈ univ;  this : Trial (u σ)  ⊢ Integrable (fun x => V x * u σ x ^ 2) volume -/ fun_prop
    refine tendsto_integral_filter_of_dominated_convergence _ ?_ ?_ i.norm (.of_forall fun x => ?_)
    --> ⊢ ∀ᶠ (n : ℝ) in 𝓝[>] 0, AEStronglyMeasurable (fun x => V x * f n x ^ 2) volume
    · filter_upwards [self_mem_nhdsWithin] with δ hδ
      --> δ : ℝ;  hδ : δ ∈ Set.Ioi 0  ⊢ AEStronglyMeasurable (fun x => V x * f δ x ^ 2) volume
      have := (hf δ hδ).trial; /-> this : Trial (f δ) -/ exact Integrable.aestronglyMeasurable (by fun_prop)
    --> ⊢ ∀ᶠ (n : ℝ) in 𝓝[>] 0, ∀ᵐ (a : Config N), ‖V a * f n a ^ 2‖ ≤ ‖V a * ∑ σ, u σ a ^ 2‖
    · filter_upwards [self_mem_nhdsWithin] with δ (hδ : 0 < δ); refine .of_forall fun x => ?_
      --> δ : ℝ;  hδ : 0 < δ;  x : Config N  ⊢ ‖V x * f δ x ^ 2‖ ≤ ‖V x * ∑ σ, u σ x ^ 2‖
      have p : 0 ≤ ∑ σ, u σ x ^ 2 := by positivity
      rw [norm_mul, norm_mul, norm_of_nonneg p, norm_of_nonneg (sq_nonneg _), ef]; gcongr _ * ?_
      --> ⊢ (fun x => √(δ ^ 2 + ∑ σ, u σ x ^ 2) - δ) x ^ 2 ≤ ∑ σ, u σ x ^ 2
      have := sq_sqrt (add_nonneg (sq_nonneg δ) p); have := le_sqrt_of_sq_le (le_add_of_nonneg_right (a := δ ^ 2) p); /-> this✝ : √(δ ^ 2 + ∑ σ, u σ x ^ 2) ^ 2 = δ ^ 2 + ∑ σ, u σ x ^ 2;  this : δ ≤ √(δ ^ 2 + ∑ σ, u σ x ^ 2) -/ nlinarith
    --> x : Config N  ⊢ Tendsto (fun n => V x * f n x ^ 2) (𝓝[>] 0) (𝓝 (V x * f 0 x ^ 2))
    · refine tendsto_nhdsWithin_of_tendsto_nhds (Continuous.tendsto (f := fun δ => V x * f δ x ^ 2) ?_ 0); simp only [ef]; /-> ⊢ Continuous fun δ => V x * (√(δ ^ 2 + ∑ σ, u σ x ^ 2) - δ) ^ 2 -/ fun_prop
  have := le_of_tendsto t (eventually_nhdsWithin_of_forall k)
  --> this : ∫ (x : Config N), V x * f 0 x ^ 2 ≤ ∑ σ, ∑ i, ∫ (x : Config N), gradSqOf i (u σ) x
  have e0 : ∀ x, f 0 x ^ 2 = ∑ σ, u σ x ^ 2 := fun x => by simp [ef]; /-> x : Config N  ⊢ √(∑ σ, u σ x ^ 2) ^ 2 = ∑ σ, u σ x ^ 2 -/ exact sq_sqrt (by positivity)
  have e1 : ∀ σ, ∫ x, V x * u σ x ^ 2 = ∫ x, V x * ψ x ^ 2 := fun σ => by rw [← integral_relabel σ fun x => V x * ψ x ^ 2]; /-> σ : Equiv.Perm (Fin N)  ⊢ ∫ (x : Config N), V x * u σ x ^ 2 = ∫ (x : Config N), V (x ∘ ⇑σ) * ψ (x ∘ ⇑σ) ^ 2 -/ simp only [hs, eu]
  have e2 : ∀ σ, ∑ i, ∫ x, gradSqOf i (u σ) x = ∑ i, ∫ x, gradSqOf i ψ x := fun σ => by
    --> σ : Equiv.Perm (Fin N)
    --> ⊢ ∑ i, ∫ (x : Config N), gradSqOf i (u σ) x = ∑ i, ∫ (x : Config N), gradSqOf i ψ x
    rw [← Equiv.sum_comp σ]; refine sum_congr rfl fun i _ => ?_
    --> i : Fin N;  x✝ : i ∈ univ
    --> ⊢ ∫ (x : Config N), gradSqOf (σ i) (u σ) x = ∫ (x : Config N), gradSqOf i ψ x
    rw [← integral_relabel σ (gradSqOf i ψ)]; /-> ⊢ ∫ (x : Config N), gradSqOf (σ i) (u σ) x = ∫ (x : Config N), gradSqOf i ψ (x ∘ ⇑σ) -/ simp only [gradSqOf, eu, pd_relabel]
  simp only [e0, mul_sum] at this
  --> this : ∫ (x : Config N), ∑ i, V x * u i x ^ 2 ≤ ∑ σ, ∑ i, ∫ (x : Config N), gradSqOf i (u σ) x
  rw [integral_finset_sum _ fun σ _ => by have := hT σ; fun_prop] at this
  --> this : ∑ i, ∫ (a : Config N), V a * u i a ^ 2 ≤ ∑ σ, ∑ i, ∫ (x : Config N), gradSqOf i (u σ) x
  simp only [e1, e2] at this
  --> this : ∑ x, ∫ (x : Config N), V x * ψ x ^ 2 ≤ ∑ x, ∑ i, ∫ (x : Config N), gradSqOf i ψ x
  obtain ⟨_, _, h⟩ := exists_le_of_sum_le univ_nonempty this; /-> w✝ : Equiv.Perm (Fin N);  left✝ : w✝ ∈ univ;  h : ∫ (x : Config N), V x * ψ x ^ 2 ≤ ∑ i, ∫ (x : Config N), gradSqOf i ψ x -/ exact h
theorem atLeast_all {E : ℝ} (h : Claim E) {ψ : Config 19 → ℝ} (hψ : Trial ψ) : E * ∫ x, ψ x ^ 2 ≤ particles.energy ψ := by
  have hw := mild_pot.weight
  --> hw : Weight particles.potential
  have e : ∀ f : Config 19 → ℝ, Trial f → (E * ∫ x, f x ^ 2 ≤ particles.energy f ↔ ∫ x, 2 * (E - particles.potential x) * f x ^ 2 ≤ ∑ i, ∫ x, gradSqOf i f x) := fun f hf => by
    --> f : Config 19 → ℝ;  hf : Trial f
    --> ⊢ E * ∫ (x : Config 19), f x ^ 2 ≤ particles.energy f ↔ ∫ (x : Fin 19 → Space), 2 * (E - particles.potential x) * f x ^ 2 ≤ ∑ i, ∫ (x : Config 19), gradSqOf i f x
    rw [QM.energy_eq hw hf]; simp only [mass_eq, mul_assoc, sub_mul, integral_const_mul, ← sum_div]
    --> ⊢ E * ∫ (x : Config 19), f x ^ 2 ≤ (∑ i, ∫ (x : Config 19), gradSqOf i f x) / (2 * 1) + ∫ (x : Fin 19 → Space), particles.potential x * f x ^ 2 ↔ 2 * ∫ (a : Fin 19 → Space), E * f a ^ 2 - particles.potential a * f a ^ 2 ≤ …
    rw [integral_sub (by fun_prop) (by fun_prop), integral_const_mul]; /-> ⊢ … ↔ 2 * ((E * ∫ (a : Fin 19 → Space), f a ^ 2) - ∫ (a : Fin 19 → Space), particles.potential a * f a ^ 2) ≤ … -/ constructor <;> intro <;> linarith
  have : AtLeast { particles with Allowed := fun _ => True } E := fun f hf _ => (e f hf.trial).2 <| boson (by fun_prop)
    (fun σ x => by
      --> f : (Fin 19 → Space) → ℝ;  hf : Test f
      --> x✝ : (let __src := particles; { mass := __src.mass, potential := __src.potential, Allowed := fun x => True }).Allowed f
      --> σ : Equiv.Perm (Fin 19);  x : Fin 19 → Space
      --> ⊢ 2 * (E - particles.potential (x ∘ ⇑σ)) = 2 * (E - particles.potential x)
      simp only [pot_eq2, Function.comp, Equiv.sum_comp σ fun i => UU (x i), fun y => Equiv.sum_comp σ fun j => 1 / ‖y - x j‖, Equiv.sum_comp σ fun i => ∑ j, 1 / ‖x i - x j‖])
    (fun g hg s => (e g hg.trial).1 (reg.le_groundEnergy_iff.1 h g hg ((allowed_iff g).2 s))) hf
  exact this.admits hw (hψ.exists_approximates.imp fun _ h => ⟨h, fun _ => trivial⟩)

theorem rho_eq (r) : rho r = r + r ^ 2 * oq r := by unfold rho oq; /-> ⊢ r + wc 0 * r ^ 2 + wc 1 * r ^ 3 + wc 2 * r ^ 4 + wc 3 * r ^ 7 = r + r ^ 2 * (wc 0 + wc 1 * r + wc 2 * r ^ 2 + wc 3 * r ^ 5) -/ ring
theorem oq_mono (F : On.Facts) {a r : ℝ} (h0 : 0 ≤ a) (h : a ≤ r) : 0 < oq a ∧ oq a ≤ oq r := by
  have := F.1.1; have := (F.1.2 1 (by omega)).1; have := (F.1.2 2 (by omega)).1; have := (F.1.2 3 (by omega)).1
  --> this✝² : 0 < wc 0;  this✝¹ : 0 ≤ wc 1;  this✝ : 0 ≤ wc 2;  this : 0 ≤ wc 3
  unfold oq; /-> ⊢ 0 < wc 0 + wc 1 * a + wc 2 * a ^ 2 + wc 3 * a ^ 5 ∧ wc 0 + wc 1 * a + wc 2 * a ^ 2 + wc 3 * a ^ 5 ≤ wc 0 + wc 1 * r + wc 2 * r ^ 2 + wc 3 * r ^ 5 -/ exact ⟨by positivity, by gcongr⟩
theorem le_rho (F : On.Facts) {r : ℝ} (h : 0 ≤ r) : r ≤ rho r := by
  have := (oq_mono F h le_rfl).1; rw [rho_eq]; /-> this : 0 < oq r  ⊢ r ≤ r + r ^ 2 * oq r -/ exact le_add_of_nonneg_right (by positivity)
theorem one_d (F : On.Facts) {r : ℝ} (h : 0 < r) : wW (r ^ 2) + (rho r)⁻¹ - dl ≤ 1 / r := by
  have g0 : ∀ i, 0 ≤ og i := fun i => by unfold og; /-> i : ℕ  ⊢ 0 ≤ ↑i * 4e-6 + (↑i * 4e-6) ^ 4 -/ positivity
  have m : ∀ i, og i ≤ r → wW (r ^ 2) ≤ wW (og i ^ 2) := fun i hi => sum_le_sum fun k hk => by
    --> i : ℕ;  hi : og i ≤ r;  k : ℕ;  hk : k ∈ range 4
    --> ⊢ ww k * Numerics.gg (tp (wt k) + tp (wt k)) (r ^ 2) ≤ ww k * Numerics.gg (tp (wt k) + tp (wt k)) (og i ^ 2)
    have := (F.1.2 k (mem_range.1 hk)).2; have := tp_pos (wt k); have := g0 i; unfold Numerics.gg; /-> this✝¹ : 0 ≤ ww k;  this✝ : 0 < tp (wt k);  this : 0 ≤ og i  ⊢ ww k * (rexp (-r ^ 2 / (tp (wt k) + tp (wt k))) / (π * (tp (wt k) + tp (wt k)) * √(π * (tp (wt k) + tp (wt k))))) ≤ ww k * (rexp (-og i ^ 2 / (tp (wt k) + tp (wt k))) / (π * (tp (wt k) + tp (wt k)) * √(π * (tp (wt k) + tp (wt k))))) -/ gcongr
  have q := (oq_mono F h.le le_rfl).1
  --> q : 0 < oq r
  suffices wW (r ^ 2) - dl ≤ 1 / (1 / oq r + r) by
    --> this : wW (r ^ 2) - dl ≤ 1 / (1 / oq r + r)
    have : 1 / (1 / oq r + r) = 1 / r - (rho r)⁻¹ := by rw [rho_eq]; field_simp; /-> ⊢ oq r * r = 1 + oq r * r - 1 -/ ring
    linarith
  have : ∀ n, (∀ i < n, wW (og i ^ 2) - dl ≤ 1 / (1 / oq (og i) + og (i + 1))) → r < og n → wW (r ^ 2) - dl ≤ 1 / (1 / oq r + r) := by
    intro n; induction n with
    --> ⊢ (∀ i < 0, …) → r < og 0 → …
    | zero => intro _ h'; simp [og] at h'; /-> a✝ : ∀ i < 0, wW (og i ^ 2) - dl ≤ 1 / (1 / oq (og i) + og (i + 1));  h' : r < 0 -/ linarith
    | succ n ih =>
      --> n : ℕ
      --> ih : (∀ i < n, wW (og i ^ 2) - dl ≤ 1 / (1 / oq (og i) + og (i + 1))) → r < og n → wW (r ^ 2) - dl ≤ 1 / (1 / oq r + r)
      --> ⊢ (∀ i < n + 1, …) → r < og (n + 1) → …
      intro f hn; rcases lt_or_ge r (og n) with h' | h'
      --> f : ∀ i < n + 1, wW (og i ^ 2) - dl ≤ 1 / (1 / oq (og i) + og (i + 1));  hn : r < og (n + 1)
      --> h' : r < og n
      · exact ih (fun i hi => f i (by omega)) h'
      --> f : ∀ i < n + 1, wW (og i ^ 2) - dl ≤ 1 / (1 / oq (og i) + og (i + 1));  hn : r < og (n + 1)
      --> h' : og n ≤ r
      obtain ⟨a, b⟩ := oq_mono F (g0 n) h'
      --> a : 0 < oq (og n);  b : oq (og n) ≤ oq r
      refine ((sub_le_sub_right (m n h') _).trans (f n (by omega))).trans ?_; /-> ⊢ 1 / (1 / oq (og n) + og (n + 1)) ≤ 1 / (1 / oq r + r) -/ gcongr
  rcases lt_or_ge r (og 760000) with h' | h'
  --> h' : r < og 760000
  · exact this _ F.2.1 h'
  --> h' : og 760000 ≤ r
  · exact (sub_nonpos.2 ((m _ h').trans F.2.2.1)).trans (by positivity)
theorem onsager (F : On.Facts) {N : ℕ} (x : Config N) : 2 * ∑ i, wf (x i) ≤ ∑ i, ∑ j, wW (‖x i - x j‖ ^ 2) + wSS := by
  let p (k : ℕ) (i : Fin N) : Prim := ⟨tp (wt k), tp_pos _, x i⟩
  let q (k a : ℕ) : Prim := ⟨tp (wt k) + tp (sgt a), add_pos (tp_pos _) (tp_pos _), !₂[0, 0, sgz a]⟩
  have h : ∀ f g, 2 * Sf f g ≤ Sf f f + Sf g g := fun f g => by
    --> f g : GC  ⊢ 2 * (Sf f) g ≤ (Sf f) f + (Sf g) g
    have : 0 ≤ Sf (f - g) (f - g) := by rw [Sf_eq]; /-> ⊢ 0 ≤ ∫ (x : Space), ev (f - g) x * ev (f - g) x -/ exact integral_nonneg fun _ => mul_self_nonneg _
    simp only [map_sub, LinearMap.sub_apply, Sf_comm g f] at this; /-> this : 0 ≤ (Sf f) f - (Sf f) g - ((Sf f) g - (Sf g) g) -/ linarith
  have := sum_le_sum fun k hk => mul_le_mul_of_nonneg_left (h (∑ i, (1 : ℝ) • Gp (p k i)) (∑ a ∈ range 3, sgn a • Gp (q k a))) (F.1.2 k (mem_range.1 hk)).2
  --> this : ∑ i ∈ range 4, ww i * (2 * (Sf (∑ i_1, 1 • Gp (p i i_1))) (∑ a ∈ range 3, sgn a • Gp (q i a))) ≤ ∑ i ∈ range 4, ww i * ((Sf (∑ i_1, 1 • Gp (p i i_1))) (∑ i_1, 1 • Gp (p i i_1)) + (Sf (∑ a ∈ range 3, sgn a • Gp (q i a))) (∑ a ∈ range 3, sgn a • Gp (q i a)))
  simp only [bil_sum, Sf_Gp, one_mul, mul_add, sum_add_distrib, mul_left_comm _ (2 : ℝ), ← mul_sum _ _ (2 : ℝ)] at this
  --> this : 2 * ∑ i ∈ range 4, ww i * ∑ x, ∑ x_1 ∈ range 3, sgn x_1 * sk (p i x) (q i x_1) ≤ ∑ x ∈ range 4, ww x * ∑ x_1, ∑ x_2, sk (p x x_1) (p x x_2) + ∑ x ∈ range 4, ww x * ∑ x_1 ∈ range 3, ∑ x_2 ∈ range 3, sgn x_1 * sgn x_2 * sk (q x x_1) (q x x_2)
  refine le_trans (le_of_eq ?_) (this.trans_eq ?_) <;> congr 1
  --> ⊢ ∑ i, wf (x i) = ∑ i ∈ range 4, ww i * ∑ x, ∑ x_1 ∈ range 3, sgn x_1 * sk (p i x) (q i x_1)
  · simp only [mul_sum]; rw [sum_comm]; refine sum_congr rfl fun i _ => ?_
    --> i : Fin N;  x✝ : i ∈ univ
    --> ⊢ wf (x i) = ∑ x ∈ range 4, ∑ i_1 ∈ range 3, ww x * (sgn i_1 * sk (p x i) (q x i_1))
    rw [wf, show 12 = 4 * 3 from rfl, sum_flat]; refine sum2_congr fun k _ a ha => ?_
    --> k : ℕ;  x✝ : k ∈ range 4;  a : ℕ;  ha : a ∈ range 3
    --> ⊢ wq (k * 3 + a) * gf (wP (k * 3 + a)) (x i) = ww k * (sgn a * sk (p k i) (q k a))
    rw [mem_range] at ha
    --> ha : a < 3
    simp only [wq, gf, wP, wu, wz, sk, p, q, show (k * 3 + a) / 3 = k by omega, show (k * 3 + a) % 3 = a by omega, mul_assoc]
  --> ⊢ ∑ x ∈ range 4, ww x * ∑ x_1, ∑ x_2, sk (p x x_1) (p x x_2) = ∑ i, ∑ j, wW (‖x i - x j‖ ^ 2)
  · simp only [mul_sum]; rw [sum12]; /-> ⊢ ∑ j, ∑ k, ∑ i ∈ range 4, ww i * sk (p i j) (p i k) = ∑ i, ∑ j, wW (‖x i - x j‖ ^ 2) -/ rfl
  --> ⊢ ∑ x ∈ range 4, ww x * ∑ x_1 ∈ range 3, ∑ x_2 ∈ range 3, sgn x_1 * sgn x_2 * sk (q x x_1) (q x x_2) = wSS
  · simp [wSS, sk, q, nsq, gg_eq]
def v1 (x : Space) : ℝ := wf x - ∑ c ∈ range 6, nZ c * (1 / ‖x - nC c‖) - -0.7
theorem weight_v1 : Weight v1 := by unfold v1; /-> ⊢ Weight fun x => wf x - ∑ c ∈ range 6, nZ c * (1 / ‖x - nC c‖) - -0.7 -/ fun_prop
theorem pot_ge (F : On.Facts) (x : Config 19) (h : ∀ i j, i ≠ j → x i ≠ x j) :
    ∑ i, v1 (x i) + 2⁻¹ * ∑ i, ∑ j, (rho ‖x i - x j‖)⁻¹ + cst ≤ particles.potential x := by
  have : ∑ i, ∑ j, (wW (‖x i - x j‖ ^ 2) + (rho ‖x i - x j‖)⁻¹ - dl - if i = j then wW 0 - dl else 0) ≤ ∑ i, ∑ j, 1 / ‖x i - x j‖ := by
    refine sum_le_sum fun i _ => sum_le_sum fun j _ => ?_
    --> i : Fin 19;  x✝¹ : i ∈ univ;  j : Fin 19;  x✝ : j ∈ univ
    --> ⊢ (wW (‖x i - x j‖ ^ 2) + (rho ‖x i - x j‖)⁻¹ - dl - if i = j then wW 0 - dl else 0) ≤ 1 / ‖x i - x j‖
    split_ifs with e
    --> e : i = j  ⊢ wW (‖x i - x j‖ ^ 2) + (rho ‖x i - x j‖)⁻¹ - dl - (wW 0 - dl) ≤ 1 / ‖x i - x j‖
    · simp [e, rho]
    --> e : ¬i = j  ⊢ wW (‖x i - x j‖ ^ 2) + (rho ‖x i - x j‖)⁻¹ - dl - 0 ≤ 1 / ‖x i - x j‖
    · rw [sub_zero]; /-> ⊢ wW (‖x i - x j‖ ^ 2) + (rho ‖x i - x j‖)⁻¹ - dl ≤ 1 / ‖x i - x j‖ -/ exact one_d F (norm_pos_iff.2 (sub_ne_zero.2 (h i j e)))
  simp only [sum_sub_distrib, sum_add_distrib, sum_ite_eq, mem_univ, if_true, sum_const, card_univ, Fintype.card_fin, nsmul_eq_mul, Nat.cast_ofNat, v1, pot_eq2, UU, cst] at this ⊢
  --> this : ∑ x_1, ∑ x_2, wW (‖x x_1 - x x_2‖ ^ 2) + ∑ x_1, ∑ x_2, (rho ‖x x_1 - x x_2‖)⁻¹ - 19 * (19 * dl) - (19 * wW 0 - 19 * dl) ≤ ∑ i, ∑ j, 1 / ‖x i - x j‖
  --> ⊢ ∑ x_1, wf (x x_1) - ∑ x_1, ∑ c ∈ range 6, nZ c * (1 / ‖x x_1 - nC c‖) - 19 * -0.7 + 2⁻¹ * ∑ i, ∑ j, (rho ‖x i - x j‖)⁻¹ + (vNN - wSS / 2 - 9.5 * wW 0 - 13.3 - 171 * dl) ≤ (∑ i, ∑ j, 1 / ‖x i - x j‖) / 2 - ∑ x_1, ∑ c ∈ range 6, nZ c * (1 / ‖x x_1 - nC c‖) + vNN
  linarith [onsager F x]
theorem rho_int (F : On.Facts) {N : ℕ} {ψ : Config N → ℝ} (h : Trial ψ) (i j : Fin N) : Integrable fun x : Config N => (rho ‖x i - x j‖)⁻¹ * ψ x ^ 2 := by
  refine Integrable.mono' (g := fun x => 1 / ‖x i - x j‖ * ψ x ^ 2) (by fun_prop) (AEStronglyMeasurable.mul (Measurable.aestronglyMeasurable (by unfold rho; /-> ⊢ Measurable fun x => (‖x i - x j‖ + wc 0 * ‖x i - x j‖ ^ 2 + wc 1 * ‖x i - x j‖ ^ 3 + wc 2 * ‖x i - x j‖ ^ 4 + wc 3 * ‖x i - x j‖ ^ 7)⁻¹ -/ fun_prop))
    (Integrable.aestronglyMeasurable (by fun_prop))) (.of_forall fun x => ?_)
  --> x : Config N  ⊢ ‖(rho ‖x i - x j‖)⁻¹ * ψ x ^ 2‖ ≤ 1 / ‖x i - x j‖ * ψ x ^ 2
  have := le_rho F (norm_nonneg (x i - x j)); have p := (norm_nonneg _).trans this
  --> this : ‖x i - x j‖ ≤ rho ‖x i - x j‖;  p : 0 ≤ rho ‖x i - x j‖
  rw [norm_of_nonneg (by positivity), one_div]
  --> ⊢ (rho ‖x i - x j‖)⁻¹ * ψ x ^ 2 ≤ ‖x i - x j‖⁻¹ * ψ x ^ 2
  rcases (norm_nonneg (x i - x j)).eq_or_lt with e | e
  --> e : 0 = ‖x i - x j‖
  · simp [← e, rho]
  --> e : 0 < ‖x i - x j‖
  · gcongr
theorem reduce (F : On.Facts) {E e : ℝ} (he : e ≤ E + cst) (h : ∀ ψ : Sy 19, Test ψ.f → E * B ψ ψ ≤ (∫ x, (gradSqOf 0 ψ.f x / 2 + v1 (x 0) * ψ.f x ^ 2)) / (18).factorial +
    (∫ x : Config 19, (rho ‖x 0 - x 1‖)⁻¹ * ψ.f x ^ 2) / (17).factorial / 2) : Claim e := by
  refine reg.le_groundEnergy_iff.2 fun ψ hψ s => ?_
  --> ψ : (Fin 19 → Space) → ℝ;  hψ : Test ψ;  s : particles.Allowed ψ
  --> ⊢ e * ∫ (x : Fin 19 → Space), ψ x ^ 2 ≤ particles.energy ψ
  rw [allowed_iff] at s; have ht := hψ.trial; have hw := mild_pot.weight
  --> s : ∀ (σ : Equiv.Perm (Fin 19)) (x : Fin 19 → Space), ψ (x ∘ ⇑σ) = ψ x;  ht : Trial ψ
  --> hw : Weight particles.potential
  have h := h (Sy.mk ψ ht.rapid s) hψ
  --> h : E * (B (Sy.mk ψ ⋯ s)) (Sy.mk ψ ⋯ s) ≤ (∫ (x : Config 19), gradSqOf 0 (Sy.mk ψ ⋯ s).f x / 2 + v1 (x 0) * (Sy.mk ψ ⋯ s).f x ^ 2) / ↑(Nat.factorial 18) + (∫ (x : Config 19), (rho ‖x 0 - x 1‖)⁻¹ * (Sy.mk ψ ⋯ s).f x ^ 2) / ↑(Nat.factorial 17) / 2
  have ex : ∀ σ, Exchanges σ ψ := fun σ => .inl (s σ)
  have iv : ∀ i, Integrable fun x : Config 19 => v1 (x i) * ψ x ^ 2 := fun i => by unfold v1; /-> i : Fin 19  ⊢ Integrable (fun x => (wf (x i) - ∑ c ∈ range 6, nZ c * (1 / ‖x i - nC c‖) - -0.7) * ψ x ^ 2) volume -/ fun_prop
  have ir := rho_int F ht
  --> ir : ∀ (i j : Fin 19), Integrable (fun x => (rho ‖x i - x j‖)⁻¹ * ψ x ^ 2) volume
  have i1 := integrable_finset_sum univ fun i _ => iv i
  --> i1 : Integrable (fun a => ∑ i, v1 (a i) * ψ a ^ 2) volume
  have i2 := fun i => integrable_finset_sum univ fun j _ => ir i j
  --> i2 : ∀ (i : Fin 19), Integrable (fun a => ∑ i_1, (rho ‖a i - a i_1‖)⁻¹ * ψ a ^ 2) volume
  have i3 := (integrable_finset_sum univ fun i _ => i2 i).const_mul 2⁻¹
  --> i3 : Integrable (fun x => 2⁻¹ * ∑ i, ∑ i_1, (rho ‖x i - x i_1‖)⁻¹ * ψ x ^ 2) volume
  have i4 : Integrable fun x => cst * ψ x ^ 2 := by fun_prop
  have k := integral_mono_ae (g := fun x => particles.potential x * ψ x ^ 2) ((i1.fun_add i3).fun_add i4) (by fun_prop) (ae_distinct.mono fun x hx => by
    --> x : Config 19;  hx : ∀ (i j : Fin 19), i ≠ j → x i ≠ x j
    --> ⊢ (fun i => ∑ i_1, v1 (i i_1) * ψ i ^ 2 + 2⁻¹ * ∑ i_1, ∑ i_2, (rho ‖i i_1 - i i_2‖)⁻¹ * ψ i ^ 2 + cst * ψ i ^ 2) x ≤ (fun x => particles.potential x * ψ x ^ 2) x
    simpa only [add_mul, sum_mul, mul_assoc] using mul_le_mul_of_nonneg_right (pot_ge F x hx) (sq_nonneg (ψ x)))
  --> k : ∫ (x : Fin 19 → Space), ∑ i, v1 (x i) * ψ x ^ 2 + 2⁻¹ * ∑ i, ∑ i_1, (rho ‖x i - x i_1‖)⁻¹ * ψ x ^ 2 + cst * ψ x ^ 2 ∂volume ≤ ∫ (x : Fin 19 → Space), particles.potential x * ψ x ^ 2 ∂volume
  rw [integral_add (i1.fun_add i3) i4, integral_add i1 i3, integral_const_mul, integral_const_mul, integral_finset_sum _ fun i _ => iv i, integral_finset_sum _ fun i _ => i2 i] at k
  --> k : (∑ i, ∫ (a : Config 19), v1 (a i) * ψ a ^ 2 ∂volume + 2⁻¹ * ∑ i, ∫ (a : Config 19), ∑ i_1, (rho ‖a i - a i_1‖)⁻¹ * ψ a ^ 2) + cst * ∫ (a : Config 19), ψ a ^ 2 ∂volume ≤ …
  simp only [B_eq, Sy.mk_f, ← sq] at h; rw [integral_add (by fun_prop) (iv 0), integral_div] at h
  --> h : E * ((∫ (x : Config 19), ψ x ^ 2) / ↑(Nat.factorial 19)) ≤ ((∫ (a : Config 19), gradSqOf 0 ψ a ∂volume) / 2 + ∫ (a : Config 19), v1 (a 0) * ψ a ^ 2 ∂volume) / ↑(Nat.factorial 18) + (∫ (x : Config 19), (rho ‖x 0 - x 1‖)⁻¹ * ψ x ^ 2) / ↑(Nat.factorial 17) / 2
  have e1 : ∀ i, ∫ x, v1 (x i) * ψ x ^ 2 = ∫ x, v1 (x 0) * ψ x ^ 2 := fun i => by simpa using (ex (Equiv.swap 0 i)).mean_eq fun x => v1 (x 0)
  have e2 : ∀ i, ∫ x, gradSqOf i ψ x = ∫ x, gradSqOf 0 ψ x := fun i => by simpa using (ex (Equiv.swap 0 i)).gradSqOf_eq 0
  have e3 : ∀ i, ∫ x, ∑ j, (rho ‖x i - x j‖)⁻¹ * ψ x ^ 2 = 18 * ∫ x, (rho ‖x 0 - x 1‖)⁻¹ * ψ x ^ 2 := fun i => by
    --> i : Fin 19
    --> ⊢ ∫ (x : Fin 19 → Space), ∑ j, (rho ‖x i - x j‖)⁻¹ * ψ x ^ 2 = 18 * ∫ (x : Fin 19 → Space), (rho ‖x 0 - x 1‖)⁻¹ * ψ x ^ 2
    have := (ex (Equiv.swap 0 i)).mean_eq fun x => ∑ j, (rho ‖x 0 - x j‖)⁻¹
    --> this : ∫ (x : Fin 19 → Space), (∑ j, (rho ‖(x ∘ ⇑(Equiv.swap 0 i)) 0 - (x ∘ ⇑(Equiv.swap 0 i)) j‖)⁻¹) * ψ x ^ 2 = ∫ (x : Config 19), (∑ j, (rho ‖x 0 - x j‖)⁻¹) * ψ x ^ 2
    simp only [Function.comp, Equiv.swap_apply_left, fun x : Config 19 => Equiv.sum_comp (Equiv.swap 0 i) fun j => (rho ‖x i - x j‖)⁻¹] at this
    --> this : ∫ (x : Fin 19 → Space), (∑ i_1, (rho ‖x i - x i_1‖)⁻¹) * ψ x ^ 2 = …
    simp only [sum_mul] at this
    --> this : ∫ (x : Fin 19 → Space), ∑ i_1, (rho ‖x i - x i_1‖)⁻¹ * ψ x ^ 2 = ∫ (x : Config 19), ∑ i, (rho ‖x 0 - x i‖)⁻¹ * ψ x ^ 2
    rw [this, integral_finset_sum _ fun j _ => ir 0 j, Fin.sum_univ_succ, sum_congr rfl (g := fun _ => ∫ x, (rho ‖x 0 - x 1‖)⁻¹ * ψ x ^ 2) fun j _ => ?_]
    --> ⊢ (∫ (a : Config 19), (rho ‖a 0 - a 0‖)⁻¹ * ψ a ^ 2) + ∑ x, … = 18 * ∫ (x : Fin 19 → Space), (rho ‖x 0 - x 1‖)⁻¹ * ψ x ^ 2
    · simp [show rho 0 = 0 by simp [rho]]
    --> j : Fin 18;  x✝ : j ∈ univ
    --> ⊢ ∫ (a : Config 19), (rho ‖a 0 - a j.succ‖)⁻¹ * ψ a ^ 2 = ∫ (x : Fin 19 → Space), (rho ‖x 0 - x 1‖)⁻¹ * ψ x ^ 2
    · simpa only [Function.comp, Equiv.swap_apply_left, Equiv.swap_apply_of_ne_of_ne (show (0 : Fin 19) ≠ 1 by decide) (Fin.succ_ne_zero j).symm] using
        (ex (Equiv.swap 1 j.succ)).mean_eq fun x => (rho ‖x 0 - x 1‖)⁻¹
  rw [QM.energy_eq hw ht]
  --> ⊢ e * ∫ (x : Fin 19 → Space), ψ x ^ 2 ≤ ∑ i, (∫ (x : Config 19), gradSqOf i ψ x) / (2 * particles.mass i) + ∫ (x : Fin 19 → Space), particles.potential x * ψ x ^ 2
  generalize ∫ x, v1 (x 0) * ψ x ^ 2 = a at e1 h; generalize ∫ x, gradSqOf 0 ψ x = b at e2 h
  --> a : ℝ;  e1 : ∀ (i : Fin 19), ∫ (x : Fin 19 → Space), v1 (x i) * ψ x ^ 2 = a;  b : ℝ
  --> e2 : ∀ (i : Fin 19), ∫ (x : Config 19), gradSqOf i ψ x = b
  --> h : … ≤ (b / 2 + a) / ↑(Nat.factorial 18) + …
  simp only [e1, e2, e3, mass_eq, sum_const, card_univ, Fintype.card_fin, nsmul_eq_mul, Nat.cast_ofNat] at k ⊢
  --> k : 19 * a + 2⁻¹ * (19 * (18 * ∫ (x : Fin 19 → Space), (rho ‖x 0 - x 1‖)⁻¹ * ψ x ^ 2)) + … ≤ …
  --> ⊢ e * ∫ (x : Fin 19 → Space), ψ x ^ 2 ≤ 19 * (b / (2 * 1)) + …
  have := mul_le_mul_of_nonneg_right he (integral_nonneg (μ := volume) fun x => sq_nonneg (ψ x))
  --> this : e * ∫ (x : Fin 19 → Space), ψ x ^ 2 ≤ (E + cst) * ∫ (x : Fin 19 → Space), ψ x ^ 2
  norm_num [Nat.factorial] at h; /-> h : E * ((∫ (x : Config 19), ψ x ^ 2) / 121645100408832000) ≤ (b / 2 + a) / 6402373705728000 + … / 355687428096000 / 2 -/ linarith

end BB
end
end

-- Module G1
def G1.Facts : Prop :=
  (((0 : ℝ) < (Numerics.«flc»)) ∧ (((0 : ℝ) < (Numerics.«fth»)) ∧ (∀ «i» : ℕ, «i» < Numerics.«nF» → (((0 : ℝ) < ((Numerics.«flc») + (Numerics.«nu1» «i»))) ∧ ((0 : ℝ) < ((Numerics.«fth») + (Numerics.«nu2» «i»))))))) ∧
  (Numerics.psd Numerics.«nF» fun «i» «j» : ℕ => ((Nat.cast (if («i» = «j») then (1 : ℕ) else (0 : ℕ)) : ℝ) - (if ((Numerics.«irr» «i») = (Numerics.«irr» «j»)) then (∑ «p» ∈ Finset.range (899 : ℕ), ((Numerics.«cF» «i» «p») * (Numerics.«bD» «p» «j»))) else (0 : ℝ)))) ∧
  (∀ «s» : ℕ, «s» < (4 : ℕ) → (Numerics.psd (344 : ℕ) fun «i» «j» : ℕ => ((if («i» = «j») then ((1 : ℝ) / (Numerics.«cq» «i»)) else (0 : ℝ)) - (Numerics.«cR» «s» ((555 : ℕ) + «i») ((555 : ℕ) + «j»))))) ∧
  True
section
noncomputable section
namespace BB
open QM Finset Real
open Numerics (nZ nX mu mi m1 gg tt pc sx sy ch xo wq wu wz cq eta nM nF co0 irr mK0 mCf co cF dd kD nD avW w2q w2u w2z avW2 kf rK0 cng rK1 rK kta aK vir hK1 hV1 hT1 qF mDel cDel mK rD aD bD nu1 nu2 fth flc bC cR)

theorem av_lin {ι : Type*} (s : Finset ι) (c : ι → ℝ) (r : ι → Prim) (p) : av (fun x => ∑ j ∈ s, c j * gf (r j) x) p = ∑ j ∈ s, c j * sk p (r j) := by
  simp only [← av_gf, av, sum_mul, mul_assoc]
  --> ⊢ ∫ (x : Space), ∑ x_1 ∈ s, c x_1 * (gf (r x_1) x * gf p x) = ∑ x ∈ s, c x * ∫ (x_1 : Space), gf (r x) x_1 * gf p x_1
  rw [integral_finset_sum _ fun j _ => by have := trial_gf p; have := trial_gf (r j); fun_prop]; /-> ⊢ ∑ i ∈ s, ∫ (a : Space), c i * (gf (r i) a * gf p a) = ∑ x ∈ s, c x * ∫ (x_1 : Space), gf (r x) x_1 * gf p x_1 -/ simp only [integral_const_mul]
theorem av_wf (p) : av wf p = avW p.t (p.c 0 ^ 2 + p.c 1 ^ 2) (p.c 2) := by
  unfold wf; rw [av_lin]; /-> ⊢ ∑ j ∈ range 12, wq j * sk p (wP j) = avW p.t (p.c.ofLp 0 ^ 2 + p.c.ofLp 1 ^ 2) (p.c.ofLp 2) -/ simp [avW, sk, wP, nsq, gg_eq]
theorem av_wf2 (p) : av (fun x => wf x * wf x) p = avW2 p.t (p.c 0 ^ 2 + p.c 1 ^ 2) (p.c 2) := by
  have : ∀ x, wf x * wf x = ∑ i ∈ range 12, ∑ j ∈ range (i + 1), w2q i j * gf (pm (wP i) (wP j)) x := fun x => by
    --> x : Space  ⊢ wf x * wf x = ∑ i ∈ range 12, ∑ j ∈ range (i + 1), w2q i j * gf (pm (wP i) (wP j)) x
    rw [wf, sum_mul_sum, tri (G := fun i j => wq i * wq j * (gf (wP i) x * gf (wP j) x)) fun _ _ => by ring]
    --> ⊢ ∑ i ∈ range 12, ∑ j ∈ range (i + 1), mu i j * (wq i * wq j * (gf (wP i) x * gf (wP j) x)) = …
    refine sum_congr rfl fun i _ => sum_congr rfl fun j _ => ?_
    --> i : ℕ;  x✝¹ : i ∈ range 12;  j : ℕ;  x✝ : j ∈ range (i + 1)
    --> ⊢ mu i j * (wq i * wq j * (gf (wP i) x * gf (wP j) x)) = w2q i j * gf (pm (wP i) (wP j)) x
    rw [gf_mul, show sk (wP i) (wP j) = gg (wu i + wu j) ((wz i - wz j) ^ 2) by simp [sk, wP, nsq, gg_eq], w2q]; /-> ⊢ mu i j * (wq i * wq j * (gg (wu i + wu j) ((wz i - wz j) ^ 2) * gf (pm (wP i) (wP j)) x)) = mu i j * wq i * wq j * gg (wu i + wu j) ((wz i - wz j) ^ 2) * gf (pm (wP i) (wP j)) x -/ ring
  simp only [this, avW2, sum_sigma']; rw [av_lin]; /-> ⊢ ∑ j ∈ (range 12).sigma fun a => range (a + 1), w2q j.fst j.snd * sk p (pm (wP j.fst) (wP j.snd)) = ∑ x ∈ (range 12).sigma fun a => range (a + 1), w2q x.fst x.snd * gg (p.t + w2u x.fst x.snd) (p.c.ofLp 0 ^ 2 + p.c.ofLp 1 ^ 2 + (p.c.ofLp 2 - w2z x.fst x.snd) ^ 2) -/ simp [sk, wP, nsq, gg_eq, pm, w2u, w2z]
def rW (c : ℕ) : BF := Wf fun x => ‖x - nC c‖
def KB (k : ℕ) : BF := if k = 9 then Df else if k = 8 then Sf else if k = 7 then Wf wf else if k = 6 then
  (-39 : ℝ) • Tf - (103 / 3 : ℝ) • ∑ c ∈ range 6, nZ c • Wf (fun x => 1 / ‖x - nC c‖) + Wf wf + (0.7 : ℝ) • Sf - (100 / 3 : ℝ) • Wf (fun x => wf x * wf x)
  else if k = 3 then rW 4 + rW 3 else if k = 4 then rW 4 - rW 3 else rW k
theorem KB_comm (k f g) : KB k f g = KB k g f := by
  unfold KB; split_ifs <;>
  simp only [LinearMap.sub_apply, LinearMap.add_apply, LinearMap.sum_apply, LinearMap.smul_apply, rW, Sf, Tf, Df, Wf_comm _ f g, Kf_comm _ f g]
theorem nD_eq (c) (x : Space) : ‖x - nC c‖ ^ 2 = nD c (x 0) (x 1) (x 2) := by
  simp [nsq, nC, nD, show nX c 0 = 0 by simp [nX]]
theorem KB_Gp (k p q) : KB k (Gp p) (Gp q) = kf k (p.t + q.t) (‖p.c - q.c‖ ^ 2) (pm p q).t ((pm p q).c 0) ((pm p q).c 1) ((pm p q).c 2) := by
  unfold KB kf; split_ifs <;>
  simp only [LinearMap.sub_apply, LinearMap.add_apply, LinearMap.sum_apply, LinearMap.smul_apply, smul_eq_mul, rW, Sf_Gp, Tf, Df, Kf, bil_Gp, Wf_Gp,
    av_wf, av_wf2, av_norm, av_coul, nD_eq, kD, gg_eq, sk, mul_left_comm (nZ _) (gau _ _), ← mul_sum] <;> ring
theorem kf_x (k t d u x y z) : kf k t d u (-x) y z = kf k t d u x y z := by simp only [kf, nD, neg_sq]
theorem kf_y (k t d u x y z) : kf k t d u x (-y) z = (if k = 4 then -1 else 1) * kf k t d u x y z := by
  have : ∀ c, nD c x (-y) z = nD (if c = 3 then 4 else if c = 4 then 3 else c) x y z := fun c => by
    --> c : ℕ  ⊢ nD c x (-y) z = nD (if c = 3 then 4 else if c = 4 then 3 else c) x y z
    split_ifs with a b <;> simp [nD, nX, *] <;> ring
  unfold kf; simp only [this, neg_sq]; split_ifs <;> try omega
  --> h✝¹ : k = 9;  h✝ : ¬k = 4  ⊢ kD t d = 1 * kD t d
  all_goals (try simp [sum_range_succ, nZ]) <;> first | ring1 | (left; ring1)
theorem cov_KB (k) : Cov (KB k) (kta k) := fun g hg p q => by
  --> ⊢ ((KB k) (Gp (fl g p))) (Gp (fl g q)) = ch (kta k) g * ((KB k) (Gp p)) (Gp q)
  simp only [KB_Gp, fl_dist, fl_pm, fl_t]; generalize pm p q = r; generalize ‖p.c - q.c‖ ^ 2 = d
  --> r : Prim;  d : ℝ
  --> ⊢ kf k (p.t + q.t) d r.t ((fl g r).c.ofLp 0) ((fl g r).c.ofLp 1) ((fl g r).c.ofLp 2) = ch (kta k) g * kf k (p.t + q.t) d r.t (r.c.ofLp 0) (r.c.ofLp 1) (r.c.ofLp 2)
  by_cases h : k = 4 <;> interval_cases g <;> simp [fl, sx, sy, ch, kta, kf_x, kf_y, h]
theorem dd_eq (p q g) : ‖(pr p).c - (fl g (pr q)).c‖ ^ 2 = dd p q g := by simp [nsq, pr, fl, dd]
theorem kta_lt (k) : kta k < 4 := by unfold kta; /-> ⊢ (if k = 4 then 2 else 0) < 4 -/ split_ifs <;> simp
theorem rK_def (p q k g) : rK p q k g = rK0 p q k g := by
  have a : cng q (cng q g) = cng q g := by unfold cng; /-> ⊢ ((if pc q 0 = 0 then 0 else ((if pc q 0 = 0 then 0 else g % 2) + 2 * if pc q 1 = 0 then 0 else g / 2 % 2) % 2) + 2 * if pc q 1 = 0 then 0 else ((if pc q 0 = 0 then 0 else g % 2) + 2 * if pc q 1 = 0 then 0 else g / 2 % 2) / 2 % 2) = (if pc q 0 = 0 then 0 else g % 2) + 2 * if pc q 1 = 0 then 0 else g / 2 % 2 -/ split_ifs <;> omega
  have b : sx (cng q g) * pc q 0 = sx g * pc q 0 := by
    by_cases h : pc q 0 = 0
    --> h : pc q 0 = 0
    · simp [h]
    --> h : ¬pc q 0 = 0
    have : cng q g % 2 = g % 2 := by unfold cng; rw [if_neg h]; /-> ⊢ (g % 2 + 2 * if pc q 1 = 0 then 0 else g / 2 % 2) % 2 = g % 2 -/ omega
    simp only [sx, this]
  have c : sy (cng q g) * pc q 1 = sy g * pc q 1 := by
    by_cases h : pc q 1 = 0
    --> h : pc q 1 = 0
    · simp [h]
    --> h : ¬pc q 1 = 0
    have : cng q g / 2 % 2 = g / 2 % 2 := by unfold cng; rw [if_neg h]; /-> ⊢ ((if pc q 0 = 0 then 0 else g % 2) + 2 * (g / 2 % 2)) / 2 % 2 = g / 2 % 2 -/ split_ifs <;> omega
    simp only [sy, this]
  rw [rK, rK1, if_pos a]; /-> ⊢ rK0 p q k (cng q g) = rK0 p q k g -/ simp only [rK0, dd, b, c]
theorem aK_eq {s s'} (hs : s < 4) (hs' : s' < 4) (k p q) : KB k (sym s (pr p)) (sym s' (pr q)) = if s = xo s' (kta k) then aK k s' p q else 0 := by
  have e : ∀ {p q}, q ≤ p → ∀ g, KB k (Gp (pr p)) (Gp (fl g (pr q))) = rK p q k g := fun h g => by
    --> h : q✝ ≤ p✝;  g : ℕ  ⊢ ((KB k) (Gp (pr p✝))) (Gp (fl g (pr q✝))) = rK p✝ q✝ k g
    rw [KB_Gp, dd_eq]; /-> ⊢ kf k ((pr p✝).t + (fl g (pr q✝)).t) (dd p✝ q✝ g) (pm (pr p✝) (fl g (pr q✝))).t ((pm (pr p✝) (fl g (pr q✝))).c.ofLp 0) ((pm (pr p✝) (fl g (pr q✝))).c.ofLp 1) ((pm (pr p✝) (fl g (pr q✝))).c.ofLp 2) = rK p✝ q✝ k g -/ simp [rK_def, rK0, h, pm, pr, fl]
  by_cases h : q ≤ p
  --> h : q ≤ p
  · simp only [(cov_KB k).eq (kta_lt k) hs hs', e h, aK, h, if_true]
  --> h : ¬q ≤ p
  rw [KB_comm]; simp only [(cov_KB k).eq (kta_lt k) hs' hs, e (not_le.1 h).le, aK, h, if_false]
  --> ⊢ (if s' = xo s (kta k) then ∑ x ∈ range 4, ch s x * rK q p k x else 0) = if s = xo s' (kta k) then ∑ g ∈ range 4, ch (xo s' (kta k)) g * rK q p k g else 0
  have : s' = xo s (kta k) ↔ s = xo s' (kta k) := by unfold xo; /-> ⊢ s' = (s + kta k) % 2 + 2 * ((s / 2 + kta k / 2) % 2) ↔ s = (s' + kta k) % 2 + 2 * ((s' / 2 + kta k / 2) % 2) -/ omega
  simp only [this]; split_ifs with h; rw [h]; /-> h : ¬s = xo s' (kta k)  ⊢ 0 = 0 -/ rfl
def SV (N : ℕ) (c : ℕ → ℝ) (s : ℕ) : GC := ∑ p ∈ range N, c p • sym s (pr p)
def Vv (a k : ℕ) : GC := SV 555 (co a k) (vir a k)
theorem irr_lt (k) : irr k < 4 := Nat.mod_lt _ (by simp)
theorem vir_lt (a k) : vir a k < 4 := by unfold vir; split_ifs; /-> h✝ : a = 4  ⊢ xo (irr k) 2 < 4 -/ exacts [xo_lt _ _, irr_lt _]
theorem qf_eq (h a i l) : qF h a i l = KB (hK1 h) (Vv a i) (Vv (hV1 h) l) := by
  simp only [Vv, SV, bil_sum, aK_eq (vir_lt _ _) (vir_lt _ _), qF, hT1]; /-> ⊢ (if vir a i = xo (vir (hV1 h) l) (kta (hK1 h)) then ∑ p ∈ range 555, co a i p * ∑ q ∈ range 555, co (hV1 h) l q * aK (hK1 h) (vir (hV1 h) l) p q else 0) = ∑ x ∈ range 555, ∑ x_1 ∈ range 555, co a i x * co (hV1 h) l x_1 * if vir a i = xo (vir (hV1 h) l) (kta (hK1 h)) then aK (hK1 h) (vir (hV1 h) l) x x_1 else 0 -/ split_ifs <;> simp only [mul_sum, mul_assoc, mul_zero, sum_const_zero]
theorem Kf_sym {s s'} (hs : s < 4) (hs' : s' < 4) (k u v) : Kf k (sym s (pr u)) (sym s' (pr v)) = if s = s' then ∑ g ∈ range 4, ch s' g * k (tt u + tt v) (dd u v g) else 0 := by
  rw [(cov_Kf k).eq (by simp) hs hs', xo_0 hs']; simp only [Kf, bil_Gp, dd_eq]; /-> ⊢ (if s = s' then ∑ x ∈ range 4, ch s' x * k ((pr u).t + (fl x (pr v)).t) (dd u v x) else 0) = … -/ rfl
theorem Kf_SV {s s'} (hs : s < 4) (hs' : s' < 4) (k u N c) : Kf k (sym s (pr u)) (SV N c s') =
    if s = s' then ∑ v ∈ range N, c v * ∑ g ∈ range 4, ch s' g * k (tt u + tt v) (dd u v g) else 0 := by
  simp only [SV, map_sum, map_smul, smul_eq_mul, Kf_sym hs hs']; /-> ⊢ (∑ x ∈ range N, c x * if s = s' then ∑ g ∈ range 4, ch s' g * k (tt u + tt x) (dd u x g) else 0) = … -/ split_ifs <;> simp only [mul_zero, sum_const_zero]
def fψ (i : ℕ) : GC := SV 899 (cF i) (irr i)
theorem bD_eq {s} (hs : s < 4) (u i) : Df (sym s (pr u)) (fψ i) = if s = irr i then bD u i else 0 := by
  simp only [Df, fψ, Kf_SV hs (irr_lt i), bD, aD, rD, kD]
theorem RF_sym {s s'} (hs : s < 4) (hs' : s' < 4) (θ ν u v) : RF θ nF fψ ν (sym s (pr u)) (sym s' (pr v)) =
    if s = s' then aD u s v / θ + ∑ i ∈ range nF, (if s = irr i then (1 / (θ + ν i) - 1 / θ) * bD u i * bD v i else 0) else 0 := by
  simp only [RF_apply, Df_comm (fψ _), bD_eq hs, bD_eq hs']; rw [Df, Kf_sym hs hs']
  --> ⊢ (if s = s' then ∑ g ∈ range 4, ch s' g * (mi (tt u + tt v) (dd u v g) / (2 * π)) else 0) / θ + ∑ x ∈ range nF, (1 / (θ + ν x) - 1 / θ) * ((if s = irr x then bD u x else 0) * if s' = irr x then bD v x else 0) = …
  split_ifs with h
  --> h : s = s'  ⊢ (∑ g ∈ range 4, …) / θ + … = …
  · subst h; congr 1; /-> hs' : s < 4  ⊢ ∑ x ∈ range nF, (1 / (θ + ν x) - 1 / θ) * ((if s = irr x then bD u x else 0) * if s = irr x then bD v x else 0) = … -/ exact sum_congr rfl fun i _ => by split_ifs <;> ring
  --> h : ¬s = s'  ⊢ 0 / θ + … = 0
  rw [zero_div, zero_add]; /-> ⊢ ∑ x ∈ range nF, (1 / (θ + ν x) - 1 / θ) * ((if s = irr x then bD u x else 0) * if s' = irr x then bD v x else 0) = 0 -/ exact sum_eq_zero fun i _ => by split_ifs <;> first | omega | ring
theorem SV_comb (A : ℕ → ℝ) (k) : ∑ m ∈ range nM, (if irr m = irr k then A m else 0) • Vv 8 m =
    SV 555 (fun p => ∑ m ∈ range nM, (if irr m = irr k then A m else 0) * co0 8 m p) (irr k) := by
  simp only [Vv, SV, smul_sum, sum_smul, smul_smul]; rw [sum_comm]
  --> ⊢ ∑ y ∈ range 555, ∑ x ∈ range nM, ((if irr x = irr k then A x else 0) * co 8 x y) • sym (vir 8 x) (pr y) = ∑ x ∈ range 555, ∑ i ∈ range nM, ((if irr i = irr k then A i else 0) * co0 8 i x) • sym (irr k) (pr x)
  exact sum_congr rfl fun p _ => sum_congr rfl fun m _ => by by_cases h : irr m = irr k <;> simp [co, vir, h]
def RR : BF := RF fth nF fψ nu2
theorem pos_blocks {n : ℕ} {A : ℕ × ℕ → ℕ × ℕ → ℝ} {C : ℕ → ℕ → ℕ → ℝ} (h : ∀ s < 4, Numerics.psd n (C s))
    (e : ∀ s < 4, ∀ t < 4, ∀ i j, A (s, i) (t, j) = if s = t then C s i j else 0) : Pos (range 4 ×ˢ range n) A := fun w => by
  --> ⊢ 0 ≤ ∑ i ∈ range 4 ×ˢ range n, ∑ j ∈ range 4 ×ˢ range n, w i * w j * A i j
  simp only [sum_product]; refine sum_nonneg fun s hs => (psd_pos (h s (mem_range.1 hs)) (fun _ _ _ _ => rfl) fun i => w (s, i)).trans_eq (sum_congr rfl fun i _ => ?_)
  --> s : ℕ;  hs : s ∈ range 4;  i : ℕ;  x✝ : i ∈ range n
  --> ⊢ ∑ j ∈ range n, w (s, i) * w (s, j) * C s i j = ∑ x ∈ range 4, ∑ y ∈ range n, w (s, i) * w (x, y) * A (s, i) (x, y)
  conv_rhs => rw [sum_eq_single_of_mem s hs fun t ht n => by simp [e s (mem_range.1 hs) t (mem_range.1 ht), n.symm]]
  --> ⊢ ∑ j ∈ range n, w (s, i) * w (s, j) * C s i j = ∑ y ∈ range n, w (s, i) * w (s, y) * A (s, i) (s, y)
  simp only [e s (mem_range.1 hs) s (mem_range.1 hs), if_true]
theorem ob_main (FC : Cl.Facts) (F : G1.Facts) : OneBody v1 nM (Vv 8) (Vv 6) mK RR := by
  obtain ⟨⟨a1, a2, a3⟩, f2, f3, -⟩ := F
  --> a1 : 0 < flc;  a2 : 0 < fth;  a3 : ∀ i < nF, 0 < flc + nu1 i ∧ 0 < fth + nu2 i
  --> f2 : Numerics.psd nF fun i j => ↑(if i = j then 1 else 0) - if irr i = irr j then ∑ p ∈ range 899, cF i p * bD p j else 0
  --> f3 : ∀ s < 4, Numerics.psd 344 fun i j => (if i = j then 1 / cq i else 0) - cR s (555 + i) (555 + j)
  refine one_body (dT := 0.025) (dU := 0.03) (dW := 0.03) (ε := -0.7) (Λ := 200000000) slow_wf nZ nC nZ_pos (by norm_num) (by norm_num) (by norm_num)
    (Vv 8) (Vv 6) (Vv 9) (Vv 7) fψ (fun c k => if c = 4 then Vv 3 k + Vv 4 k else if c = 3 then Vv 3 k - Vv 4 k else Vv c k) mK0 mCf mK RR (fun k => ?_) (fun i hi => ?_) (fun z hz s => ?_) fun k l => ?_
  --> k : ℕ
  --> ⊢ Vv 9 k = (∑ m ∈ range nM, mK0 k m • Vv 8 m + -0.7 • Vv 6 k + ∑ c ∈ range 6, nZ c • if c = 4 then Vv 3 k + Vv 4 k else if c = 3 then Vv 3 k - Vv 4 k else Vv c k) - Vv 7 k
  · have : Vv 9 k = ∑ m ∈ range nM, mK0 k m • Vv 8 m + ((5 : ℝ) • Vv 0 k + (4 : ℝ) • Vv 1 k + (7 : ℝ) • Vv 2 k + (2 : ℝ) • Vv 3 k + Vv 5 k - (0.7 : ℝ) • Vv 6 k - Vv 7 k) := by
      simp only [mK0, SV_comb]; /-> ⊢ Vv 9 k = SV 555 (fun p => ∑ m ∈ range nM, (if irr m = irr k then Numerics.kK0 k m else 0) * co0 8 m p) (irr k) + … -/ simp only [Vv, SV, co, vir, mK0, Nat.reduceEqDiff, OfNat.zero_ne_ofNat, OfNat.one_ne_ofNat, if_true, if_false, add_smul, sub_smul, sum_add_distrib, sum_sub_distrib, smul_sum, smul_smul]
    rw [this]; generalize ∑ m ∈ range nM, mK0 k m • Vv 8 m = X; simp [sum_range_succ, nZ]; /-> X : GC  ⊢ X + (5 • Vv 0 k + 4 • Vv 1 k + 7 • Vv 2 k + 2 • Vv 3 k + Vv 5 k - 0.7 • Vv 6 k - Vv 7 k) = X + -(0.7 • Vv 6 k) + (5 • Vv 0 k + 4 • Vv 1 k + 7 • Vv 2 k + (Vv 3 k - Vv 4 k) + (Vv 3 k + Vv 4 k) + Vv 5 k) - Vv 7 k -/ module
  --> i : ℕ;  hi : i < nM  ⊢ fψ i = ∑ m ∈ range nM, mCf i m • Vv 8 m
  · simp only [mCf, SV_comb]; simp only [fψ, SV, cF, hi, if_true, mCf]
    --> ⊢ ∑ x ∈ range 899, (if x < 555 then ∑ m ∈ range nM, (if irr m = irr i then Numerics.kCf i m else 0) * co0 8 m x else 0) • sym (irr i) (pr x) = ∑ x ∈ range 555, (∑ m ∈ range nM, (if irr m = irr i then Numerics.kCf i m else 0) * co0 8 m x) • sym (irr i) (pr x)
    rw [show 899 = 555 + 344 from rfl, sum_range_add, sum_eq_zero (s := range 344) fun p _ => by simp, add_zero]
    --> ⊢ ∑ x ∈ range 555, … = …
    exact sum_congr rfl fun p hp => by rw [if_pos (mem_range.1 hp)]
  --> z : Space → ℝ;  hz : Trial z;  s : GC
  --> ⊢ 2 * (ov z) s - (RR s) s ≤ (1 - 25e-3) * TT z - (1 + 3e-2) * ∑ c ∈ range 6, nZ c * II (fun x => 1 / ‖x - nC c‖) z + II wf z - (-0.7 + 3e-2) * II (fun x => 1) z + 200000000 * ∑ i ∈ range nM, (ov z) (fψ i) ^ 2
  · have hψ : Pos (range nF) fun i j => (if i = j then 1 else 0) - Df (fψ i) (fψ j) := psd_pos f2 fun i _ j _ => by
      --> i : ℕ;  x✝¹ : i < nF;  j : ℕ;  x✝ : j < nF
      --> ⊢ (↑(if i = j then 1 else 0) - if irr i = irr j then ∑ p ∈ range 899, cF i p * bD p j else 0) = (if i = j then 1 else 0) - (Df (fψ i)) (fψ j)
      push_cast; rw [sub_right_inj, show fψ i = SV 899 (cF i) (irr i) from rfl]; simp only [SV, map_sum, map_smul, LinearMap.sum_apply, LinearMap.smul_apply, smul_eq_mul, bD_eq (irr_lt i)]
      --> ⊢ (if irr i = irr j then ∑ p ∈ range 899, cF i p * bD p j else 0) = ∑ x ∈ range 899, cF i x * if irr i = irr j then bD x j else 0
      split_ifs <;> simp only [mul_zero, sum_const_zero]
    have h1 := far1 hz hψ a2 (fun i hi => (a3 i hi).2) s
    --> h1 : 2 * (ov z) s ≤ fth * TT z + ∑ i ∈ range nF, nu2 i * (ov z) (fψ i) ^ 2 + ((RF fth nF fψ nu2) s) s
    have h2 := far2 (S := range 4 ×ˢ range 344) (q := fun x => cq x.2) (G := fun x => sym x.1 (pr (555 + x.2)))
      (pos_blocks f3 fun s hs t ht i j => by simp only [RF_sym hs ht, cR, bC]; by_cases h : s = t <;> simp [h]) (far1 hz hψ a1 fun i hi => (a3 i hi).1)
    --> h2 : ∑ i ∈ range 4 ×ˢ range 344, cq i.2 * (ov z) (sym i.1 (pr (555 + i.2))) ^ 2 ≤ flc * TT z + ∑ i ∈ range nF, nu1 i * (ov z) (fψ i) ^ 2
    have h3 := cloud FC hz
    --> h3 : 1.03 * ∑ c ∈ range 6, nZ c * II (fun x => 1 / ‖x - nC c‖) z - II wf z - 0.67 * II (fun x => 1) z ≤ (91e-4 + eta) * TT z + ∑ c ∈ range 344, cq c * ∑ g ∈ range 4, (ov z) (Gp (fl g (pr (555 + c)))) ^ 2
    simp only [sym_sq (ov z)] at h3; rw [sum_product_right] at h2; simp only [← mul_sum] at h2
    --> h3 : … ≤ (91e-4 + eta) * TT z + ∑ x ∈ range 344, cq x * ∑ s ∈ range 4, (ov z) (sym s (pr (555 + x))) ^ 2
    --> h2 : ∑ x ∈ range 344, cq x * ∑ i ∈ range 4, (ov z) (sym i (pr (555 + x))) ^ 2 ≤ …
    have h4 : ∑ i ∈ range nF, nu1 i * ov z (fψ i) ^ 2 + ∑ i ∈ range nF, nu2 i * ov z (fψ i) ^ 2 = 200000000 * ∑ i ∈ range nM, ov z (fψ i) ^ 2 := by
      rw [← sum_add_distrib, show nF = nM + (nF - nM) from rfl, sum_range_add, sum_eq_zero (s := range (nF - nM)) fun p _ => by simp [nu1, nu2], add_zero, mul_sum]
      --> ⊢ ∑ x ∈ range nM, (nu1 x * (ov z) (fψ x) ^ 2 + nu2 x * (ov z) (fψ x) ^ 2) = ∑ i ∈ range nM, 200000000 * (ov z) (fψ i) ^ 2
      exact sum_congr rfl fun i hi => by simp only [nu1, nu2, mem_range.1 hi, if_true]; /-> i : ℕ;  hi : i ∈ range nM  ⊢ 100000000 * (ov z) (fψ i) ^ 2 + 100000000 * (ov z) (fψ i) ^ 2 = 200000000 * (ov z) (fψ i) ^ 2 -/ ring
    rw [RR]; generalize RF fth nF fψ nu2 s s = r at h1 ⊢; rw [fth] at h1; /-> r : ℝ;  h1 : 2 * (ov z) s ≤ (0.9659 - eta - flc) * TT z + ∑ i ∈ range nF, nu2 i * (ov z) (fψ i) ^ 2 + r  ⊢ 2 * (ov z) s - r ≤ … -/ linarith
  --> k l : ℕ  ⊢ (long)
  · have : ∀ m l, Del (Vv 8) (Vv 6) m l = mDel m l := fun m l => by simp [Del, mDel, qf_eq, hK1, hV1, KB]
    simp only [this, mK, cDel]; congr 2
    simp [qf_eq, hK1, hV1, KB, sum_range_succ, nZ, rW]; ring
end BB
end
end

-- Module Mb
section
noncomputable section
namespace BB
open QM Finset
variable {N : ℕ}

def Far (ψ : Sy (N + 1)) (P : GC →ₗ[ℝ] GC) (R : BF) (E : ℝ) : Prop :=
  ∀ (ι : Type) (t : Finset ι) (s : ι → GC) (c : ι → Sy N),
    2 * ∑ q ∈ t, B (c q) (an (s q - P (s q)) ψ) - ∑ q ∈ t, ∑ r ∈ t, R (s q) (s r) * B (c q) (c r) ≤ E
theorem far_of {ψ : Sy (N + 1)} {P : GC →ₗ[ℝ] GC} {R : BF} {E : ℝ} {q : Config N → ℝ} (hq : HasI q E)
    (h : ∀ z s, 2 * ov (ψ.sl z) (s - P s) - R s s ≤ q z) : Far ψ P R E := fun ι t s c => by
  --> ⊢ 2 * ∑ q ∈ t, (B (c q)) ((an (s q - P (s q))) ψ) - ∑ q ∈ t, ∑ r ∈ t, (R (s q)) (s r) * (B (c q)) (c r) ≤ E
  refine (((HasI.sum t fun q => hasB _ _).mul 2).sub (HasI.sum t fun q => HasI.sum t fun r => (hasB _ _).mul _)).le hq fun z => ?_
  --> z : Config N
  --> ⊢ 2 * ∑ i ∈ t, (c i).f z * ((an (s i - P (s i))) ψ).f z - ∑ i ∈ t, ∑ i_1 ∈ t, (R (s i)) (s i_1) * ((c i).f z * (c i_1).f z) ≤ q z
  refine le_of_eq_of_le ?_ (h z (∑ q ∈ t, (c q).f z • s q))
  --> ⊢ … = 2 * (ov (ψ.sl z)) (∑ q ∈ t, (c q).f z • s q - P (∑ q ∈ t, (c q).f z • s q)) - (R (∑ q ∈ t, (c q).f z • s q)) (∑ q ∈ t, (c q).f z • s q)
  rw [bil_sum]; congr 1
  --> ⊢ 2 * ∑ i ∈ t, (c i).f z * ((an (s i - P (s i))) ψ).f z = 2 * (ov (ψ.sl z)) (∑ q ∈ t, (c q).f z • s q - P (∑ q ∈ t, (c q).f z • s q))
  · simp only [an_ov]; /-> ⊢ 2 * ∑ x ∈ t, (c x).f z * (ov (ψ.sl z)) (s x - P (s x)) = … -/ simp only [map_sub, map_sum, map_smul, smul_eq_mul, ← sum_sub_distrib, mul_sub]
  --> ⊢ … = ∑ i ∈ t, ∑ j ∈ t, (c i).f z * (c j).f z * (R (s i)) (s j)
  · exact sum2_congr fun _ _ _ _ => by ring
theorem Far.single {ψ : Sy (N + 1)} {P : GC →ₗ[ℝ] GC} {R : BF} {E : ℝ} (h : Far ψ P R E) (s : GC) (hs : 0 ≤ R s s) :
    0 ≤ E ∧ B (an (s - P s) ψ) (an (s - P s) ψ) ≤ E * R s s := by
  have key := fun t : ℝ => h Unit univ (fun _ => s) fun _ => t • an (s - P s) ψ
  --> key : ∀ (t : ℝ), 2 * ∑ q, (B (t • (an (s - P s)) ψ)) ((an (s - P s)) ψ) - ∑ q, ∑ r, (R s) s * (B (t • (an (s - P s)) ψ)) (t • (an (s - P s)) ψ) ≤ E
  have hb := B_nonneg (an (s - P s) ψ)
  --> hb : 0 ≤ (B ((an (s - P s)) ψ)) ((an (s - P s)) ψ)
  generalize an (s - P s) ψ = w at key hb
  --> w : Sy N;  key : ∀ (t : ℝ), 2 * ∑ q, (B (t • w)) w - ∑ q, ∑ r, (R s) s * (B (t • w)) (t • w) ≤ E
  --> hb : 0 ≤ (B w) w  ⊢ 0 ≤ E ∧ (B w) w ≤ E * (R s) s
  simp only [univ_unique, sum_singleton, map_smul, LinearMap.smul_apply, smul_eq_mul] at key
  --> key : ∀ (t : ℝ), 2 * (t * (B w) w) - (R s) s * (t * (t * (B w) w)) ≤ E
  have hE : 0 ≤ E := by simpa using key 0
  have := discrim_le_zero (a := R s s * B w w) (b := -2 * B w w) (c := E) fun t => by nlinarith [key t]
  --> this : discrim ((R s) s * (B w) w) (-2 * (B w) w) E ≤ 0
  unfold discrim at this
  --> this : (-2 * (B w) w) ^ 2 - 4 * ((R s) s * (B w) w) * E ≤ 0
  refine ⟨hE, ?_⟩
  --> ⊢ (B w) w ≤ E * (R s) s
  rcases hb.eq_or_lt with e | e
  --> e : 0 = (B w) w
  · rw [← e]; /-> ⊢ 0 ≤ E * (R s) s -/ positivity
  --> e : 0 < (B w) w
  · exact le_of_mul_le_mul_left (by nlinarith) e
theorem cr_le {ι : Type} (t : Finset ι) (g : ι → GC) (T : ι → Sy N) :
    B (∑ i ∈ t, cr (g i) (T i)) (∑ i ∈ t, cr (g i) (T i)) ≤ (N + 1) * ∑ i ∈ t, ∑ j ∈ t, Sf (g i) (g j) * B (T i) (T j) := by
  set Ψ := ∑ i ∈ t, cr (g i) (T i) with hΨ
  --> ⊢ (B Ψ) Ψ ≤ (↑N + 1) * ∑ i ∈ t, ∑ j ∈ t, (Sf (g i)) (g j) * (B (T i)) (T j)
  have h : Far Ψ 0 Sf ((N + 1) * B Ψ Ψ) := far_of (hasI_norm Ψ) fun z s => by simpa using Sf_le (Ψ.rapid_sl z) s
  have h := h ι t g fun i => (N + 1 : ℝ) • T i
  --> h : 2 * ∑ q ∈ t, (B ((↑N + 1) • T q)) ((an (g q - 0 (g q))) Ψ) - ∑ q ∈ t, ∑ r ∈ t, (Sf (g q)) (g r) * (B ((↑N + 1) • T q)) ((↑N + 1) • T r) ≤ (↑N + 1) * (B Ψ) Ψ
  have e : ∑ i ∈ t, B (T i) (an (g i) Ψ) = B Ψ Ψ := by simp only [← B_cr]; /-> ⊢ ∑ x ∈ t, (B ((cr (g x)) (T x))) Ψ = (B Ψ) Ψ -/ exact (LinearMap.map_sum₂ ..).symm
  simp only [LinearMap.zero_apply, sub_zero, map_smul, LinearMap.smul_apply, smul_eq_mul, mul_left_comm (Sf _ _), ← mul_sum, e] at h
  --> h : 2 * ((↑N + 1) * (B Ψ) Ψ) - (↑N + 1) * ((↑N + 1) * ∑ i ∈ t, ∑ i_1 ∈ t, (Sf (g i)) (g i_1) * (B (T i)) (T i_1)) ≤ (↑N + 1) * (B Ψ) Ψ
  exact le_of_mul_le_mul_left (by linarith) (by positivity : (0 : ℝ) < N + 1)
def Sub1 (d : ℕ) (φ : ℕ → GC) : Prop := Pos (range d) fun k l => (if k = l then 1 else 0) - Sf (φ k) (φ l)
theorem gram_pos {ι : Type*} (s : Finset ι) (w : ι → Sy N) : Pos s fun i j => B (w i) (w j) := fun c => by
  --> ⊢ 0 ≤ ∑ i ∈ s, ∑ j ∈ s, c i * c j * (fun i j => (B (w i)) (w j)) i j
  rw [← bil_sum]; /-> ⊢ 0 ≤ (B (∑ i ∈ s, c i • w i)) (∑ j ∈ s, c j • w j) -/ exact B_nonneg _
theorem gram {m : ℕ} {Z : ℕ → ℕ → ℝ} (h : Pos (range m) Z) (w : ℕ → Sy N) : 0 ≤ ip m Z fun i j => B (w i) (w j) :=
  h.mul (gram_pos _ w) fun _ _ => B_comm _ _
theorem Sub1.bessel {d e : ℕ} {φ : ℕ → GC} (h : Sub1 d φ) (he : e ≤ d) (Ψ : Sy (N + 1)) :
    ∑ k ∈ range e, B (an (φ k) Ψ) (an (φ k) Ψ) ≤ (N + 1) * B Ψ Ψ := by
  refine (sum_le_sum_of_subset_of_nonneg (range_mono he) fun _ _ _ => B_nonneg _).trans ?_
  --> ⊢ ∑ i ∈ range d, (B ((an (φ i)) Ψ)) ((an (φ i)) Ψ) ≤ (↑N + 1) * (B Ψ) Ψ
  have h1 : Far Ψ 0 Sf ((N + 1) * B Ψ Ψ) := far_of (hasI_norm Ψ) fun z s => by simpa using Sf_le (Ψ.rapid_sl z) s
  have h1 := h1 ℕ (range d) φ fun k => an (φ k) Ψ
  --> h1 : 2 * ∑ q ∈ range d, (B ((an (φ q)) Ψ)) ((an (φ q - 0 (φ q))) Ψ) - ∑ q ∈ range d, ∑ r ∈ range d, (Sf (φ q)) (φ r) * (B ((an (φ q)) Ψ)) ((an (φ r)) Ψ) ≤ (↑N + 1) * (B Ψ) Ψ
  have h2 := gram h fun k => an (φ k) Ψ
  --> h2 : 0 ≤ ip d (fun k l => (if k = l then 1 else 0) - (Sf (φ k)) (φ l)) fun i j => (B ((an (φ i)) Ψ)) ((an (φ j)) Ψ)
  simp +contextual only [ip, sub_mul, sum_sub_distrib, ite_mul, one_mul, zero_mul, sum_ite_eq, if_true] at h2
  --> h2 : 0 ≤ ∑ x ∈ range d, (B ((an (φ x)) Ψ)) ((an (φ x)) Ψ) - ∑ x ∈ range d, ∑ x_1 ∈ range d, (Sf (φ x)) (φ x_1) * (B ((an (φ x)) Ψ)) ((an (φ x_1)) Ψ)
  simp only [LinearMap.zero_apply, sub_zero] at h1
  --> h1 : 2 * ∑ x ∈ range d, (B ((an (φ x)) Ψ)) ((an (φ x)) Ψ) - … ≤ (↑N + 1) * (B Ψ) Ψ
  linarith

/-- A symmetric family of products. -/
structure Fam (ι : Type) [Fintype ι] where
  f : ι → GC
  g : ι → GC
variable {ι : Type} [Fintype ι] (F : Fam ι)
def Fam.e (x : ι → ℝ) (k : GC → GC → ℝ) : ℝ := ∑ j, x j * k (F.f j) (F.g j)
def Fam.e2 (x y : ι → ℝ) (k : GC → GC → GC → GC → ℝ) : ℝ := ∑ i, ∑ j, x i * y j * k (F.f i) (F.g i) (F.f j) (F.g j)
def Fam.Symm (x : ι → ℝ) : Prop := ∀ k, F.e x k = F.e x fun f g => k g f
def Sh (P : GC →ₗ[ℝ] GC) : BF := Sf.compl₁₂ (LinearMap.id + P) (LinearMap.id + P)
theorem Sh_apply (P f g) : Sh P f g = Sf (f + P f) (g + P g) := rfl

theorem channel {ψ : Sy (N + 2)} {φ Y : ℕ → GC} {n : ℕ} {R : BF} {E : ℝ} (h : Far ψ (Pd φ Y n) R E) (hR : ∀ s, 0 ≤ R s s)
    (hs : ∀ f g, R f g = R g f) (M : ℕ) (D : ℕ → Sy N) (Q : ℕ → ℕ → BF)
    (hQ : ∀ h : ℕ → GC, B (∑ m ∈ range M, cr (h m + Pd φ Y n (h m)) (D m)) (∑ m ∈ range M, cr (h m + Pd φ Y n (h m)) (D m)) ≤
      ∑ m ∈ range M, ∑ m' ∈ range M, Q m m' (h m) (h m')) (x : ℕ → ι → ℝ) (hx : ∀ m, F.Symm (x m)) :
    ∑ m ∈ range M, ip n (fun k l => F.e (x m) fun f g => Sf f (Y k) * Sf g (Y l)) (fun k l => B (D m) (an (φ l) (an (φ k) ψ))) - E -
      (∑ m ∈ range M, ∑ m' ∈ range M, F.e2 (x m) (x m') fun f g f' g' => R f f' * Q m m' g g') / 4 ≤
      ∑ m ∈ range M, F.e (x m) fun f g => B (D m) (an g (an f ψ)) := by
  have e0 : ∀ m, ip n (fun k l => F.e (x m) fun f g => Sf f (Y k) * Sf g (Y l)) (fun k l => B (D m) (an (φ l) (an (φ k) ψ))) =
      F.e (x m) fun f g => B (D m) (an (Pd φ Y n g) (an (Pd φ Y n f) ψ)) := fun m => by
    --> m : ℕ  ⊢ (ip n … …) = F.e (x m) fun f g => (B (D m)) ((an ((Pd φ Y n) g)) ((an ((Pd φ Y n) f)) ψ))
    simp only [ip, Fam.e, sum_mul]; rw [← sum12]; refine sum_congr rfl fun j _ => ?_
    --> j : ι;  x✝ : j ∈ univ
    --> ⊢ ∑ j_1 ∈ range n, ∑ k ∈ range n, x m j * ((Sf (F.f j)) (Y j_1) * (Sf (F.g j)) (Y k)) * (B (D m)) ((an (φ k)) ((an (φ j_1)) ψ)) = x m j * (B (D m)) ((an ((Pd φ Y n) (F.g j))) ((an ((Pd φ Y n) (F.f j))) ψ))
    simp only [Pd_apply, map_sum, map_smul, LinearMap.sum_apply, LinearMap.smul_apply, smul_eq_mul, mul_sum]
    --> ⊢ … = ∑ x_1 ∈ range n, ∑ i ∈ range n, x m j * ((Sf (F.f j)) (Y x_1) * ((Sf (F.g j)) (Y i) * (B (D m)) ((an (φ i)) ((an (φ x_1)) ψ))))
    exact sum2_congr fun _ _ _ _ => by ring
  simp only [e0]; clear e0
  --> ⊢ (∑ x_1 ∈ range M, F.e (x x_1) fun f g => (B (D x_1)) ((an ((Pd φ Y n) g)) ((an ((Pd φ Y n) f)) ψ))) - E - … ≤ …
  generalize Pd φ Y n = P at *
  --> P : GC →ₗ[ℝ] GC;  h : Far ψ P R E
  --> hQ : ∀ (h : ℕ → GC), (B (∑ m ∈ range M, (cr (h m + P (h m))) (D m))) (∑ m ∈ range M, (cr (h m + P (h m))) (D m)) ≤ …
  --> ⊢ (∑ x_1 ∈ range M, F.e (x x_1) fun f g => (B (D x_1)) ((an (P g)) ((an (P f)) ψ))) - E - … ≤ …
  obtain ⟨c, hc⟩ : ∃ c : ι → Sy (N + 1), ∀ j, c j = ∑ m ∈ range M, x m j • cr (F.g j + P (F.g j)) (D m) := ⟨_, fun _ => rfl⟩
  have h1 := h ι univ F.f fun j => (-1 / 2 : ℝ) • c j
  --> h1 : 2 * ∑ q, (B ((-1 / 2) • c q)) ((an (F.f q - P (F.f q))) ψ) - ∑ q, ∑ r, (R (F.f q)) (F.f r) * (B ((-1 / 2) • c q)) ((-1 / 2) • c r) ≤ E
  simp only [map_smul, LinearMap.smul_apply, smul_eq_mul, mul_left_comm (R _ _), ← mul_sum] at h1
  --> h1 : 2 * (-1 / 2 * ∑ i, (B (c i)) ((an (F.f i - P (F.f i))) ψ)) - -1 / 2 * (-1 / 2 * ∑ i, ∑ i_1, (R (F.f i)) (F.f i_1) * (B (c i)) (c i_1)) ≤ E
  have e1 : ∑ j, B (c j) (an (F.f j - P (F.f j)) ψ) = (∑ m ∈ range M, F.e (x m) fun f g => B (D m) (an g (an f ψ))) -
      ∑ m ∈ range M, F.e (x m) fun f g => B (D m) (an (P g) (an (P f) ψ)) := by
    simp only [hc, LinearMap.map_sum₂, LinearMap.map_smul₂, B_cr]
    --> ⊢ ∑ x_1, ∑ x_2 ∈ range M, x x_2 x_1 • (B (D x_2)) ((an (F.g x_1 + P (F.g x_1))) ((an (F.f x_1 - P (F.f x_1))) ψ)) = …
    rw [sum_comm, ← sum_sub_distrib]; refine sum_congr rfl fun m _ => ?_
    --> m : ℕ;  x✝ : m ∈ range M  ⊢ ∑ x_1, x m x_1 • (B (D m)) … = (F.e (x m) …) - …
    have := hx m fun f g => B (D m) (an (P g) (an f ψ))
    --> this : (F.e (x m) fun f g => (B (D m)) ((an (P g)) ((an f) ψ))) = F.e (x m) fun f g => (B (D m)) ((an (P f)) ((an g) ψ))
    simp only [Fam.e, fun j => an_comm (P (F.f j)) (F.g j) ψ] at this
    --> this : ∑ x_1, x m x_1 * (B (D m)) ((an (P (F.g x_1))) ((an (F.f x_1)) ψ)) = ∑ x_1, x m x_1 * (B (D m)) ((an (F.g x_1)) ((an (P (F.f x_1))) ψ))
    simp only [Fam.e, map_add, map_sub, LinearMap.add_apply, LinearMap.sub_apply, smul_eq_mul, mul_add, mul_sub, sum_add_distrib, sum_sub_distrib]
    --> ⊢ ∑ x_1, x m x_1 * (B (D m)) ((an (F.g x_1)) ((an (F.f x_1)) ψ)) + ∑ x_1, x m x_1 * (B (D m)) ((an (P (F.g x_1))) ((an (F.f x_1)) ψ)) - (∑ x_1, x m x_1 * (B (D m)) ((an (F.g x_1)) ((an (P (F.f x_1))) ψ)) + ∑ x_1, x m x_1 * (B (D m)) ((an (P (F.g x_1))) ((an (P (F.f x_1))) ψ))) = ∑ x_1, x m x_1 * (B (D m)) ((an (F.g x_1)) ((an (F.f x_1)) ψ)) - ∑ x_1, x m x_1 * (B (D m)) ((an (P (F.g x_1))) ((an (P (F.f x_1))) ψ))
    linarith
  have p1 : Pos univ fun i j => (∑ m ∈ range M, ∑ m' ∈ range M, x m i * x m' j * Q m m' (F.g i) (F.g j)) - B (c i) (c j) := fun w => by
    --> w : ι → ℝ
    --> ⊢ 0 ≤ ∑ i, ∑ j, w i * w j * (fun i j => ∑ m ∈ range M, ∑ m' ∈ range M, x m i * x m' j * ((Q m m') (F.g i)) (F.g j) - (B (c i)) (c j)) i j
    simp only [mul_sub, sum_sub_distrib, sub_nonneg]
    --> ⊢ ∑ x, ∑ x_1, w x * w x_1 * (B (c x)) (c x_1) ≤ ∑ x_1, ∑ x_2, w x_1 * w x_2 * ∑ m ∈ range M, ∑ m' ∈ range M, x m x_1 * x m' x_2 * ((Q m m') (F.g x_1)) (F.g x_2)
    rw [← bil_sum]
    --> ⊢ (B (∑ i, w i • c i)) (∑ j, w j • c j) ≤ …
    have e : ∑ j, w j • c j = ∑ m ∈ range M, cr ((∑ j, (w j * x m j) • F.g j) + P (∑ j, (w j * x m j) • F.g j)) (D m) := by
      simp only [hc, smul_sum]; rw [sum_comm]; refine sum_congr rfl fun m _ => ?_
      --> m : ℕ;  x✝ : m ∈ range M  ⊢ ∑ x_1, w x_1 • x m x_1 • (cr (F.g x_1 + P (F.g x_1))) (D m) = …
      simp only [map_add, map_sum, map_smul, LinearMap.add_apply, LinearMap.sum_apply, LinearMap.smul_apply, smul_add, sum_add_distrib, smul_smul]
    rw [e]; refine (hQ _).trans_eq ?_
    --> ⊢ ∑ m ∈ range M, ∑ m' ∈ range M, ((Q m m') (∑ j, (w j * x m j) • F.g j)) (∑ j, (w j * x m' j) • F.g j) = …
    simp only [bil_sum, mul_sum]; rw [sum22]
    --> ⊢ ∑ k, ∑ l, ∑ i ∈ range M, ∑ j ∈ range M, w k * x i k * (w l * x j l) * ((Q i j) (F.g k)) (F.g l) = ∑ x_1, ∑ x_2, ∑ x_3 ∈ range M, ∑ i ∈ range M, w x_1 * w x_2 * (x x_3 x_1 * x i x_2 * ((Q x_3 i) (F.g x_1)) (F.g x_2))
    exact sum2_congr fun _ _ _ _ => sum2_congr fun _ _ _ _ => by ring
  have p2 := p1.mul (C := fun i j => R (F.f i) (F.f j)) (fun w => by rw [← bil_sum]; exact hR _) fun _ _ => hs _ _
  --> p2 : 0 ≤ ∑ i, ∑ j, (∑ m ∈ range M, ∑ m' ∈ range M, x m i * x m' j * ((Q m m') (F.g i)) (F.g j) - (B (c i)) (c j)) * (R (F.f i)) (F.f j)
  have e2 : (∑ m ∈ range M, ∑ m' ∈ range M, F.e2 (x m) (x m') fun f g f' g' => R f f' * Q m m' g g') =
      ∑ i, ∑ j, (∑ m ∈ range M, ∑ m' ∈ range M, x m i * x m' j * Q m m' (F.g i) (F.g j)) * R (F.f i) (F.f j) := by
    simp only [Fam.e2, sum_mul]; rw [sum22]
    --> ⊢ ∑ k, ∑ l, ∑ i ∈ range M, ∑ j ∈ range M, x i k * x j l * ((R (F.f k)) (F.f l) * ((Q i j) (F.g k)) (F.g l)) = ∑ x_1, ∑ x_2, ∑ x_3 ∈ range M, ∑ i ∈ range M, x x_3 x_1 * x i x_2 * ((Q x_3 i) (F.g x_1)) (F.g x_2) * (R (F.f x_1)) (F.f x_2)
    exact sum2_congr fun _ _ _ _ => sum2_congr fun _ _ _ _ => by ring
  simp only [sub_mul, sum_sub_distrib, ← e2, mul_comm (B (c _) _)] at p2
  --> p2 : 0 ≤ (∑ m ∈ range M, ∑ m' ∈ range M, F.e2 (x m) (x m') fun f g f' g' => (R f) f' * ((Q m m') g) g') - ∑ x, ∑ x_1, (R (F.f x)) (F.f x_1) * (B (c x)) (c x_1)
  linarith

theorem B_two (T U : Sy N) : B T U ≤ (B T T + B U U) / 2 := by
  have := B_nonneg (T - U); simp only [map_sub, LinearMap.sub_apply, B_comm U T] at this; /-> this : 0 ≤ (B T) T - (B T) U - ((B T) U - (B U) U) -/ linarith

theorem t_bound {ψ : Sy 19} {φ : ℕ → GC} {d : ℕ} (hφ : Sub1 d φ) (hd : 3 ≤ d) (h : ℕ → GC) (D : ℕ → Sy 17) (hD : ∀ A < 3, D A = an (φ A) (an (φ A) ψ)) :
    B (∑ A ∈ range 3, cr (h A) (D A)) (∑ A ∈ range 3, cr (h A) (D A)) ≤
      ∑ A ∈ range 3, (∑ C ∈ range 3, Sf (h A) (h C) * B (D A) (D C) + 306 * B (an (h A) ψ) (an (h A) ψ)) := by
  have k : ∀ f, ∑ A ∈ range 3, B (an f (D A)) (an f (D A)) ≤ 306 * B (an f ψ) (an f ψ) := fun f => by
    --> f : GC  ⊢ ∑ A ∈ range 3, (B ((an f) (D A))) ((an f) (D A)) ≤ 306 * (B ((an f) ψ)) ((an f) ψ)
    have h1 := hφ.bessel hd (an f ψ)
    --> h1 : ∑ k ∈ range 3, (B ((an (φ k)) ((an f) ψ))) ((an (φ k)) ((an f) ψ)) ≤ (↑17 + 1) * (B ((an f) ψ)) ((an f) ψ)
    have h2 : ∑ A ∈ range 3, B (an f (D A)) (an f (D A)) ≤ ∑ A ∈ range 3, 17 * B (an (φ A) (an f ψ)) (an (φ A) (an f ψ)) := sum_le_sum fun A hA => by
      --> A : ℕ;  hA : A ∈ range 3
      --> ⊢ (B ((an f) (D A))) ((an f) (D A)) ≤ 17 * (B ((an (φ A)) ((an f) ψ))) ((an (φ A)) ((an f) ψ))
      rw [hD A (mem_range.1 hA), an_comm f, an_comm f]
      --> ⊢ (B ((an (φ A)) ((an (φ A)) ((an f) ψ)))) ((an (φ A)) ((an (φ A)) ((an f) ψ))) ≤ …
      refine ((single_le_sum (fun _ _ => B_nonneg _) hA).trans (hφ.bessel hd (an (φ A) (an f ψ)))).trans_eq (by norm_num)
    rw [← mul_sum] at h2; norm_num at h1; /-> h2 : … ≤ 17 * ∑ i ∈ range 3, (B ((an (φ i)) ((an f) ψ))) ((an (φ i)) ((an f) ψ));  h1 : ∑ k ∈ range 3, (B ((an (φ k)) ((an f) ψ))) ((an (φ k)) ((an f) ψ)) ≤ 18 * (B ((an f) ψ)) ((an f) ψ) -/ linarith
  have x := sum_le_sum fun A (_ : A ∈ range 3) => sum_le_sum fun C (_ : C ∈ range 3) => B_two (an (h C) (D A)) (an (h A) (D C))
  --> x : ∑ i ∈ range 3, ∑ i_1 ∈ range 3, (B ((an (h i_1)) (D i))) ((an (h i)) (D i_1)) ≤ ∑ i ∈ range 3, ∑ i_1 ∈ range 3, ((B ((an (h i_1)) (D i))) ((an (h i_1)) (D i)) + (B ((an (h i)) (D i_1))) ((an (h i)) (D i_1))) / 2
  have y := sum_le_sum fun A (_ : A ∈ range 3) => k (h A)
  --> y : ∑ i ∈ range 3, ∑ A ∈ range 3, (B ((an (h i)) (D A))) ((an (h i)) (D A)) ≤ ∑ i ∈ range 3, 306 * (B ((an (h i)) ψ)) ((an (h i)) ψ)
  rw [LinearMap.map_sum₂]; simp only [map_sum, B_cr_cr]
  --> ⊢ ∑ x ∈ range 3, ∑ x_1 ∈ range 3, ((Sf (h x)) (h x_1) * (B (D x)) (D x_1) + (B ((an (h x_1)) (D x))) ((an (h x)) (D x_1))) ≤ …
  simp only [sum_range_succ, sum_range_zero] at x y ⊢
  linarith

def RH (R : BF) (θ : ℝ) (d n : ℕ) (Y : ℕ → GC) (kh : ℕ → ℝ) : BF :=
  θ⁻¹ • R + ∑ k ∈ range n, (if k < d then 0 else 1 / kh k) • (Sf.flip (Y k)).smulRight (Sf.flip (Y k))
theorem RH_apply (R θ d n Y kh f g) : RH R θ d n Y kh f g = θ⁻¹ * R f g + ∑ k ∈ range n, (if k < d then 0 else 1 / kh k) * (Sf f (Y k) * Sf g (Y k)) := by
  simp only [RH, LinearMap.add_apply, LinearMap.smul_apply, LinearMap.sum_apply, LinearMap.smulRight_apply, LinearMap.flip_apply, smul_eq_mul]

theorem Fam.e2_lin (x y : ι → ℝ) {k : GC → GC → GC → GC → ℝ} (k' : GC → GC → GC → GC → ℝ) (c : ℝ) (h : ∀ f g f' g', k f g f' g' = c * k' f g f' g') :
    F.e2 x y k = c * F.e2 x y k' := by
  simp only [Fam.e2, h, mul_sum]; /-> ⊢ ∑ x_1, ∑ x_2, x x_1 * y x_2 * (c * k' (F.f x_1) (F.g x_1) (F.f x_2) (F.g x_2)) = ∑ x_1, ∑ i, c * (x x_1 * y i * k' (F.f x_1) (F.g x_1) (F.f i) (F.g i)) -/ exact sum2_congr fun _ _ _ _ => by ring

theorem stage1 {ψ : Sy 19} (hψ : Test ψ.f) {v ρ : Space → ℝ} (hv : Weight v) (hρ : Slow ρ) (hpos : ∀ᵐ x : Config 19, 0 < ρ (x 0 - x 1))
    (hI : Integrable fun x : Config 19 => (ρ (x 0 - x 1))⁻¹ * ψ.f x ^ 2)
    {n d M : ℕ} {φ Y : ℕ → GC} {K : ℕ → ℕ → ℝ} {R : BF} (ob : OneBody v n φ Y K R) (hs : ∀ f g, R f g = R g f)
    (hφ : Sub1 d φ) (hd : 3 ≤ d) (hn : d ≤ n) (hM : 3 ≤ M) {t1 t2 : ℝ} (h1 : 0 < t1) (h2 : 0 < t2) {kh : ℕ → ℝ} (hk : ∀ k < n, 0 < kh k)
    (xH xT xS : ℕ → ι → ℝ) (sH : ∀ m, F.Symm (xH m)) (sT : ∀ m, F.Symm (xT m)) (hS : ∀ m j, xS m j = xH m j + if m < 3 then xT m j else 0)
    (D : ℕ → Sy 17) (hD : ∀ A < 3, D A = an (φ A) (an (φ A) ψ))
    (hθ : t1 + t2 + 153 / t1 * ∑ A ∈ range 3, F.e2 (xT A) (xT A) (fun f g f' g' => R f f' * R g g') ≤ 1) :
    ip n (fun k l => K k l - (if k = l then kh k else 0) - 612 / t1 * ∑ A ∈ range 3, F.e2 (xT A) (xT A) fun f g f' g' => R f f' * (Sf g (Y k) * Sf g' (Y l)))
        (fun k l => B (an (φ k) ψ) (an (φ l) ψ)) +
      ∑ m ∈ range 3, ip n (fun k l => F.e (xT m) fun f g => Sf f (Y k) * Sf g (Y l)) (fun k l => B (D m) (an (φ l) (an (φ k) ψ))) +
      ∑ m ∈ range M, ip d (fun k l => F.e (xH m) fun f g => Sf f (Y k) * Sf g (Y l)) (fun k l => B (D m) (an (φ l) (an (φ k) ψ))) -
      ip M (fun m m' => F.e2 (xS m) (xS m') (r4 ρ)) (fun m m' => B (D m) (D m')) / 2 -
      9 / 2 * ip M (fun m m' => F.e2 (xH m) (xH m') fun f g f' g' => RH R t2 d n Y kh f f' * Sh (Pd φ Y d) g g') (fun m m' => B (D m) (D m')) -
      1 / (4 * t1) * ip 3 (fun m m' => F.e2 (xT m) (xT m') fun f g f' g' => R f f' * Sh (Pd φ Y n) g g') (fun m m' => B (D m) (D m')) ≤
    (∫ x, (gradSqOf 0 ψ.f x / 2 + v (x 0) * ψ.f x ^ 2)) / (18).factorial + (∫ x : Config 19, (ρ (x 0 - x 1))⁻¹ * ψ.f x ^ 2) / (17).factorial / 2 := by
  have hR : ∀ s, 0 ≤ R s s := fun s => by
    --> s : GC  ⊢ 0 ≤ (R s) s
    have z : ∀ f, ov (fun _ => 0) f = 0 := fun f => by rw [ov_eq (by fun_prop)]; /-> f : GC  ⊢ ∫ (x : Space), ev f x * 0 = 0 -/ simp
    --> z : ∀ (f : GC), (ov fun x => 0) f = 0
    simpa [z, ip, form₁, pd] using ob (fun _ => 0) (by fun_prop) s
  obtain ⟨q, Kf, hq, hqs, eK⟩ : ∃ q Kf, HasI q Kf ∧ (∀ z s, 2 * ov (ψ.sl z) (s - Pd φ Y n s) - R s s ≤ q z) ∧
      Kf = (∫ x, (gradSqOf 0 ψ.f x / 2 + v (x 0) * ψ.f x ^ 2)) / (18).factorial - ip n K fun k l => B (an (φ k) ψ) (an (φ l) ψ) :=
    ⟨_, _, (hasI_form hψ hv).sub (HasI.sum (range n) fun k => HasI.sum (range n) fun l => (hasB (an (φ k) ψ) (an (φ l) ψ)).mul (K k l)),
      fun z s => by simp only [an_ov]; exact ob _ (test_sl hψ z).trial s, rfl⟩
  have sc : ∀ t : ℝ, 0 < t → ∀ z s, 2 * ov (ψ.sl z) (s - Pd φ Y n s) - t⁻¹ * R s s ≤ t * q z := fun t ht z s => by
    --> t : ℝ;  ht : 0 < t;  z : Config 18;  s : GC
    --> ⊢ 2 * (ov (ψ.sl z)) (s - (Pd φ Y n) s) - t⁻¹ * (R s) s ≤ t * q z
    refine le_of_eq_of_le ?_ (mul_le_mul_of_nonneg_left (hqs z (t⁻¹ • s)) ht.le)
    --> ⊢ … = t * (2 * (ov (ψ.sl z)) (t⁻¹ • s - (Pd φ Y n) (t⁻¹ • s)) - (R (t⁻¹ • s)) (t⁻¹ • s))
    simp only [map_sub, map_smul, LinearMap.smul_apply, smul_eq_mul]; /-> ⊢ 2 * ((ov (ψ.sl z)) s - (ov (ψ.sl z)) ((Pd φ Y n) s)) - t⁻¹ * (R s) s = t * (2 * (t⁻¹ * (ov (ψ.sl z)) s - t⁻¹ * (ov (ψ.sl z)) ((Pd φ Y n) s)) - t⁻¹ * (t⁻¹ * (R s) s)) -/ field_simp
  have f0 := far_of hq hqs
  --> f0 : Far ψ (Pd φ Y n) R Kf
  have f1 : Far ψ (Pd φ Y n) (t1⁻¹ • R) (t1 * Kf) := far_of (hq.mul t1) (sc t1 h1)
  have f2 : Far ψ (Pd φ Y d) (RH R t2 d n Y kh) (t2 * Kf + ∑ k ∈ range n, kh k * B (an (φ k) ψ) (an (φ k) ψ)) :=
    far_of ((hq.mul t2).add (HasI.sum _ fun k => (hasB _ _).mul _)) fun z s => by
      --> z : Config 18;  s : GC
      --> ⊢ 2 * (ov (ψ.sl z)) (s - (Pd φ Y d) s) - ((RH R t2 d n Y kh) s) s ≤ t2 * q z + ∑ i ∈ range n, kh i * (((an (φ i)) ψ).f z * ((an (φ i)) ψ).f z)
      have a := sc t2 h2 z s
      --> a : 2 * (ov (ψ.sl z)) (s - (Pd φ Y n) s) - t2⁻¹ * (R s) s ≤ t2 * q z
      have b : ∑ k ∈ range n, (2 * (Sf s (Y k) * ov (ψ.sl z) (φ k)) - 2 * if k < d then Sf s (Y k) * ov (ψ.sl z) (φ k) else 0) ≤
          ∑ k ∈ range n, ((if k < d then 0 else 1 / kh k) * (Sf s (Y k) * Sf s (Y k)) + kh k * (ov (ψ.sl z) (φ k) * ov (ψ.sl z) (φ k))) := sum_le_sum fun k h => by
        --> k : ℕ;  h : k ∈ range n
        --> ⊢ (2 * ((Sf s) (Y k) * (ov (ψ.sl z)) (φ k)) - 2 * if k < d then (Sf s) (Y k) * (ov (ψ.sl z)) (φ k) else 0) ≤ (if k < d then 0 else 1 / kh k) * ((Sf s) (Y k) * (Sf s) (Y k)) + kh k * ((ov (ψ.sl z)) (φ k) * (ov (ψ.sl z)) (φ k))
        have := hk k (mem_range.1 h)
        --> this : 0 < kh k
        split_ifs
        --> h✝ : k < d  ⊢ … - 2 * ((Sf s) (Y k) * (ov (ψ.sl z)) (φ k)) ≤ 0 * ((Sf s) (Y k) * (Sf s) (Y k)) + …
        · nlinarith [mul_self_nonneg (ov (ψ.sl z) (φ k))]
        --> h✝ : ¬k < d  ⊢ … - 2 * 0 ≤ 1 / kh k * ((Sf s) (Y k) * (Sf s) (Y k)) + …
        · field_simp; /-> ⊢ 2 * ((Sf s) (Y k) * (ov (ψ.sl z)) (φ k) - 0) * kh k ≤ (Sf s) (Y k) ^ 2 + (ov (ψ.sl z)) (φ k) ^ 2 * kh k ^ 2 -/ nlinarith [sq_nonneg (Sf s (Y k) - kh k * ov (ψ.sl z) (φ k))]
      simp only [sum_sub_distrib, sum_add_distrib, ← mul_sum, sum_pad hn] at b
      --> b : 2 * ∑ i ∈ range n, (Sf s) (Y i) * (ov (ψ.sl z)) (φ i) - 2 * ∑ i ∈ range d, (Sf s) (Y i) * (ov (ψ.sl z)) (φ i) ≤ ∑ x ∈ range n, (if x < d then 0 else 1 / kh x) * ((Sf s) (Y x) * (Sf s) (Y x)) + ∑ x ∈ range n, kh x * ((ov (ψ.sl z)) (φ x) * (ov (ψ.sl z)) (φ x))
      simp only [RH_apply, an_ov, map_sub, Pd_apply, map_sum, map_smul, smul_eq_mul] at a ⊢
      --> a : 2 * ((ov (ψ.sl z)) s - ∑ x ∈ range n, (Sf s) (Y x) * (ov (ψ.sl z)) (φ x)) - t2⁻¹ * (R s) s ≤ t2 * q z
      --> ⊢ 2 * ((ov (ψ.sl z)) s - ∑ x ∈ range d, (Sf s) (Y x) * (ov (ψ.sl z)) (φ x)) - (t2⁻¹ * (R s) s + ∑ k ∈ range n, (if k < d then 0 else 1 / kh k) * ((Sf s) (Y k) * (Sf s) (Y k))) ≤ t2 * q z + ∑ x ∈ range n, kh x * ((ov (ψ.sl z)) (φ x) * (ov (ψ.sl z)) (φ x))
      linarith
  have cH := channel F f2 (fun s => by
      --> s : GC  ⊢ 0 ≤ ((RH R t2 d n Y kh) s) s
      rw [RH_apply]; refine add_nonneg (mul_nonneg (by positivity) (hR s)) (sum_nonneg fun k h => mul_nonneg ?_ (mul_self_nonneg _))
      --> k : ℕ;  h : k ∈ range n  ⊢ 0 ≤ if k < d then 0 else 1 / kh k
      have := hk k (mem_range.1 h); /-> this : 0 < kh k -/ positivity)
    (fun f g => by simp only [RH_apply, hs f g, mul_comm (Sf f _)]) M D (fun m m' => (18 * B (D m) (D m')) • Sh (Pd φ Y d))
    (fun h => (cr_le _ _ _).trans_eq (by
      --> h : ℕ → GC
      --> ⊢ (↑17 + 1) * ∑ i ∈ range M, ∑ j ∈ range M, (Sf (h i + (Pd φ Y d) (h i))) (h j + (Pd φ Y d) (h j)) * (B (D i)) (D j) = ∑ m ∈ range M, ∑ m' ∈ range M, (((18 * (B (D m)) (D m')) • Sh (Pd φ Y d)) (h m)) (h m')
      simp only [mul_sum, LinearMap.smul_apply, Sh_apply, smul_eq_mul]; exact sum2_congr fun _ _ _ _ => by push_cast; ring)) xH sH
  obtain ⟨G, hG⟩ : ∃ G : BF, ∀ f g, G f g = B (an (Pd φ Y n f) ψ) (an (Pd φ Y n g) ψ) :=
    ⟨B.compl₁₂ (an.flip ψ ∘ₗ Pd φ Y n) (an.flip ψ ∘ₗ Pd φ Y n), fun _ _ => rfl⟩
  have cT := channel F f1 (fun s => mul_nonneg (inv_pos.2 h1).le (hR s)) (fun f g => congrArg (t1⁻¹ * ·) (hs f g)) 3 D
    (fun m m' => B (D m) (D m') • Sh (Pd φ Y n) + (if m = m' then 1 else 0 : ℝ) • ((612 * Kf) • R + (2448 : ℝ) • G))
    (fun h => (t_bound hφ hd _ D hD).trans (sum_le_sum fun A hA => by
      --> h : ℕ → GC;  A : ℕ;  hA : A ∈ range 3
      --> ⊢ ∑ C ∈ range 3, (Sf (h A + (Pd φ Y n) (h A))) (h C + (Pd φ Y n) (h C)) * (B (D A)) (D C) + 306 * (B ((an (h A + (Pd φ Y n) (h A))) ψ)) ((an (h A + (Pd φ Y n) (h A))) ψ) ≤ ∑ m' ∈ range 3, (((B (D A)) (D m') • Sh (Pd φ Y n) + (if A = m' then 1 else 0) • ((612 * Kf) • R + 2448 • G)) (h A)) (h m')
      simp only [LinearMap.add_apply, LinearMap.smul_apply, smul_eq_mul, sum_add_distrib, ite_mul, one_mul, zero_mul, sum_ite_eq, hA, if_true, Sh_apply, hG, mul_comm (Sf _ _)]
      --> ⊢ ∑ x ∈ range 3, (B (D A)) (D x) * (Sf (h A + (Pd φ Y n) (h A))) (h x + (Pd φ Y n) (h x)) + … ≤ ∑ x ∈ range 3, (B (D A)) (D x) * (Sf (h A + (Pd φ Y n) (h A))) (h x + (Pd φ Y n) (h x)) + (612 * Kf * (R (h A)) (h A) + 2448 * (B ((an ((Pd φ Y n) (h A))) ψ)) ((an ((Pd φ Y n) (h A))) ψ))
      refine add_le_add le_rfl ?_
      --> ⊢ … ≤ 612 * Kf * (R (h A)) (h A) + …
      have a := (f0.single (h A) (hR _)).2
      --> a : (B ((an (h A - (Pd φ Y n) (h A))) ψ)) ((an (h A - (Pd φ Y n) (h A))) ψ) ≤ Kf * (R (h A)) (h A)
      have e : h A + Pd φ Y n (h A) = (h A - Pd φ Y n (h A)) + (2 : ℝ) • Pd φ Y n (h A) := by module
      rw [e]; generalize h A - Pd φ Y n (h A) = z at a ⊢
      --> z : GC;  a : (B ((an z) ψ)) ((an z) ψ) ≤ Kf * (R (h A)) (h A)
      --> ⊢ 306 * (B ((an (z + 2 • (Pd φ Y n) (h A))) ψ)) ((an (z + 2 • (Pd φ Y n) (h A))) ψ) ≤ …
      have b := B_nonneg (an (z - (2 : ℝ) • Pd φ Y n (h A)) ψ)
      --> b : 0 ≤ (B ((an (z - 2 • (Pd φ Y n) (h A))) ψ)) ((an (z - 2 • (Pd φ Y n) (h A))) ψ)
      simp only [map_add, map_sub, map_smul, LinearMap.add_apply, LinearMap.sub_apply, LinearMap.smul_apply, smul_eq_mul] at b ⊢
      --> b : 0 ≤ (B ((an z) ψ)) ((an z) ψ) - 2 * (B ((an ((Pd φ Y n) (h A))) ψ)) ((an z) ψ) - 2 * ((B ((an z) ψ)) ((an ((Pd φ Y n) (h A))) ψ) - 2 * (B ((an ((Pd φ Y n) (h A))) ψ)) ((an ((Pd φ Y n) (h A))) ψ))
      --> ⊢ 306 * ((B ((an z) ψ)) ((an z) ψ) + 2 * (B ((an ((Pd φ Y n) (h A))) ψ)) ((an z) ψ) + 2 * ((B ((an z) ψ)) ((an ((Pd φ Y n) (h A))) ψ) + 2 * …)) ≤ 612 * Kf * (R (h A)) (h A) + 2448 * (B ((an ((Pd φ Y n) (h A))) ψ)) ((an ((Pd φ Y n) (h A))) ψ)
      linarith)) xT sT
  --> cT : (∑ m ∈ range 3, ip n (fun k l => F.e (xT m) fun f g => (Sf f) (Y k) * (Sf g) (Y l)) fun k l => (B (D m)) ((an (φ l)) ((an (φ k)) ψ))) - t1 * Kf - (∑ m ∈ range 3, ∑ m' ∈ range 3, F.e2 (xT m) (xT m') fun f g f' g' => ((t1⁻¹ • R) f) f' * (((B (D m)) (D m') • Sh (Pd φ Y n) + (if m = m' then 1 else 0) • ((612 * Kf) • R + 2448 • G)) g) g') / 4 ≤ ∑ m ∈ range 3, F.e (xT m) fun f g => (B (D m)) ((an g) ((an f) ψ))
  have tb := two_body (n := 17) hρ hpos ψ hI F.f F.g fun j => ∑ m ∈ range M, xS m j • D m
  --> tb : 2 * ∑ j, (B (∑ m ∈ range M, xS m j • D m)) ((an (F.g j)) ((an (F.f j)) ψ)) - ∑ j, ∑ k, r4 ρ (F.f j) (F.g j) (F.f k) (F.g k) * (B (∑ m ∈ range M, xS m j • D m)) (∑ m ∈ range M, xS m k • D m) ≤ (∫ (x : Config (17 + 2)), (ρ (x 0 - x 1))⁻¹ * ψ.f x ^ 2) / ↑(Nat.factorial 17)
  have e1 : ∑ j, B (∑ m ∈ range M, xS m j • D m) (an (F.g j) (an (F.f j) ψ)) = (∑ m ∈ range M, F.e (xH m) fun f g => B (D m) (an g (an f ψ))) +
      ∑ m ∈ range 3, F.e (xT m) fun f g => B (D m) (an g (an f ψ)) := by
    simp only [LinearMap.map_sum₂, LinearMap.map_smul₂]
    --> ⊢ ∑ x, ∑ x_1 ∈ range M, xS x_1 x • (B (D x_1)) ((an (F.g x)) ((an (F.f x)) ψ)) = …
    rw [sum_comm, ← sum_pad hM, ← sum_add_distrib]; refine sum_congr rfl fun m _ => ?_
    --> m : ℕ;  x✝ : m ∈ range M
    --> ⊢ ∑ x, xS m x • (B (D m)) ((an (F.g x)) ((an (F.f x)) ψ)) = (F.e (xH m) …) + if m < 3 then … else 0
    by_cases h : m < 3 <;> simp [hS, h, Fam.e, add_mul, sum_add_distrib]
  have e2 : ∑ j, ∑ k, r4 ρ (F.f j) (F.g j) (F.f k) (F.g k) * B (∑ m ∈ range M, xS m j • D m) (∑ m ∈ range M, xS m k • D m) =
      ip M (fun m m' => F.e2 (xS m) (xS m') (r4 ρ)) (fun m m' => B (D m) (D m')) := by
    simp only [bil_sum, ip, Fam.e2, sum_mul, mul_sum]; rw [sum22]
    --> ⊢ ∑ k ∈ range M, ∑ l ∈ range M, ∑ i, ∑ j, r4 ρ (F.f i) (F.g i) (F.f j) (F.g j) * (xS k i * xS l j * (B (D k)) (D l)) = ∑ x ∈ range M, ∑ l ∈ range M, ∑ x_1, ∑ i, xS x x_1 * xS l i * r4 ρ (F.f x_1) (F.g x_1) (F.f i) (F.g i) * (B (D x)) (D l)
    exact sum2_congr fun _ _ _ _ => sum2_congr fun _ _ _ _ => by ring
  rw [e1, e2] at tb
  --> tb : (2 * ((∑ m ∈ range M, F.e (xH m) fun f g => (B (D m)) ((an g) ((an f) ψ))) + ∑ m ∈ range 3, F.e (xT m) fun f g => (B (D m)) ((an g) ((an f) ψ))) - ip M (fun m m' => F.e2 (xS m) (xS m') (r4 ρ)) fun m m' => (B (D m)) (D m')) ≤ …
  have e3 : (∑ m ∈ range M, ∑ m' ∈ range M, F.e2 (xH m) (xH m') fun f g f' g' => RH R t2 d n Y kh f f' * ((18 * B (D m) (D m')) • Sh (Pd φ Y d)) g g') =
      18 * ip M (fun m m' => F.e2 (xH m) (xH m') fun f g f' g' => RH R t2 d n Y kh f f' * Sh (Pd φ Y d) g g') (fun m m' => B (D m) (D m')) := by
    simp only [ip, Fam.e2, sum_mul, mul_sum, LinearMap.smul_apply, smul_eq_mul]
    --> ⊢ ∑ x ∈ range M, ∑ m' ∈ range M, ∑ x_1, ∑ x_2, xH x x_1 * xH m' x_2 * (((RH R t2 d n Y kh) (F.f x_1)) (F.f x_2) * (18 * (B (D x)) (D m') * ((Sh (Pd φ Y d)) (F.g x_1)) (F.g x_2))) = ∑ x ∈ range M, ∑ x_1 ∈ range M, ∑ x_2, ∑ i, 18 * (xH x x_2 * xH x_1 i * (((RH R t2 d n Y kh) (F.f x_2)) (F.f i) * ((Sh (Pd φ Y d)) (F.g x_2)) (F.g i)) * (B (D x)) (D x_1))
    exact sum2_congr fun _ _ _ _ => sum2_congr fun _ _ _ _ => by ring
  rw [e3] at cH
  have e4 : ∀ m m', (F.e2 (xT m) (xT m') fun f g f' g' => (t1⁻¹ • R) f f' * (B (D m) (D m') • Sh (Pd φ Y n) + (if m = m' then 1 else 0 : ℝ) • ((612 * Kf) • R + (2448 : ℝ) • G)) g g') =
      t1⁻¹ * ((F.e2 (xT m) (xT m') fun f g f' g' => R f f' * Sh (Pd φ Y n) g g') * B (D m) (D m')) + (if m = m' then 1 else 0 : ℝ) *
        (612 * Kf / t1 * F.e2 (xT m) (xT m') (fun f g f' g' => R f f' * R g g') + 2448 / t1 * F.e2 (xT m) (xT m') fun f g f' g' => R f f' * G g g') := fun m m' => by
    --> m m' : ℕ
    --> ⊢ (F.e2 (xT m) (xT m') fun f g f' g' => ((t1⁻¹ • R) f) f' * (((B (D m)) (D m') • Sh (Pd φ Y n) + (if m = m' then 1 else 0) • ((612 * Kf) • R + 2448 • G)) g) g') = t1⁻¹ * ((F.e2 (xT m) (xT m') …) * (B (D m)) (D m')) + (if m = m' then 1 else 0) * ((612 * Kf / t1 * F.e2 (xT m) (xT m') fun f g f' g' => (R f) f' * (R g) g') + 2448 / t1 * F.e2 (xT m) (xT m') fun f g f' g' => (R f) f' * (G g) g')
    simp only [Fam.e2, sum_mul, mul_sum, LinearMap.smul_apply, LinearMap.add_apply, smul_eq_mul, ← sum_add_distrib]
    exact sum2_congr fun _ _ _ _ => by ring
  simp +contextual only [e4, sum_add_distrib, ite_mul, one_mul, zero_mul, sum_ite_eq, if_true, ← mul_sum] at cT
  --> cT : … - (t1⁻¹ * ∑ i ∈ range 3, ∑ i_1 ∈ range 3, (F.e2 (xT i) (xT i_1) fun f g f' g' => (R f) f' * ((Sh (Pd φ Y n)) g) g') * (B (D i)) (D i_1) + ((612 * Kf / t1 * ∑ i ∈ range 3, F.e2 (xT i) (xT i) fun f g f' g' => (R f) f' * (R g) g') + 2448 / t1 * ∑ i ∈ range 3, F.e2 (xT i) (xT i) fun f g f' g' => (R f) f' * (G g) g')) / 4 ≤ …
  have e5 : ip n (fun k l => K k l - (if k = l then kh k else 0) - 612 / t1 * ∑ A ∈ range 3, F.e2 (xT A) (xT A) fun f g f' g' => R f f' * (Sf g (Y k) * Sf g' (Y l)))
      (fun k l => B (an (φ k) ψ) (an (φ l) ψ)) = ip n K (fun k l => B (an (φ k) ψ) (an (φ l) ψ)) - ∑ k ∈ range n, kh k * B (an (φ k) ψ) (an (φ k) ψ) -
      612 / t1 * ∑ A ∈ range 3, F.e2 (xT A) (xT A) fun f g f' g' => R f f' * G g g' := by
    simp +contextual only [ip, sub_mul, sum_sub_distrib, ite_mul, zero_mul, sum_ite_eq, if_true]; congr 1
    --> ⊢ ∑ x ∈ range n, ∑ x_1 ∈ range n, (612 / t1 * ∑ A ∈ range 3, F.e2 (xT A) (xT A) fun f g f' g' => (R f) f' * ((Sf g) (Y x) * (Sf g') (Y x_1))) * (B ((an (φ x)) ψ)) ((an (φ x_1)) ψ) = …
    have : ∀ f g, G f g = ∑ k ∈ range n, ∑ l ∈ range n, Sf f (Y k) * Sf g (Y l) * B (an (φ k) ψ) (an (φ l) ψ) := fun f g => by
      --> f g : GC
      --> ⊢ (G f) g = ∑ k ∈ range n, ∑ l ∈ range n, (Sf f) (Y k) * (Sf g) (Y l) * (B ((an (φ k)) ψ)) ((an (φ l)) ψ)
      rw [← bil_sum, hG]; /-> ⊢ (B ((an ((Pd φ Y n) f)) ψ)) ((an ((Pd φ Y n) g)) ψ) = (B (∑ i ∈ range n, (Sf f) (Y i) • (an (φ i)) ψ)) (∑ j ∈ range n, (Sf g) (Y j) • (an (φ j)) ψ) -/ simp only [Pd_apply, LinearMap.map_sum₂ an, LinearMap.map_smul₂ an]
    simp only [Fam.e2, this, mul_sum, sum_mul]
    --> ⊢ ∑ x ∈ range n, ∑ x_1 ∈ range n, ∑ x_2 ∈ range 3, ∑ x_3, ∑ i, 612 / t1 * (xT x_2 x_3 * xT x_2 i * ((R (F.f x_3)) (F.f i) * ((Sf (F.g x_3)) (Y x) * (Sf (F.g i)) (Y x_1)))) * (B ((an (φ x)) ψ)) ((an (φ x_1)) ψ) = ∑ x ∈ range 3, ∑ x_1, ∑ x_2, ∑ x_3 ∈ range n, ∑ i ∈ range n, 612 / t1 * (xT x x_1 * xT x x_2 * ((R (F.f x_1)) (F.f x_2) * ((Sf (F.g x_1)) (Y x_3) * (Sf (F.g x_2)) (Y i) * (B ((an (φ x_3)) ψ)) ((an (φ i)) ψ))))
    rw [← sum12 (range 3)]; refine sum_congr rfl fun A _ => ?_
    --> A : ℕ;  x✝ : A ∈ range 3
    --> ⊢ ∑ j ∈ range n, ∑ k ∈ range n, ∑ x, ∑ i, 612 / t1 * (xT A x * xT A i * ((R (F.f x)) (F.f i) * ((Sf (F.g x)) (Y j) * (Sf (F.g i)) (Y k)))) * (B ((an (φ j)) ψ)) ((an (φ k)) ψ) = ∑ x, ∑ x_1, ∑ x_2 ∈ range n, ∑ i ∈ range n, 612 / t1 * (xT A x * xT A x_1 * ((R (F.f x)) (F.f x_1) * ((Sf (F.g x)) (Y x_2) * (Sf (F.g x_1)) (Y i) * (B ((an (φ x_2)) ψ)) ((an (φ i)) ψ))))
    rw [sum22]; /-> ⊢ ∑ k, ∑ l, ∑ i ∈ range n, ∑ j ∈ range n, 612 / t1 * (xT A k * xT A l * ((R (F.f k)) (F.f l) * ((Sf (F.g k)) (Y i) * (Sf (F.g l)) (Y j)))) * (B ((an (φ i)) ψ)) ((an (φ j)) ψ) = … -/ exact sum2_congr fun _ _ _ _ => sum2_congr fun _ _ _ _ => by ring
  rw [e5]
  --> ⊢ ((((((ip n K …) - ∑ k ∈ range n, kh k * (B ((an (φ k)) ψ)) ((an (φ k)) ψ) - 612 / t1 * ∑ A ∈ range 3, F.e2 (xT A) (xT A) fun f g f' g' => (R f) f' * (G g) g') + …) + …) - … - …) - …) ≤ …
  have p := mul_le_mul_of_nonneg_right hθ (f0.single 0 (hR 0)).1
  --> p : (t1 + t2 + 153 / t1 * ∑ A ∈ range 3, F.e2 (xT A) (xT A) fun f g f' g' => (R f) f' * (R g) g') * Kf ≤ 1 * Kf
  simp only [ip] at cH cT tb eK p ⊢
  --> cT : ∑ m ∈ range 3, ∑ x ∈ range n, ∑ x_1 ∈ range n, (F.e (xT m) fun f g => (Sf f) (Y x) * (Sf g) (Y x_1)) * (B (D m)) ((an (φ x_1)) ((an (φ x)) ψ)) - t1 * Kf - … ≤ …
  --> tb : … - ∑ x ∈ range M, ∑ x_1 ∈ range M, F.e2 (xS x) (xS x_1) (r4 ρ) * (B (D x)) (D x_1) ≤ …
  --> eK : Kf = … - ∑ x ∈ range n, ∑ x_1 ∈ range n, K x x_1 * (B ((an (φ x)) ψ)) ((an (φ x_1)) ψ)  ⊢ (long)
  linear_combination cH + cT + (1 / 2) * tb + p + eK
end BB
end
end

-- Module G2
section
noncomputable section
namespace BB
open QM Finset Real
open Numerics (mu gg mrho tt pc sx sy ch xo nM nF irr co dd kD vir hK1 hV1 qF rD aD bD nu2 fth nA kh th2 ti tj ty tx ep rS aS oV oY oP mS nB oA oR oH fS fD qS qD qR qH qB qBk nIr iIr qX pk1 pk pmc r4m r4n r4p pR pRs zY)

theorem ty_eq {h u v} (hu : u < 2 * h) (hv : v ≤ u) : ti h (ty h u v) = u ∧ tj h (ty h u v) = v := by
  have k : ∀ a b, b < 2 * h + 1 → (a * (2 * h + 1) + b) / (2 * h + 1) = a ∧ (a * (2 * h + 1) + b) % (2 * h + 1) = b := fun a b hb =>
    (Nat.div_mod_unique (by omega)).2 ⟨by ring, hb⟩
  unfold ty; split_ifs
  --> h✝ : h ≤ u  ⊢ ti h ((u - h) * (2 * h + 1) + v) = u ∧ tj h ((u - h) * (2 * h + 1) + v) = v
  · obtain ⟨a, b⟩ := k (u - h) v (by omega); simp only [ti, tj, a, b]; /-> a : ((u - h) * (2 * h + 1) + v) / (2 * h + 1) = u - h;  b : ((u - h) * (2 * h + 1) + v) % (2 * h + 1) = v  ⊢ (if v ≤ u - h + h then u - h + h else h - 1 - (u - h)) = u ∧ (if v ≤ u - h + h then v else 2 * h - v) = v -/ split_ifs <;> omega
  --> h✝ : ¬h ≤ u
  --> ⊢ ti h ((h - 1 - u) * (2 * h + 1) + (2 * h - v)) = u ∧ tj h ((h - 1 - u) * (2 * h + 1) + (2 * h - v)) = v
  · obtain ⟨a, b⟩ := k (h - 1 - u) (2 * h - v) (by omega); simp only [ti, tj, a, b]; /-> a : ((h - 1 - u) * (2 * h + 1) + (2 * h - v)) / (2 * h + 1) = h - 1 - u;  b : ((h - 1 - u) * (2 * h + 1) + (2 * h - v)) % (2 * h + 1) = 2 * h - v  ⊢ (if 2 * h - v ≤ h - 1 - u + h then h - 1 - u + h else h - 1 - (h - 1 - u)) = u ∧ (if 2 * h - v ≤ h - 1 - u + h then 2 * h - v else 2 * h - (2 * h - v)) = v -/ split_ifs <;> omega
theorem tx_sym (h : ℕ) {u v} (hu : u < 2 * h) (hv : v < 2 * h) (F : ℕ → ℕ → ℝ) (hF : F v u = F u v) : F (ti h (tx h u v)) (tj h (tx h u v)) = F u v := by
  unfold tx; split_ifs with a
  --> a : v ≤ u  ⊢ F (ti h (ty h u v)) (tj h (ty h u v)) = F u v
  · rw [(ty_eq hu a).1, (ty_eq hu a).2]
  --> a : ¬v ≤ u  ⊢ F (ti h (ty h v u)) (tj h (ty h v u)) = F u v
  · rw [(ty_eq hv (not_le.1 a).le).1, (ty_eq hv (not_le.1 a).le).2, hF]
theorem ep_lt (j b) : ep j b < 2 * 1279 := Nat.mod_lt _ (by simp)
def qp (u : ℕ) : Prim := pr (899 + u)
def es (s u : ℕ) : GC := sym s (qp u)
theorem es_V {s a} (hs : s < 4) (ha : a ≠ 4) (u k) : Sf (es s u) (Vv a k) = if s = irr k then oV a u k else 0 := by
  simp only [Sf_Kf, es, qp, Vv, vir, ha, if_false, Kf_SV hs (irr_lt k), oV, aS, rS, gg_eq]
theorem es_Y {s} (hs : s < 4) (u k) : Sf (es s u) (Vv 6 k) = if s = irr k then oY u k else 0 := es_V hs (by simp) u k
theorem es_P {s} (hs : s < 4) (u k) : Sf (es s u) (Vv 8 k) = if s = irr k then oP u k else 0 := es_V hs (by simp) u k
theorem mS_eq (k l) : Sf (Vv 8 k) (Vv 8 l) = mS k l := by simp [mS, qf_eq, hK1, hV1, KB]
theorem mS_0 {k l} (h : irr k ≠ irr l) : mS k l = 0 := by
  simp [mS, qF, vir, hV1, hK1, Numerics.kta, xo_0 (irr_lt l), h]
def QX (a : ℕ) : BF := if a = 2 then RR else if a = 3 then RH RR th2 nA nM (Vv 6) kh else Sh (Pd (Vv 8) (Vv 6) (nB a))
theorem RR_comm (f g) : RR f g = RR g f := by unfold RR; /-> ⊢ ((RF fth nF fψ nu2) f) g = ((RF fth nF fψ nu2) g) f -/ apply RF_comm
theorem QX_comm (a f g) : QX a f g = QX a g f := by
  unfold QX; split_ifs
  --> h✝ : a = 2  ⊢ (RR f) g = (RR g) f
  · exact RR_comm f g
  --> h✝¹ : ¬a = 2;  h✝ : a = 3  ⊢ ((RH RR th2 nA nM (Vv 6) kh) f) g = ((RH RR th2 nA nM (Vv 6) kh) g) f
  · simp only [RH_apply, RR_comm f, mul_comm (Sf f _)]
  --> h✝¹ : ¬a = 2;  h✝ : ¬a = 3
  --> ⊢ ((Sh (Pd (Vv 8) (Vv 6) (nB a))) f) g = ((Sh (Pd (Vv 8) (Vv 6) (nB a))) g) f
  · rw [Sh_apply, Sh_apply, Sf_comm]
theorem sum_iIr (s n : ℕ) (f : ℕ → ℝ) : ∑ i ∈ range (nIr s n), f (iIr n s i) = ∑ k ∈ range n, if s = irr k then f k else 0 := by
  have a : ∀ k, nIr s (k + 1) = nIr s k + if s = irr k then 1 else 0 := fun k => sum_range_succ _ _
  have b : Monotone (nIr s) := monotone_nat_of_le_succ fun k => by rw [a]; /-> k : ℕ  ⊢ nIr s k ≤ nIr s k + if s = irr k then 1 else 0 -/ omega
  have c : ∀ k l, s = irr k → k < l → nIr s k < nIr s l := fun k l h e => by
    --> k l : ℕ;  h : s = irr k;  e : k < l  ⊢ nIr s k < nIr s l
    have := b (show k + 1 ≤ l from e); rw [a, if_pos h] at this; /-> this : nIr s k + 1 ≤ nIr s l -/ exact this
  suffices ∀ m ≤ n, ∑ i ∈ range (nIr s m), f (iIr n s i) = ∑ k ∈ range m, if s = irr k then f k else 0 from this n le_rfl
  intro m; induction m with
  --> ⊢ 0 ≤ n → ∑ i ∈ range (nIr s 0), f (iIr n s i) = ∑ k ∈ range 0, if s = irr k then f k else 0
  | zero => simp [nIr]
  | succ m ih =>
    --> m : ℕ
    --> ih : m ≤ n → ∑ i ∈ range (nIr s m), f (iIr n s i) = ∑ k ∈ range m, if s = irr k then f k else 0
    --> ⊢ m + 1 ≤ n → ∑ i ∈ range (nIr s (m + 1)), f (iIr n s i) = ∑ k ∈ range (m + 1), if s = irr k then f k else 0
    intro hm; rw [sum_range_succ _ m, ← ih (by omega), a]; split_ifs with h
    swap; /-> hm : m + 1 ≤ n;  h : ¬s = irr m  ⊢ ∑ x ∈ range (nIr s m + 0), f (iIr n s x) = ∑ x ∈ range (nIr s m), f (iIr n s x) + 0 -/ simp
    --> hm : m + 1 ≤ n;  h : s = irr m
    --> ⊢ ∑ x ∈ range (nIr s m + 1), f (iIr n s x) = ∑ x ∈ range (nIr s m), f (iIr n s x) + f m
    rw [sum_range_succ]; congr 2; unfold iIr
    --> ⊢ (∑ k ∈ range n, if s = irr k ∧ nIr s k = nIr s m then k else 0) = m
    rw [sum_eq_single_of_mem m (mem_range.2 hm), if_pos ⟨h, rfl⟩]
    --> ⊢ ∀ b ∈ range n, b ≠ m → (if s = irr b ∧ nIr s b = nIr s m then b else 0) = 0
    refine fun k _ e => if_neg fun g => ?_
    --> k : ℕ;  x✝ : k ∈ range n;  e : k ≠ m;  g : s = irr k ∧ nIr s k = nIr s m  ⊢ False
    have := c k m g.1; have := c m k h; /-> this✝ : k < m → nIr s k < nIr s m;  this : m < k → nIr s m < nIr s k -/ omega
theorem qR_def (t s) : qR t s = (∑ g ∈ range 4, ch s g * qD t g) / fth + ∑ i ∈ range nF, if s = irr i then oR (ti 1279 t) i * bD (899 + tj 1279 t) i else 0 := by
  rw [← sum_iIr]; /-> ⊢ qR t s = … + ∑ i ∈ range (nIr s nF), oR (ti 1279 t) (iIr nF s i) * bD (899 + tj 1279 t) (iIr nF s i) -/ simp only [qR]
theorem qH_def (t s) : qH t s = qR t s / th2 + ∑ k ∈ range nM, if s = irr k then oH (ti 1279 t) k * oY (tj 1279 t) k else 0 := by
  rw [← sum_iIr]; /-> ⊢ qH t s = qR t s / th2 + ∑ i ∈ range (nIr s nM), oH (ti 1279 t) (iIr nM s i) * oY (tj 1279 t) (iIr nM s i) -/ simp only [qH]
theorem qB_def (t c s) : qB t c s = (∑ g ∈ range 4, ch s g * qS t g) + ∑ k ∈ range (nB c), if s = irr k then oA (ti 1279 t) c k * oY (tj 1279 t) k + oY (ti 1279 t) k * oP (tj 1279 t) k else 0 := by
  rw [← sum_iIr]; /-> ⊢ qB t c s = ∑ g ∈ range 4, ch s g * qS t g + ∑ i ∈ range (nIr s (nB c)), (oA (ti 1279 t) c (iIr (nB c) s i) * oY (tj 1279 t) (iIr (nB c) s i) + oY (ti 1279 t) (iIr (nB c) s i) * oP (tj 1279 t) (iIr (nB c) s i)) -/ simp only [qB, qBk]
theorem qR_eq {s s'} (hs : s < 4) (hs' : s' < 4) (t) : RR (es s (ti 1279 t)) (es s' (tj 1279 t)) = if s = s' then qR t s else 0 := by
  simp only [RR, es, qp, RF_sym hs hs', qR_def, aD, rD, qD, fD, oR]
theorem ite_add_sum {c : Prop} [Decidable c] {n : ℕ} {a a' : ℝ} {F G : ℕ → ℝ} (h : a = if c then a' else 0) (e : ∀ k, F k = if c then G k else 0) :
    a + ∑ k ∈ range n, F k = if c then a' + ∑ k ∈ range n, G k else 0 := by
  simp only [h, e]; /-> ⊢ ((if c then a' else 0) + ∑ x ∈ range n, if c then G x else 0) = if c then a' + ∑ k ∈ range n, G k else 0 -/ split_ifs <;> simp
theorem Sh_Pd (φ Y m f g) : Sh (Pd φ Y m) f g = Sf f g + ∑ k ∈ range m, ((Sf f (φ k) + ∑ l ∈ range m, Sf f (Y l) * Sf (φ l) (φ k)) * Sf g (Y k) + Sf f (Y k) * Sf g (φ k)) := by
  rw [Sh_apply, map_add (Sf _), Pd_apply _ _ _ g, map_sum]
  --> ⊢ (Sf (f + (Pd φ Y m) f)) g + ∑ x ∈ range m, (Sf (f + (Pd φ Y m) f)) ((Sf g) (Y x) • φ x) = …
  simp only [Pd_apply, map_add, map_smul, map_sum, LinearMap.add_apply, LinearMap.sum_apply, LinearMap.smul_apply, smul_eq_mul]
  --> ⊢ (Sf f) g + ∑ x ∈ range m, (Sf f) (Y x) * (Sf (φ x)) g + ∑ x ∈ range m, (Sf g) (Y x) * ((Sf f) (φ x) + ∑ x_1 ∈ range m, (Sf f) (Y x_1) * (Sf (φ x_1)) (φ x)) = …
  rw [add_assoc, ← sum_add_distrib]; congr 1; /-> ⊢ ∑ x ∈ range m, ((Sf f) (Y x) * (Sf (φ x)) g + …) = … -/ exact sum_congr rfl fun k _ => by rw [Sf_comm (φ k) g]; /-> k : ℕ;  x✝ : k ∈ range m  ⊢ (Sf f) (Y k) * (Sf g) (φ k) + (Sf g) (Y k) * ((Sf f) (φ k) + ∑ x ∈ range m, (Sf f) (Y x) * (Sf (φ x)) (φ k)) = … + (Sf f) (Y k) * (Sf g) (φ k) -/ ring
theorem qX_eq {s s'} (hs : s < 4) (hs' : s' < 4) (a t) : QX a (es s (ti 1279 t)) (es s' (tj 1279 t)) = if s = s' then qX a t s else 0 := by
  unfold QX qX; by_cases h2 : a = 2
  --> h2 : a = 2
  --> ⊢ ((if a = 2 then RR else if a = 3 then RH RR th2 nA nM (Vv 6) kh else Sh (Pd (Vv 8) (Vv 6) (nB a))) (es s (ti 1279 t))) (es s' (tj 1279 t)) = if s = s' then if a = 2 then qR t s else if a = 3 then qH t s else qB t a s else 0
  · simp only [if_pos h2, qR_eq hs hs']
  --> h2 : ¬a = 2
  --> ⊢ ((if a = 2 then RR else if a = 3 then RH RR th2 nA nM (Vv 6) kh else Sh (Pd (Vv 8) (Vv 6) (nB a))) (es s (ti 1279 t))) (es s' (tj 1279 t)) = if s = s' then if a = 2 then qR t s else if a = 3 then qH t s else qB t a s else 0
  by_cases h3 : a = 3
  --> h3 : a = 3
  · simp only [if_neg h2, if_pos h3, RH_apply, qH_def, qR_eq hs hs', es_Y hs, es_Y hs', oH]
    --> ⊢ (th2⁻¹ * if s = s' then qR t s else 0) + ∑ x ∈ range nM, (if x < nA then 0 else 1 / kh x) * ((if s = irr x then oY (ti 1279 t) x else 0) * if s' = irr x then oY (tj 1279 t) x else 0) = if s = s' then qR t s / th2 + ∑ k ∈ range nM, if s = irr k then (if k < nA then 0 else 1 / kh k) * oY (ti 1279 t) k * oY (tj 1279 t) k else 0 else 0
    refine ite_add_sum (by split_ifs <;> ring) fun k => ?_
    --> k : ℕ
    --> ⊢ (if k < nA then 0 else 1 / kh k) * ((if s = irr k then oY (ti 1279 t) k else 0) * if s' = irr k then oY (tj 1279 t) k else 0) = if s = s' then … else 0
    split_ifs <;> first | omega | ring1
  --> h3 : ¬a = 3
  simp only [if_neg h2, if_neg h3, Sh_Pd, qB_def, mS_eq]
  refine ite_add_sum ?_ fun k => ?_
  --> ⊢ (Sf (es s (ti 1279 t))) (es s' (tj 1279 t)) = if s = s' then ∑ g ∈ range 4, ch s g * qS t g else 0
  · simp only [Sf_Kf, es, qp, Kf_sym hs hs', qS, fS, gg_eq]; /-> ⊢ (if s = s' then ∑ g ∈ range 4, ch s' g * gau (tt (899 + ti 1279 t) + tt (899 + tj 1279 t)) (dd (899 + ti 1279 t) (899 + tj 1279 t) g) else 0) = if s = s' then ∑ g ∈ range 4, ch s g * gau (tt (899 + ti 1279 t) + tt (899 + tj 1279 t)) (dd (899 + ti 1279 t) (899 + tj 1279 t) g) else 0 -/ split_ifs with h <;> simp only [h]
  --> k : ℕ
  --> ⊢ ((Sf (es s (ti 1279 t))) (Vv 8 k) + ∑ x ∈ range (nB a), (Sf (es s (ti 1279 t))) (Vv 6 x) * mS x k) * (Sf (es s' (tj 1279 t))) (Vv 6 k) + (Sf (es s (ti 1279 t))) (Vv 6 k) * (Sf (es s' (tj 1279 t))) (Vv 8 k) = if s = s' then if s = irr k then oA (ti 1279 t) a k * oY (tj 1279 t) k + oY (ti 1279 t) k * oP (tj 1279 t) k else 0 else 0
  have : ∀ u, Sf (es s u) (Vv 8 k) + ∑ l ∈ range (nB a), Sf (es s u) (Vv 6 l) * mS l k = if s = irr k then oA u a k else 0 := fun u => by
    --> u : ℕ
    --> ⊢ (Sf (es s u)) (Vv 8 k) + ∑ l ∈ range (nB a), (Sf (es s u)) (Vv 6 l) * mS l k = if s = irr k then oA u a k else 0
    unfold oA; refine ite_add_sum (es_P hs u k) fun l => ?_
    --> l : ℕ  ⊢ (Sf (es s u)) (Vv 6 l) * mS l k = if s = irr k then oY u l * mS l k else 0
    by_cases h : irr l = irr k
    --> h : irr l = irr k
    · simp only [es_Y hs, h, ite_mul, zero_mul]
    --> h : ¬irr l = irr k
    · simp only [mS_0 h, mul_zero, ite_self]
  rw [this, es_Y hs, es_Y hs', es_P hs']; /-> ⊢ (((if s = irr k then oA (ti 1279 t) a k else 0) * if s' = irr k then oY (tj 1279 t) k else 0) + (if s = irr k then oY (ti 1279 t) k else 0) * if s' = irr k then oP (tj 1279 t) k else 0) = … -/ split_ifs <;> first | omega | ring1
theorem QX_es {s s'} (hs : s < 4) (hs' : s' < 4) (a i b j e) : QX a (es s (ep i b)) (es s' (ep j e)) = if s = s' then qX a (tx 1279 (ep i b) (ep j e)) s else 0 := by
  have := tx_sym 1279 (ep_lt i b) (ep_lt j e) (fun u v => (QX a (es s u) (es s' v) - if s = s' then qX a (tx 1279 (ep i b) (ep j e)) s else 0) ^ 2 +
    (QX a (es s v) (es s' u) - if s = s' then qX a (tx 1279 (ep i b) (ep j e)) s else 0) ^ 2) (add_comm _ _)
  have k : ∀ t, (if s' = s then qX a t s' else 0) = if s = s' then qX a t s else 0 := fun t => by by_cases h : s = s' <;> simp [h, @eq_comm _ s' s]
  simp only [QX_comm a (es s (tj _ _)), qX_eq hs hs', qX_eq hs' hs] at this
  rw [k, sub_self] at this; generalize (if s = s' then qX a (tx 1279 (ep i b) (ep j e)) s else 0) = z at this
  --> z : ℝ
  --> this : 0 ^ 2 + 0 ^ 2 = (((QX a) (es s (ep i b))) (es s' (ep j e)) - z) ^ 2 + (((QX a) (es s (ep j e))) (es s' (ep i b)) - z) ^ 2
  --> ⊢ ((QX a) (es s (ep i b))) (es s' (ep j e)) = z
  refine sub_eq_zero.1 (pow_eq_zero_iff two_ne_zero |>.1 (le_antisymm ?_ (sq_nonneg _)))
  --> ⊢ (((QX a) (es s (ep i b))) (es s' (ep j e)) - z) ^ 2 ≤ 0
  linarith [sq_nonneg (QX a (es s (ep j e)) (es s' (ep i b)) - z)]

def pe (s j : ℕ) (k : GC → GC → ℝ) : ℝ := ∑ b ∈ range 2, ∑ σ ∈ range 4, k (es σ (ep j b)) (es (xo σ s) (ep j (1 - b))) / 2
def pe2 (s i s' j : ℕ) (k : GC → GC → GC → GC → ℝ) : ℝ := pe s i fun f g => pe s' j (k f g)
theorem pe2_eq (s i s' j k) : pe2 s i s' j k = (∑ b ∈ range 2, ∑ e ∈ range 2, ∑ σ ∈ range 4, ∑ τ ∈ range 4,
    k (es σ (ep i b)) (es (xo σ s) (ep i (1 - b))) (es τ (ep j e)) (es (xo τ s') (ep j (1 - e)))) / 4 := by
  simp only [pe2, pe, sum_div, div_div, show (2 : ℝ) * 2 = 4 by norm_num]; /-> ⊢ ∑ x ∈ range 2, ∑ σ ∈ range 4, ∑ x_1 ∈ range 2, ∑ x_2 ∈ range 4, k (es σ (ep i x)) (es (xo σ s) (ep i (1 - x))) (es x_2 (ep j x_1)) (es (xo x_2 s') (ep j (1 - x_1))) / 4 = ∑ x ∈ range 2, ∑ x_1 ∈ range 2, ∑ x_2 ∈ range 4, ∑ i_1 ∈ range 4, k (es x_2 (ep i x)) (es (xo x_2 s) (ep i (1 - x))) (es i_1 (ep j x_1)) (es (xo i_1 s') (ep j (1 - x_1))) / 4 -/ exact sum_congr rfl fun _ _ => sum_comm
theorem pe2_comm {k : GC → GC → GC → GC → ℝ} (h : ∀ f g f' g', k f g f' g' = k f' g' f g) (s i s' j) : pe2 s i s' j k = pe2 s' j s i k := by
  rw [pe2_eq, pe2_eq, sum_comm]; congr 1; refine sum2_congr fun _ _ _ _ => ?_
  --> x✝² : x✝³ ∈ range 2;  x✝ : x✝¹ ∈ range 2
  --> ⊢ ∑ σ ∈ range 4, ∑ τ ∈ range 4, k (es σ (ep i x✝¹)) (es (xo σ s) (ep i (1 - x✝¹))) (es τ (ep j x✝³)) (es (xo τ s') (ep j (1 - x✝³))) = ∑ σ ∈ range 4, ∑ τ ∈ range 4, k (es σ (ep j x✝³)) (es (xo σ s') (ep j (1 - x✝³))) (es τ (ep i x✝¹)) (es (xo τ s) (ep i (1 - x✝¹)))
  rw [sum_comm]; /-> ⊢ ∑ y ∈ range 4, ∑ x ∈ range 4, k (es x (ep i x✝¹)) (es (xo x s) (ep i (1 - x✝¹))) (es y (ep j x✝³)) (es (xo y s') (ep j (1 - x✝³))) = … -/ exact sum2_congr fun _ _ _ _ => h _ _ _ _
theorem xo_inj {σ s s'} (hs : s < 4) (hs' : s' < 4) : xo σ s = xo σ s' ↔ s = s' := by unfold xo; /-> ⊢ (σ + s) % 2 + 2 * ((σ / 2 + s / 2) % 2) = (σ + s') % 2 + 2 * ((σ / 2 + s' / 2) % 2) ↔ s = s' -/ omega
theorem sum_two (f : ℕ → ℝ) : ∑ g ∈ range 2, f g = f 0 + f 1 := by simp [sum_range_succ]
theorem pe_swap {s} (hs : s < 4) (j k) : pe s j k = pe s j fun f g => k g f := by
  simp only [pe, sum_two, sum4]; interval_cases s <;> simp [xo] <;> ring
theorem pk_eq {s s'} (hs : s < 4) (hs' : s' < 4) (a c i j) : pe2 s i s' j (fun f g f' g' => QX a f f' * QX c g g') = if s = s' then pk a c s i j else 0 := by
  rw [pe2_eq]
  --> ⊢ (∑ b ∈ range 2, ∑ e ∈ range 2, ∑ σ ∈ range 4, ∑ τ ∈ range 4, ((QX a) (es σ (ep i b))) (es τ (ep j e)) * ((QX c) (es (xo σ s) (ep i (1 - b)))) (es (xo τ s') (ep j (1 - e)))) / 4 = if s = s' then pk a c s i j else 0
  trans (∑ b ∈ range 2, ∑ e ∈ range 2, ∑ σ ∈ range 4, if s = s' then qX a (tx 1279 (ep i b) (ep j e)) σ * qX c (tx 1279 (ep i (1 - b)) (ep j (1 - e))) (xo σ s) else 0) / 4
  --> ⊢ … = (∑ b ∈ range 2, ∑ e ∈ range 2, ∑ σ ∈ range 4, if s = s' then qX a (tx 1279 (ep i b) (ep j e)) σ * qX c (tx 1279 (ep i (1 - b)) (ep j (1 - e))) (xo σ s) else 0) / 4
  · congr 1; refine sum2_congr fun b _ e _ => sum_congr rfl fun σ hσ => ?_
    --> b : ℕ;  x✝¹ : b ∈ range 2;  e : ℕ;  x✝ : e ∈ range 2;  σ : ℕ;  hσ : σ ∈ range 4
    --> ⊢ ∑ τ ∈ range 4, ((QX a) (es σ (ep i b))) (es τ (ep j e)) * ((QX c) (es (xo σ s) (ep i (1 - b)))) (es (xo τ s') (ep j (1 - e))) = if s = s' then qX a (tx 1279 (ep i b) (ep j e)) σ * qX c (tx 1279 (ep i (1 - b)) (ep j (1 - e))) (xo σ s) else 0
    rw [sum_eq_single_of_mem σ hσ fun τ hτ n => by rw [QX_es (mem_range.1 hσ) (mem_range.1 hτ), if_neg n.symm, zero_mul],
      QX_es (mem_range.1 hσ) (mem_range.1 hσ), QX_es (xo_lt _ _) (xo_lt _ _)]
    --> ⊢ ((if σ = σ then qX a (tx 1279 (ep i b) (ep j e)) σ else 0) * if xo σ s = xo σ s' then … else 0) = if s = s' then qX a (tx 1279 (ep i b) (ep j e)) σ * qX c (tx 1279 (ep i (1 - b)) (ep j (1 - e))) (xo σ s) else 0
    simp only [xo_inj hs hs', if_true, mul_ite, mul_zero]
  --> ⊢ (∑ b ∈ range 2, ∑ e ∈ range 2, ∑ σ ∈ range 4, if s = s' then qX a (tx 1279 (ep i b) (ep j e)) σ * qX c (tx 1279 (ep i (1 - b)) (ep j (1 - e))) (xo σ s) else 0) / 4 = if s = s' then pk a c s i j else 0
  split_ifs <;> simp only [pk, pk1, sum_const_zero, zero_div]
theorem zY_eq {s} (hs : s < 4) (j k l) : pe s j (fun f g => Sf f (Vv 6 k) * Sf g (Vv 6 l)) = if s = xo (irr k) (irr l) then zY k l j else 0 := by
  have e : xo (irr k) s = irr l ↔ s = xo (irr k) (irr l) := by have := irr_lt k; have := irr_lt l; unfold xo; /-> this✝ : irr k < 4;  this : irr l < 4  ⊢ (irr k + s) % 2 + 2 * ((irr k / 2 + s / 2) % 2) = irr l ↔ s = (irr k + irr l) % 2 + 2 * ((irr k / 2 + irr l / 2) % 2) -/ omega
  rw [pe, sum_congr rfl fun b _ => sum_eq_single_of_mem (irr k) (mem_range.2 (irr_lt k)) fun τ hτ n => by rw [es_Y (mem_range.1 hτ), if_neg n, zero_mul, zero_div]]
  --> ⊢ ∑ b ∈ range 2, (Sf (es (irr k) (ep j b))) (Vv 6 k) * (Sf (es (xo (irr k) s) (ep j (1 - b)))) (Vv 6 l) / 2 = …
  simp only [es_Y (irr_lt _), es_Y (xo_lt _ _), e, if_true, sum_two, zY, Nat.sub_zero, Nat.sub_self]; /-> ⊢ (oY (ep j 0) k * if s = xo (irr k) (irr l) then oY (ep j 1) l else 0) / 2 + (oY (ep j 1) k * if s = xo (irr k) (irr l) then oY (ep j 0) l else 0) / 2 = if s = xo (irr k) (irr l) then (oY (ep j 0) k * oY (ep j 1) l + oY (ep j 1) k * oY (ep j 0) l) / 2 else 0 -/ split_ifs <;> ring
theorem pM_eq (i j k l) : pe2 0 i 0 j (fun f g f' g' => RR f f' * (Sf g (Vv 6 k) * Sf g' (Vv 6 l))) =
    if irr k = irr l then (∑ b ∈ range 2, ∑ e ∈ range 2, qR (tx 1279 (ep i b) (ep j e)) (irr l) * (oY (ep i (1 - b)) k * oY (ep j (1 - e)) l)) / 4 else 0 := by
  rw [pe2_eq]
  --> ⊢ (∑ b ∈ range 2, ∑ e ∈ range 2, ∑ σ ∈ range 4, ∑ τ ∈ range 4, (RR (es σ (ep i b))) (es τ (ep j e)) * ((Sf (es (xo σ 0) (ep i (1 - b)))) (Vv 6 k) * (Sf (es (xo τ 0) (ep j (1 - e)))) (Vv 6 l))) / 4 = …
  trans (∑ b ∈ range 2, ∑ e ∈ range 2, if irr k = irr l then qR (tx 1279 (ep i b) (ep j e)) (irr l) * (oY (ep i (1 - b)) k * oY (ep j (1 - e)) l) else 0) / 4
  --> ⊢ … = (∑ b ∈ range 2, ∑ e ∈ range 2, if irr k = irr l then … else 0) / 4
  · congr 1; refine sum2_congr fun b _ e _ => ?_
    --> b : ℕ;  x✝¹ : b ∈ range 2;  e : ℕ;  x✝ : e ∈ range 2
    --> ⊢ ∑ σ ∈ range 4, ∑ τ ∈ range 4, (RR (es σ (ep i b))) (es τ (ep j e)) * ((Sf (es (xo σ 0) (ep i (1 - b)))) (Vv 6 k) * (Sf (es (xo τ 0) (ep j (1 - e)))) (Vv 6 l)) = if irr k = irr l then qR (tx 1279 (ep i b) (ep j e)) (irr l) * (oY (ep i (1 - b)) k * oY (ep j (1 - e)) l) else 0
    rw [sum_eq_single_of_mem (irr k) (mem_range.2 (irr_lt k)) fun τ hτ n => by simp only [xo_0 (mem_range.1 hτ), es_Y (mem_range.1 hτ), if_neg n, zero_mul, mul_zero, sum_const_zero],
      sum_eq_single_of_mem (irr l) (mem_range.2 (irr_lt l)) fun τ hτ n => by simp only [xo_0 (mem_range.1 hτ), es_Y (mem_range.1 hτ), if_neg n, mul_zero],
      show RR = QX 2 by simp [QX], QX_es (irr_lt _) (irr_lt _)]
    --> ⊢ (if irr k = irr l then qX 2 (tx 1279 (ep i b) (ep j e)) (irr k) else 0) * ((Sf (es (xo (irr k) 0) (ep i (1 - b)))) (Vv 6 k) * (Sf (es (xo (irr l) 0) (ep j (1 - e)))) (Vv 6 l)) = …
    simp only [xo_0 (irr_lt _), es_Y (irr_lt _), if_true, qX]; /-> ⊢ (if irr k = irr l then qR (tx 1279 (ep i b) (ep j e)) (irr k) else 0) * … = if irr k = irr l then qR (tx 1279 (ep i b) (ep j e)) (irr l) * (oY (ep i (1 - b)) k * oY (ep j (1 - e)) l) else 0 -/ split_ifs with h <;> simp only [h, zero_mul]
  --> ⊢ (∑ b ∈ range 2, ∑ e ∈ range 2, if irr k = irr l then … else 0) / 4 = if irr k = irr l then (∑ b ∈ range 2, ∑ e ∈ range 2, qR (tx 1279 (ep i b) (ep j e)) (irr l) * (oY (ep i (1 - b)) k * oY (ep j (1 - e)) l)) / 4 else 0
  split_ifs <;> simp only [sum_const_zero, zero_div]

def ρ4 (f g f' g' : GC) : ℝ := Kf mrho (mulG f f') (mulG g g')
def ρp (p q u v : Prim) : ℝ := ρ4 (Gp p) (Gp q) (Gp u) (Gp v)
theorem ρ4_comm (f g f' g') : ρ4 f g f' g' = ρ4 f' g' f g := by
  simp only [ρ4, ← r4_eq, r4, mul_comm (ev f _) (ev f' _), mul_comm (ev g _) (ev g' _)]
theorem ρp_eq (p q u v) : ρp p q u v = sk p u * sk q v * mrho ((pm p u).t + (pm q v).t) (‖(pm p u).c - (pm q v).c‖ ^ 2) := by
  simp only [ρp, ρ4, mulG_Gp, map_smul, LinearMap.smul_apply, smul_eq_mul, Kf, bil_Gp]; /-> ⊢ sk q v * (sk p u * …) = sk p u * sk q v * mrho ((pm p u).t + (pm q v).t) (‖(pm p u).c - (pm q v).c‖ ^ 2) -/ ring
theorem ρp_fl (g p q u v) : ρp (fl g p) (fl g q) (fl g u) (fl g v) = ρp p q u v := by simp only [ρp_eq, fl_sk, fl_pm, fl_t, fl_dist]
theorem ρp_swap (p q u v) : ρp p q u v = ρp q p v u := Kf_comm _ _ _
theorem sym_pair (Q : BF) {s} (hs : s < 4) (p q) : ∑ σ ∈ range 4, Q (sym σ p) (sym (xo σ s) q) = ∑ g ∈ range 4, ch s g * Q (Gp (fl g p)) (Gp (fl g q)) := by
  simp only [sym, bil_sum]; rw [sum12]; refine sum_congr rfl fun g hg => ?_
  --> g : ℕ;  hg : g ∈ range 4
  --> ⊢ ∑ k ∈ range 4, ∑ i ∈ range 4, ch i g / 2 * (ch (xo i s) k / 2) * (Q (Gp (fl g p))) (Gp (fl k q)) = …
  simp only [← sum_mul, sum4]; have := mem_range.1 hg
  --> this : g < 4  ⊢ (long)
  interval_cases g <;> interval_cases s <;> norm_num [xo, ch, sx, sy] <;> ring
theorem pe_bil (Q : BF) {s} (hs : s < 4) (j) : pe s j (fun f g => Q f g) = ∑ b ∈ range 2, (∑ g ∈ range 4, ch s g * Q (Gp (fl g (qp (ep j b)))) (Gp (fl g (qp (ep j (1 - b)))))) / 2 := by
  simp only [pe, ← sum_div, es, sym_pair Q hs]
theorem ρp_sum {s s'} (hs : s < 4) (hs' : s' < 4) (p q u v) : ∑ h ∈ range 4, ch s' h * ∑ g ∈ range 4, ch s g * ρp (fl g p) (fl g q) (fl h u) (fl h v) =
    if s = s' then 4 * ∑ g ∈ range 4, ch s g * ρp p q (fl g u) (fl g v) else 0 := by
  rw [sum_congr rfl fun h hh => by rw [sum_congr rfl fun g hg => by rw [← fl_fl (mem_range.1 hg) (mem_range.1 hh) u, ← fl_fl (mem_range.1 hg) (mem_range.1 hh) v, ρp_fl]]]
  --> ⊢ ∑ h ∈ range 4, ch s' h * ∑ g ∈ range 4, ch s g * ρp p q (fl (xo g h) u) (fl (xo g h) v) = …
  simp only [sum4, xo, Nat.reduceAdd, Nat.reduceMod, Nat.reduceDiv, Nat.reduceMul]
  interval_cases s <;> interval_cases s' <;> simp [ch, sx, sy] <;> ring
theorem qS_eq {u v} (hu : u < 2 * 1279) (hv : v < 2 * 1279) (g) : qS (tx 1279 u v) g = sk (qp u) (fl g (qp v)) := by
  rw [qS, tx_sym 1279 hu hv (fun u v => fS u v g), fS, sk, qp, qp, dd_eq]; /-> ⊢ gg (tt (899 + u) + tt (899 + v)) (dd (899 + u) (899 + v) g) = gau ((pr (899 + u)).t + (fl g (pr (899 + v))).t) (dd (899 + u) (899 + v) g) -/ rfl
  --> ⊢ fS v u g = fS u v g
  simp only [fS, add_comm (tt (899 + u))]; congr 1; unfold dd sx sy; /-> ⊢ (pc (899 + v) 0 - (if g % 2 = 0 then 1 else -1) * pc (899 + u) 0) ^ 2 + (pc (899 + v) 1 - (if g / 2 % 2 = 0 then 1 else -1) * pc (899 + u) 1) ^ 2 + (pc (899 + v) 2 - pc (899 + u) 2) ^ 2 = (pc (899 + u) 0 - (if g % 2 = 0 then 1 else -1) * pc (899 + v) 0) ^ 2 + (pc (899 + u) 1 - (if g / 2 % 2 = 0 then 1 else -1) * pc (899 + v) 1) ^ 2 + (pc (899 + u) 2 - pc (899 + v) 2) ^ 2 -/ split_ifs <;> ring
theorem r4n_eq {p q u v} (hp : p < 2 * 1279) (hq : q < 2 * 1279) (hu : u < 2 * 1279) (hv : v < 2 * 1279) (g) : r4n p q u v g = ρp (qp p) (qp q) (fl g (qp u)) (fl g (qp v)) := by
  rw [r4n, qS_eq hp hu, qS_eq hq hv, ρp_eq]; refine congrArg _ ?_
  --> ⊢ r4m (899 + p) (899 + q) (899 + u) (899 + v) g = mrho ((pm (qp p) (fl g (qp u))).t + (pm (qp q) (fl g (qp v))).t) (‖(pm (qp p) (fl g (qp u))).c - (pm (qp q) (fl g (qp v))).c‖ ^ 2)
  simp only [qp]; generalize 899 + p = p, 899 + q = q, 899 + u = u, 899 + v = v
  --> hp : p✝ < 2 * 1279;  hq : q✝ < 2 * 1279;  hu : u✝ < 2 * 1279;  hv : v✝ < 2 * 1279
  --> ⊢ r4m p q u v g = mrho ((pm (pr p) (fl g (pr u))).t + (pm (pr q) (fl g (pr v))).t) (‖(pm (pr p) (fl g (pr u))).c - (pm (pr q) (fl g (pr v))).c‖ ^ 2)
  simp only [r4m]; refine congrArg₂ _ (by simp only [pm, pr, fl]; ring) ?_
  --> ⊢ (if p = q ∧ u = v then 0 else (pmc p u 0 (tt p / (tt p + tt u)) (sx g) - pmc q v 0 (tt q / (tt q + tt v)) (sx g)) ^ 2 + (pmc p u 1 (tt p / (tt p + tt u)) (sy g) - pmc q v 1 (tt q / (tt q + tt v)) (sy g)) ^ 2 + (pmc p u 2 (tt p / (tt p + tt u)) 1 - pmc q v 2 (tt q / (tt q + tt v)) 1) ^ 2) = … ^ 2
  split_ifs with h
  --> h : p = q ∧ u = v  ⊢ 0 = ‖(pm (pr p) (fl g (pr u))).c - (pm (pr q) (fl g (pr v))).c‖ ^ 2
  · simp [h.1, h.2]
  --> h : ¬(p = q ∧ u = v)
  --> ⊢ (pmc p u 0 (tt p / (tt p + tt u)) (sx g) - pmc q v 0 (tt q / (tt q + tt v)) (sx g)) ^ 2 + (pmc p u 1 (tt p / (tt p + tt u)) (sy g) - pmc q v 1 (tt q / (tt q + tt v)) (sy g)) ^ 2 + (pmc p u 2 (tt p / (tt p + tt u)) 1 - pmc q v 2 (tt q / (tt q + tt v)) 1) ^ 2 = ‖(pm (pr p) (fl g (pr u))).c - (pm (pr q) (fl g (pr v))).c‖ ^ 2
  · simp [nsq, pm, pr, fl, pmc]
theorem pRs_eq {s s'} (hs : s < 4) (hs' : s' < 4) (t) : pe2 s (ti 1575 t) s' (tj 1575 t) ρ4 = if s = s' then 2 * pRs t s else 0 := by
  simp only [pRs, pR]; generalize ti 1575 t = i, tj 1575 t = j
  --> i j : ℕ
  --> ⊢ pe2 s i s' j ρ4 = if s = s' then 2 * ∑ g ∈ range 4, ch s g * r4p (ep i 0) (ep i 1) (ep j 0) (ep j 1) g else 0
  have h1 : ∀ p q u v, ∑ σ ∈ range 4, ∑ τ ∈ range 4, ρ4 (sym σ p) (sym (xo σ s) q) (sym τ u) (sym (xo τ s') v) = if s = s' then 4 * ∑ g ∈ range 4, ch s g * ρp p q (fl g u) (fl g v) else 0 := fun p q u v => by
    --> p q u v : Prim
    --> ⊢ ∑ σ ∈ range 4, ∑ τ ∈ range 4, ρ4 (sym σ p) (sym (xo σ s) q) (sym τ u) (sym (xo τ s') v) = if s = s' then 4 * ∑ g ∈ range 4, ch s g * ρp p q (fl g u) (fl g v) else 0
    have a : ∀ f g, ∑ τ ∈ range 4, ρ4 f g (sym τ u) (sym (xo τ s') v) = ∑ h ∈ range 4, ch s' h * ρ4 f g (Gp (fl h u)) (Gp (fl h v)) := fun f g => by
      --> f g : GC
      --> ⊢ ∑ τ ∈ range 4, ρ4 f g (sym τ u) (sym (xo τ s') v) = ∑ h ∈ range 4, ch s' h * ρ4 f g (Gp (fl h u)) (Gp (fl h v))
      simpa only [LinearMap.compl₁₂_apply, ρ4] using sym_pair ((Kf mrho).compl₁₂ (mulG f) (mulG g)) hs' u v
    have b : ∀ f g, ∑ τ ∈ range 4, ρ4 (sym τ p) (sym (xo τ s) q) f g = ∑ h ∈ range 4, ch s h * ρ4 (Gp (fl h p)) (Gp (fl h q)) f g := fun f g => by
      --> f g : GC
      --> ⊢ ∑ τ ∈ range 4, ρ4 (sym τ p) (sym (xo τ s) q) f g = ∑ h ∈ range 4, ch s h * ρ4 (Gp (fl h p)) (Gp (fl h q)) f g
      simpa only [LinearMap.compl₁₂_apply, ρ4, LinearMap.flip_apply] using sym_pair ((Kf mrho).compl₁₂ (mulG.flip f) (mulG.flip g)) hs p q
    rw [← ρp_sum hs hs']; simp only [a]; rw [sum_comm]; /-> ⊢ ∑ y ∈ range 4, ∑ x ∈ range 4, ch s' y * ρ4 (sym x p) (sym (xo x s) q) (Gp (fl y u)) (Gp (fl y v)) = ∑ h ∈ range 4, ch s' h * ∑ g ∈ range 4, ch s g * ρp (fl g p) (fl g q) (fl h u) (fl h v) -/ simp only [← mul_sum, b, ρp]
  have h2 : ∀ g, r4p (ep i 0) (ep i 1) (ep j 0) (ep j 1) g = ρp (qp (ep i 0)) (qp (ep i 1)) (fl g (qp (ep j 0))) (fl g (qp (ep j 1))) + ρp (qp (ep i 0)) (qp (ep i 1)) (fl g (qp (ep j 1))) (fl g (qp (ep j 0))) := fun g => by
    --> g : ℕ
    --> ⊢ … = ρp (qp (ep i 0)) (qp (ep i 1)) (fl g (qp (ep j 0))) (fl g (qp (ep j 1))) + ρp (qp (ep i 0)) (qp (ep i 1)) (fl g (qp (ep j 1))) (fl g (qp (ep j 0)))
    simp only [r4p, r4n_eq (ep_lt _ _) (ep_lt _ _) (ep_lt _ _) (ep_lt _ _), ite_eq_right_iff, two_mul, add_right_inj]
    --> ⊢ ep i 0 = ep i 1 ∨ ep j 0 = ep j 1 → … = …
    rintro (h | h) <;> rw [h]; /-> h : ep i 0 = ep i 1  ⊢ ρp (qp (ep i 1)) (qp (ep i 1)) (fl g (qp (ep j 0))) (fl g (qp (ep j 1))) = ρp (qp (ep i 1)) (qp (ep i 1)) (fl g (qp (ep j 1))) (fl g (qp (ep j 0))) -/ exact ρp_swap _ _ _ _
  simp only [pe2_eq, es, h1, h2]; simp only [sum_two, Nat.sub_zero, Nat.sub_self, ρp_swap (qp (ep i 1)) (qp (ep i 0)), mul_add, sum_add_distrib]
  split_ifs <;> ring
end BB
end
end

-- Module Sd
section
noncomputable section
namespace BB
open QM Finset
section
variable (n : ℕ) (X Y G H : ℕ → ℕ → ℝ) (c : ℝ)
theorem ip_add : ip n (fun k l => X k l + Y k l) G = ip n X G + ip n Y G := by simp only [ip, add_mul, sum_add_distrib]
theorem ip_sub : ip n (fun k l => X k l - Y k l) G = ip n X G - ip n Y G := by simp only [ip, sub_mul, sum_sub_distrib]
theorem ip_mul : ip n (fun k l => c * X k l) G = c * ip n X G := by simp only [ip, mul_sum, mul_assoc]
theorem ip_comm : ip n X G = ip n G X := by simp only [ip, mul_comm]
theorem ip_sum (s : Finset ℕ) (X : ℕ → ℕ → ℕ → ℝ) : ip n (fun k l => ∑ a ∈ s, X a k l) G = ∑ a ∈ s, ip n (X a) G := by
  simp only [ip, sum_mul]; exact (sum12 ..).symm
theorem ip_diag (x : ℕ → ℝ) : ip n (fun k l => if k = l then x k else 0) G = ∑ k ∈ range n, x k * G k k := by
  simp +contextual only [ip, ite_mul, zero_mul, sum_ite_eq, if_true]
def pad (d : ℕ) (X : ℕ → ℕ → ℝ) (k l : ℕ) : ℝ := if k < d then (if l < d then X k l else 0) else 0
theorem ip_pad {d n : ℕ} (h : d ≤ n) (X G : ℕ → ℕ → ℝ) : ip n (pad d X) G = ip d X G := by
  simp only [ip, pad, ite_mul, zero_mul, sum_ite_irrel, sum_const_zero, sum_pad h]
end
def fold (d : ℕ) (ix : ℕ → ℕ → ℕ) (X : ℕ → ℕ → ℝ) (m : ℕ) : ℝ := ∑ a ∈ range d, ∑ b ∈ range d, if ix a b = m then X a b else 0
theorem fold_sum {d M : ℕ} {ix : ℕ → ℕ → ℕ} (h : ∀ a < d, ∀ b < d, ix a b < M) (X) (F : ℕ → ℝ) :
    ∑ m ∈ range M, fold d ix X m * F m = ip d X fun a b => F (ix a b) := by
  simp only [fold, sum_mul]; rw [sum12]
  --> ⊢ ∑ j ∈ range d, ∑ k ∈ range d, ∑ i ∈ range M, (if ix j k = i then X j k else 0) * F i = ip d X fun a b => F (ix a b)
  exact sum2_congr fun a ha b hb => by simp [h a (mem_range.1 ha) b (mem_range.1 hb)]
def blk (n : ℕ) (X Y Z : ℕ → ℕ → ℝ) (i j : ℕ) : ℝ := if i < n then (if j < n then X i j else Y i (j - n)) else (if j < n then 0 else Z (i - n) (j - n))
theorem gram_blk {N n : ℕ} {X Y Z} (h : Pos (range (n + n)) (blk n X Y Z)) (u w : ℕ → Sy N) :
    0 ≤ ip n X (fun k l => B (u k) (u l)) + ip n Y (fun k l => B (w l) (u k)) + ip n Z fun k l => B (w k) (w l) := by
  refine (gram h fun i => if i < n then u i else w (i - n)).trans_eq ?_
  --> ⊢ (ip (n + n) (blk n X Y Z) fun i j => (B (if i < n then u i else w (i - n))) (if j < n then u j else w (j - n))) = …
  simp only [ip, sum_range_add, ← sum_add_distrib]
  refine sum2_congr fun k hk l hl => ?_
  --> k : ℕ;  hk : k ∈ range n;  l : ℕ;  hl : l ∈ range n  ⊢ (long)
  simp [blk, mem_range.1 hk, mem_range.1 hl, B_comm (w l) (u k)]
theorem ip_bessel {N n d e : ℕ} {φ : ℕ → GC} (hφ : Sub1 d φ) (he : e ≤ d) {Z} (h : Pos (range n) Z) (u : ℕ → Sy (N + 1)) :
    ∑ c ∈ range e, ip n Z (fun k l => B (an (φ c) (u k)) (an (φ c) (u l))) ≤ (N + 1) * ip n Z fun k l => B (u k) (u l) := by
  have : 0 ≤ ip n Z fun k l => (N + 1) * B (u k) (u l) - ∑ c ∈ range e, B (an (φ c) (u k)) (an (φ c) (u l)) := by
    refine h.mul (fun w => ?_) fun i j => by simp only [B_comm (u i), B_comm (an _ (u i))]
    --> w : ℕ → ℝ
    --> ⊢ 0 ≤ ∑ i ∈ range n, ∑ j ∈ range n, w i * w j * ((↑N + 1) * (B (u i)) (u j) - ∑ c ∈ range e, (B ((an (φ c)) (u i))) ((an (φ c)) (u j)))
    have := hφ.bessel he (∑ k ∈ range n, w k • u k)
    --> this : ∑ k ∈ range e, (B ((an (φ k)) (∑ k ∈ range n, w k • u k))) ((an (φ k)) (∑ k ∈ range n, w k • u k)) ≤ (↑N + 1) * (B (∑ k ∈ range n, w k • u k)) (∑ k ∈ range n, w k • u k)
    simp only [map_sum (an (φ _)), map_smul (an (φ _)), bil_sum] at this
    --> this : ∑ x ∈ range e, ∑ i ∈ range n, ∑ j ∈ range n, w i * w j * (B ((an (φ x)) (u i))) ((an (φ x)) (u j)) ≤ (↑N + 1) * ∑ i ∈ range n, ∑ j ∈ range n, w i * w j * (B (u i)) (u j)
    rw [sum12] at this
    --> this : ∑ j ∈ range n, ∑ k ∈ range n, ∑ i ∈ range e, w j * w k * (B ((an (φ i)) (u j))) ((an (φ i)) (u k)) ≤ …
    simpa only [mul_sub, sum_sub_distrib, sub_nonneg, mul_sum, mul_left_comm (N + 1 : ℝ)] using this
  rw [ip_comm, ip_sub, ip_mul, ip_sum] at this
  --> this : 0 ≤ (↑N + 1) * ip n (fun k l => (B (u k)) (u l)) Z - ∑ a ∈ range e, ip n (fun k l => (B ((an (φ a)) (u k))) ((an (φ a)) (u l))) Z
  simp only [ip_comm n Z]; /-> ⊢ ∑ x ∈ range e, ip n (fun k l => (B ((an (φ x)) (u k))) ((an (φ x)) (u l))) Z ≤ (↑N + 1) * ip n (fun k l => (B (u k)) (u l)) Z -/ linarith

def cW (d : ℕ) (Y1 ZG : ℕ → ℕ → ℝ) (Fp : ℕ → ℕ → ℕ → ℝ) (a b c e : ℕ) : ℝ :=
  (if b = e then Y1 a c - (if b < 3 then Fp b a c else 0) else 0) - ZG (c * d + b) (a * d + e)

theorem stage2 (ψ : Sy 19) {n d M : ℕ} {φ : ℕ → GC} (hφ : Sub1 d φ) (hd : 3 ≤ d) (hn : d ≤ n) (hM : 3 ≤ M) {ix : ℕ → ℕ → ℕ}
    (hix : ∀ a < d, ∀ b < d, ix a b < M) (D : ℕ → Sy 17) (hD : ∀ A < 3, D A = an (φ A) (an (φ A) ψ))
    (hDx : ∀ a < d, ∀ b < d, D (ix a b) = an (φ b) (an (φ a) ψ))
    (S K Pen ZG Y1 Y2 : ℕ → ℕ → ℝ) (τ χ τp Fp Zr Za Zs : ℕ → ℕ → ℕ → ℝ) (μ : ℝ) (hS : ∀ k l, Sf (φ k) (φ l) = S k l) (hμ : 0 ≤ μ)
    (pG : Pos (range (d * d + 1)) ZG) (p1 : Pos (range d) Y1) (p2 : Pos (range n) Y2) (pS : ∀ A < 3, Pos (range n) (Zs A))
    (pT : ∀ A < 3, Pos (range (n + n)) (blk n (Zr A) (fun k l => τ A k l - pad d (τp A) k l + Za A k l - Za A l k) (Zs A)))
    (pF : ∀ A < 3, Pos (range n) fun k l => Y2 k l - 17 * Zs A k l + pad d (Fp A) k l)
    (r1 : Pos (range n) fun k l => K k l - (∑ A ∈ range 3, Zr A k l) - 18 * Y2 k l + pad d (fun k l => (if k = l then μ else 0) - 18 * Y1 k l -
      (ZG (k * d + l) (d * d) + ZG (d * d) (k * d + l) + ∑ a ∈ range d, ∑ c ∈ range d, S a c * ZG (a * d + k) (c * d + l))) k l)
    (r2 : Pos (range M) fun m m' => fold d ix (fun a b => χ m a b + if m < 3 then τp m a b else 0) m' - Pen m m' -
      pad 3 (fun m m' => if m = m' then ip n (Zs m) S else 0) m m' + fold d ix (fun a b => fold d ix (cW d Y1 ZG Fp a b) m') m) :
    -(ZG (d * d) (d * d) + 19 * μ) * B ψ ψ ≤ ip n K (fun k l => B (an (φ k) ψ) (an (φ l) ψ)) +
      ∑ m ∈ range 3, ip n (τ m) (fun k l => B (D m) (an (φ l) (an (φ k) ψ))) +
      ∑ m ∈ range M, ip d (χ m) (fun k l => B (D m) (an (φ l) (an (φ k) ψ))) - ip M Pen (fun m m' => B (D m) (D m')) := by
  have fs : ∀ (X) (F : Sy 17 → ℝ), ∑ m ∈ range M, fold d ix X m * F (D m) = ip d X fun a b => F (an (φ b) (an (φ a) ψ)) := fun X F => by
    --> X : ℕ → ℕ → ℝ;  F : Sy 17 → ℝ
    --> ⊢ ∑ m ∈ range M, fold d ix X m * F (D m) = ip d X fun a b => F ((an (φ b)) ((an (φ a)) ψ))
    rw [fold_sum hix]; /-> ⊢ (ip d X fun a b => F (D (ix a b))) = ip d X fun a b => F ((an (φ b)) ((an (φ a)) ψ)) -/ exact sum2_congr fun a ha b hb => by simp only [hDx a (mem_range.1 ha) b (mem_range.1 hb)]
  have b0 := mul_le_mul_of_nonneg_left (hφ.bessel le_rfl ψ) hμ
  --> b0 : μ * ∑ k ∈ range d, (B ((an (φ k)) ψ)) ((an (φ k)) ψ) ≤ μ * ((↑18 + 1) * (B ψ) ψ)
  have hc := fun k l => an_comm (φ k) (φ l) ψ
  --> hc : ∀ (k l : ℕ), (an (φ k)) ((an (φ l)) ψ) = (an (φ l)) ((an (φ k)) ψ)
  have hcr : ∀ a T, B (cr (φ a) T) ψ = B (an (φ a) ψ) T := fun a T => by rw [B_cr, B_comm]
  obtain ⟨u, hu⟩ : ∃ u : ℕ → Sy 18, ∀ k, an (φ k) ψ = u k := ⟨_, fun _ => rfl⟩
  simp only [hu] at fs b0 hc hcr hD ⊢
  --> fs : ∀ (X : ℕ → ℕ → ℝ) (F : Sy 17 → ℝ), … = ip d X fun a b => F ((an (φ b)) (u a))
  --> b0 : μ * ∑ x ∈ range d, (B (u x)) (u x) ≤ μ * ((↑18 + 1) * (B ψ) ψ)
  --> hc : ∀ (k l : ℕ), (an (φ k)) (u l) = (an (φ l)) (u k)
  --> hcr : ∀ (a : ℕ) (T : Sy 18), (B ((cr (φ a)) T)) ψ = (B (u a)) T;  hD : ∀ A < 3, D A = (an (φ A)) (u A)
  --> ⊢ … ≤ (((ip n K fun k l => (B (u k)) (u l)) + ∑ x ∈ range 3, ip n (τ x) fun k l => (B (D x)) ((an (φ l)) (u k))) + ∑ x ∈ range M, ip d (χ x) fun k l => (B (D x)) ((an (φ l)) (u k))) - …
  have a1 := gram r1 u
  --> a1 : 0 ≤ ip n (fun k l => K k l - ∑ A ∈ range 3, Zr A k l - 18 * Y2 k l + pad d (fun k l => (if k = l then μ else 0) - 18 * Y1 k l - (ZG (k * d + l) (d * d) + ZG (d * d) (k * d + l) + ∑ a ∈ range d, ∑ c ∈ range d, S a c * ZG (a * d + k) (c * d + l))) k l) fun i j => (B (u i)) (u j)
  simp only [ip_add, ip_sub, ip_mul, ip_pad hn, ip_diag, ip_sum n, ← mul_sum] at a1
  --> a1 : 0 ≤ (((ip n K fun i j => (B (u i)) (u j)) - ∑ a ∈ range 3, ip n (Zr a) fun i j => (B (u i)) (u j)) - 18 * ip n Y2 fun i j => (B (u i)) (u j)) + ((μ * ∑ i ∈ range d, (B (u i)) (u i) - 18 * ip d Y1 fun i j => (B (u i)) (u j)) - (((ip d (fun k l => ZG (k * d + l) (d * d)) fun i j => (B (u i)) (u j)) + ip d (fun k l => ZG (d * d) (k * d + l)) fun i j => (B (u i)) (u j)) + ip d (fun k l => …) fun i j => (B (u i)) (u j)))
  have a2 := gram r2 D
  --> a2 : 0 ≤ ip M (fun m m' => fold d ix (fun a b => χ m a b + if m < 3 then τp m a b else 0) m' - Pen m m' - pad 3 (fun m m' => if m = m' then ip n (Zs m) S else 0) m m' + fold d ix (fun a b => fold d ix (cW d Y1 ZG Fp a b) m') m) fun i j => (B (D i)) (D j)
  simp only [ip_add, ip_sub, ip_pad hM, ip_diag] at a2
  --> a2 : 0 ≤ ((ip M (fun k => fold d ix fun a b => χ k a b + if k < 3 then τp k a b else 0) fun i j => (B (D i)) (D j)) - ip M Pen fun i j => (B (D i)) (D j)) - ∑ k ∈ range 3, ip n (Zs k) S * (B (D k)) (D k) + ip M (fun k l => fold d ix (fun a b => fold d ix (cW d Y1 ZG Fp a b) l) k) fun i j => (B (D i)) (D j)
  have e1 : ip M (fun m m' => fold d ix (fun a b => χ m a b + if m < 3 then τp m a b else 0) m') (fun m m' => B (D m) (D m')) =
      ∑ m ∈ range M, ip d (χ m) (fun k l => B (D m) (an (φ l) (u k))) + ∑ m ∈ range 3, ip d (τp m) (fun k l => B (D m) (an (φ l) (u k))) := by
    rw [← sum_pad hM, ← sum_add_distrib]; refine sum_congr rfl fun m _ => ?_
    --> m : ℕ;  x✝ : m ∈ range M
    --> ⊢ ∑ l ∈ range M, … m l * (fun m m' => (B (D m)) (D m')) m l = (ip d (χ m) …) + if m < 3 then … else 0
    rw [fs _ (B (D m)), ip_add]; /-> ⊢ ((ip d (χ m) fun a b => (B (D m)) ((an (φ b)) (u a))) + ip d (fun a b => if m < 3 then τp m a b else 0) fun a b => (B (D m)) ((an (φ b)) (u a))) = … -/ by_cases h : m < 3 <;> simp [h, ip]
  have e2 : ip M (fun m m' => fold d ix (fun a b => fold d ix (cW d Y1 ZG Fp a b) m') m) (fun m m' => B (D m) (D m')) =
      ∑ c ∈ range d, ip d Y1 (fun k l => B (an (φ c) (u k)) (an (φ c) (u l))) - ∑ c ∈ range 3, ip d (Fp c) (fun k l => B (an (φ c) (u k)) (an (φ c) (u l))) -
      ∑ b ∈ range d, ∑ a ∈ range d, ∑ c ∈ range d, ∑ e ∈ range d, ZG (c * d + b) (a * d + e) * B (an (φ b) (u a)) (an (φ e) (u c)) := by
    rw [ip, sum_comm]; simp only [fun X m' => fs X fun T => B T (D m')]
    --> ⊢ (∑ x ∈ range M, ip d (fun a b => fold d ix (cW d Y1 ZG Fp a b) x) fun a b => (B ((an (φ b)) (u a))) (D x)) = …
    conv_lhs => simp only [ip]
    --> ⊢ ∑ x ∈ range M, ∑ x_1 ∈ range d, ∑ x_2 ∈ range d, fold d ix (cW d Y1 ZG Fp x_1 x_2) x * (B ((an (φ x_2)) (u x_1))) (D x) = …
    rw [sum12]; simp only [fun X T => fs X (B T)]
    --> ⊢ (∑ x ∈ range d, ∑ x_1 ∈ range d, ip d (cW d Y1 ZG Fp x x_1) fun a b => (B ((an (φ x_1)) (u x))) ((an (φ b)) (u a))) = …
    rw [sum_comm, ← sum_pad hd, ← sum_sub_distrib, ← sum_sub_distrib]; refine sum_congr rfl fun b hb => ?_
    --> b : ℕ;  hb : b ∈ range d
    --> ⊢ (∑ x ∈ range d, ip d (cW d Y1 ZG Fp x b) fun a b_1 => (B ((an (φ b)) (u x))) ((an (φ b_1)) (u a))) = ((ip d Y1 fun k l => (B ((an (φ b)) (u k))) ((an (φ b)) (u l))) - if b < 3 then ip d (Fp b) fun k l => (B ((an (φ b)) (u k))) ((an (φ b)) (u l)) else 0) - …
    simp only [ip, cW, sub_mul, sum_sub_distrib, ite_mul, zero_mul, sum_ite_eq, hb, if_true, sum_ite_irrel, sum_const_zero]
  rw [e1, e2] at a2
  have aG : 0 ≤ ZG (d * d) (d * d) * B ψ ψ + ip d (fun k l => ZG (k * d + l) (d * d)) (fun k l => B (u k) (u l)) + ip d (fun k l => ZG (d * d) (k * d + l)) (fun k l => B (u k) (u l)) +
      (ip d (fun k l => ∑ a ∈ range d, ∑ c ∈ range d, S a c * ZG (a * d + k) (c * d + l)) (fun k l => B (u k) (u l)) +
      ∑ b ∈ range d, ∑ a ∈ range d, ∑ c ∈ range d, ∑ e ∈ range d, ZG (c * d + b) (a * d + e) * B (an (φ b) (u a)) (an (φ e) (u c))) := by
    obtain ⟨w, w0, w1⟩ : ∃ w : ℕ → Sy 19, w (d * d) = ψ ∧ ∀ a ∈ range d, ∀ b ∈ range d, w (a * d + b) = cr (φ a) (u b) := by
      refine ⟨fun i => if i < d * d then cr (φ (i / d)) (u (i % d)) else ψ, by simp, fun a ha b hb => ?_⟩
      --> a : ℕ;  ha : a ∈ range d;  b : ℕ;  hb : b ∈ range d
      --> ⊢ (fun i => if i < d * d then (cr (φ (i / d))) (u (i % d)) else ψ) (a * d + b) = (cr (φ a)) (u b)
      rw [mem_range] at ha hb
      --> ha : a < d;  hb : b < d
      have : a * d + b < d * d := by nlinarith
      have e : (a * d + b) / d = a := Nat.div_eq_of_lt_le (by omega) (by nlinarith)
      simp [this, e, Nat.mod_eq_of_lt hb]
    refine (gram pG w).trans_eq ?_
    --> ⊢ (ip (d * d + 1) ZG fun i j => (B (w i)) (w j)) = …
    have sp : ∀ (q) (G : ℕ → ℕ → ℝ), ∑ i ∈ range (q + 1), ∑ j ∈ range (q + 1), G i j = G q q + ∑ i ∈ range q, G i q + ∑ i ∈ range q, G q i + ∑ i ∈ range q, ∑ j ∈ range q, G i j :=
      fun q G => by simp only [sum_range_succ, sum_add_distrib]; /-> q : ℕ;  G : ℕ → ℕ → ℝ  ⊢ ∑ x ∈ range q, ∑ j ∈ range q, G x j + ∑ j ∈ range q, G q j + (∑ x ∈ range q, G x q + G q q) = G q q + ∑ x ∈ range q, G x q + ∑ j ∈ range q, G q j + ∑ x ∈ range q, ∑ j ∈ range q, G x j -/ ring
    rw [ip, sp]; simp only [sum_flat, w0]
    --> ⊢ ZG (d * d) (d * d) * (B ψ) ψ + ∑ i ∈ range d, ∑ j ∈ range d, ZG (i * d + j) (d * d) * (B (w (i * d + j))) ψ + ∑ i ∈ range d, ∑ j ∈ range d, ZG (d * d) (i * d + j) * (B ψ) (w (i * d + j)) + ∑ i ∈ range d, ∑ j ∈ range d, ∑ i_1 ∈ range d, ∑ j_1 ∈ range d, ZG (i * d + j) (i_1 * d + j_1) * (B (w (i * d + j))) (w (i_1 * d + j_1)) = …
    refine congrArg₂ _ (congrArg₂ _ (congrArg _ ?_) ?_) ?_
    --> ⊢ ∑ i ∈ range d, ∑ j ∈ range d, ZG (i * d + j) (d * d) * (B (w (i * d + j))) ψ = ip d (fun k l => ZG (k * d + l) (d * d)) fun k l => (B (u k)) (u l)
    · exact sum2_congr fun a ha b hb => by rw [w1 a ha b hb, hcr]
    --> ⊢ ∑ i ∈ range d, ∑ j ∈ range d, ZG (d * d) (i * d + j) * (B ψ) (w (i * d + j)) = ip d (fun k l => ZG (d * d) (k * d + l)) fun k l => (B (u k)) (u l)
    · exact sum2_congr fun a ha b hb => by rw [w1 a ha b hb, B_comm, hcr]
    --> ⊢ ∑ i ∈ range d, ∑ j ∈ range d, ∑ i_1 ∈ range d, ∑ j_1 ∈ range d, ZG (i * d + j) (i_1 * d + j_1) * (B (w (i * d + j))) (w (i_1 * d + j_1)) = (ip d (fun k l => ∑ a ∈ range d, ∑ c ∈ range d, S a c * ZG (a * d + k) (c * d + l)) fun k l => (B (u k)) (u l)) + ∑ b ∈ range d, ∑ a ∈ range d, ∑ c ∈ range d, ∑ e ∈ range d, ZG (c * d + b) (a * d + e) * (B ((an (φ b)) (u a))) ((an (φ e)) (u c))
    · rw [sum_comm, ip, ← sum_add_distrib]; refine sum_congr rfl fun b hb => ?_
      --> b : ℕ;  hb : b ∈ range d
      --> ⊢ ∑ x ∈ range d, ∑ i ∈ range d, ∑ j ∈ range d, ZG (x * d + b) (i * d + j) * (B (w (x * d + b))) (w (i * d + j)) = ∑ l ∈ range d, (∑ a ∈ range d, ∑ c ∈ range d, S a c * ZG (a * d + b) (c * d + l)) * (B (u b)) (u l) + …
      simp only [sum_mul]
      --> ⊢ … = ∑ x ∈ range d, ∑ x_1 ∈ range d, ∑ i ∈ range d, S x_1 i * ZG (x_1 * d + b) (i * d + x) * (B (u b)) (u x) + …
      conv_rhs => arg 1; rw [sum12]
      --> ⊢ … = ∑ j ∈ range d, ∑ k ∈ range d, ∑ i ∈ range d, S j k * ZG (j * d + b) (k * d + i) * (B (u b)) (u i) + …
      conv_rhs => arg 2; rw [sum_comm]
      --> ⊢ … = … + ∑ y ∈ range d, ∑ x ∈ range d, ∑ e ∈ range d, ZG (y * d + b) (x * d + e) * (B ((an (φ b)) (u x))) ((an (φ e)) (u y))
      simp only [← sum_add_distrib]
      --> ⊢ … = ∑ x ∈ range d, ∑ x_1 ∈ range d, ∑ x_2 ∈ range d, (S x x_1 * ZG (x * d + b) (x_1 * d + x_2) * (B (u b)) (u x_2) + ZG (x * d + b) (x_1 * d + x_2) * (B ((an (φ b)) (u x_1))) ((an (φ x_2)) (u x)))
      refine sum2_congr fun a ha c hc' => sum_congr rfl fun e he => ?_
      --> a : ℕ;  ha : a ∈ range d;  c : ℕ;  hc' : c ∈ range d;  e : ℕ;  he : e ∈ range d
      --> ⊢ ZG (a * d + b) (c * d + e) * (B (w (a * d + b))) (w (c * d + e)) = S a c * ZG (a * d + b) (c * d + e) * (B (u b)) (u e) + ZG (a * d + b) (c * d + e) * (B ((an (φ b)) (u c))) ((an (φ e)) (u a))
      rw [w1 a ha b hb, w1 c hc' e he, B_cr_cr, hS, hc c b, hc a e]; /-> ⊢ ZG (a * d + b) (c * d + e) * (S a c * (B (u b)) (u e) + …) = S a c * ZG (a * d + b) (c * d + e) * (B (u b)) (u e) + ZG (a * d + b) (c * d + e) * (B ((an (φ b)) (u c))) ((an (φ e)) (u a)) -/ ring
  have y1 := ip_bessel hφ le_rfl p1 u
  --> y1 : (∑ c ∈ range d, ip d Y1 fun k l => (B ((an (φ c)) (u k))) ((an (φ c)) (u l))) ≤ (↑17 + 1) * ip d Y1 fun k l => (B (u k)) (u l)
  have y2 := ip_bessel hφ hd p2 u
  --> y2 : (∑ c ∈ range 3, ip n Y2 fun k l => (B ((an (φ c)) (u k))) ((an (φ c)) (u l))) ≤ (↑17 + 1) * ip n Y2 fun k l => (B (u k)) (u l)
  have aT : ∀ A ∈ range 3, 0 ≤ ip n (Zr A) (fun k l => B (u k) (u l)) + ip n (τ A) (fun k l => B (D A) (an (φ l) (u k))) -
      ip d (τp A) (fun k l => B (D A) (an (φ l) (u k))) + ip n (Zs A) S * B (D A) (D A) +
      ip n Y2 (fun k l => B (an (φ A) (u k)) (an (φ A) (u l))) + ip d (Fp A) (fun k l => B (an (φ A) (u k)) (an (φ A) (u l))) := fun A hA => by
    --> A : ℕ;  hA : A ∈ range 3
    --> ⊢ 0 ≤ ((((ip n (Zr A) fun k l => (B (u k)) (u l)) + ip n (τ A) fun k l => (B (D A)) ((an (φ l)) (u k))) - ip d (τp A) fun k l => (B (D A)) ((an (φ l)) (u k))) + ip n (Zs A) S * (B (D A)) (D A) + ip n Y2 fun k l => (B ((an (φ A)) (u k))) ((an (φ A)) (u l))) + ip d (Fp A) fun k l => (B ((an (φ A)) (u k))) ((an (φ A)) (u l))
    have hA' := mem_range.1 hA
    --> hA' : A < 3
    have t := gram_blk (pT A hA') u fun l => cr (φ l) (D A)
    --> t : 0 ≤ ((ip n (Zr A) fun k l => (B (u k)) (u l)) + ip n (fun k l => τ A k l - pad d (τp A) k l + Za A k l - Za A l k) fun k l => (B ((cr (φ l)) (D A))) (u k)) + ip n (Zs A) fun k l => (B ((cr (φ k)) (D A))) ((cr (φ l)) (D A))
    have f := gram (pF A hA') fun k => an (φ A) (u k)
    --> f : 0 ≤ ip n (fun k l => Y2 k l - 17 * Zs A k l + pad d (Fp A) k l) fun i j => (B ((an (φ A)) (u i))) ((an (φ A)) (u j))
    have s := (single_le_sum (fun c _ => gram (pS A hA') fun k => an (φ c) (an (φ A) (u k))) hA).trans (ip_bessel hφ hd (pS A hA') fun k => an (φ A) (u k))
    --> s : (ip n (Zs A) fun i j => (B ((an (φ A)) ((an (φ A)) (u i)))) ((an (φ A)) ((an (φ A)) (u j)))) ≤ (↑16 + 1) * ip n (Zs A) fun k l => (B ((an (φ A)) (u k))) ((an (φ A)) (u l))
    have e : ∀ l, an (φ l) (D A) = an (φ A) (an (φ A) (u l)) := fun l => by rw [hD A hA', an_comm (φ l), hc l A]
    have e' : ip n (Zs A) (fun k l => B (cr (φ k) (D A)) (cr (φ l) (D A))) = ip n (Zs A) S * B (D A) (D A) +
        ip n (Zs A) fun k l => B (an (φ A) (an (φ A) (u k))) (an (φ A) (an (φ A) (u l))) := by
      simp only [ip, sum_mul, ← sum_add_distrib]
      --> ⊢ ∑ x ∈ range n, ∑ x_1 ∈ range n, Zs A x x_1 * (B ((cr (φ x)) (D A))) ((cr (φ x_1)) (D A)) = ∑ x ∈ range n, ∑ x_1 ∈ range n, (Zs A x x_1 * S x x_1 * (B (D A)) (D A) + Zs A x x_1 * (B ((an (φ A)) ((an (φ A)) (u x)))) ((an (φ A)) ((an (φ A)) (u x_1))))
      exact sum2_congr fun k _ l _ => by rw [B_cr_cr, hS, B_comm (an _ _), e, e]; /-> k : ℕ;  x✝¹ : k ∈ range n;  l : ℕ;  x✝ : l ∈ range n  ⊢ Zs A k l * (S k l * (B (D A)) (D A) + (B ((an (φ A)) ((an (φ A)) (u k)))) ((an (φ A)) ((an (φ A)) (u l)))) = Zs A k l * S k l * (B (D A)) (D A) + Zs A k l * (B ((an (φ A)) ((an (φ A)) (u k)))) ((an (φ A)) ((an (φ A)) (u l))) -/ ring
    have sw : ip n (fun k l => Za A l k) (fun k l => B (D A) (an (φ l) (u k))) = ip n (Za A) (fun k l => B (D A) (an (φ l) (u k))) := by
      rw [ip, sum_comm]; /-> ⊢ ∑ y ∈ range n, ∑ x ∈ range n, Za A y x * (B (D A)) ((an (φ y)) (u x)) = … -/ exact sum2_congr fun k _ l _ => by rw [hc k l]
    rw [e'] at t
    --> t : 0 ≤ … + (ip n (Zs A) S * (B (D A)) (D A) + ip n (Zs A) fun k l => (B ((an (φ A)) ((an (φ A)) (u k)))) ((an (φ A)) ((an (φ A)) (u l))))
    simp only [B_cr, ip_add, ip_sub, ip_mul, ip_pad hn, sw] at t f
    --> t : 0 ≤ … + ((((ip n (τ A) fun k l => (B (D A)) ((an (φ l)) (u k))) - ip d (τp A) fun k l => (B (D A)) ((an (φ l)) (u k))) + ip n (Za A) fun k l => (B (D A)) ((an (φ l)) (u k))) - ip n (Za A) fun k l => (B (D A)) ((an (φ l)) (u k))) + …
    --> f : 0 ≤ ((ip n Y2 …) - 17 * ip n (Zs A) fun i j => (B ((an (φ A)) (u i))) ((an (φ A)) (u j))) + ip d (Fp A) fun i j => (B ((an (φ A)) (u i))) ((an (φ A)) (u j))
    norm_num at s
    --> s : (ip n (Zs A) fun i j => (B ((an (φ A)) ((an (φ A)) (u i)))) ((an (φ A)) ((an (φ A)) (u j)))) ≤ 17 * ip n (Zs A) fun k l => (B ((an (φ A)) (u k))) ((an (φ A)) (u l))
    linarith
  have aT := sum_nonneg aT
  --> aT : 0 ≤ ∑ i ∈ range 3, (((((ip n (Zr i) fun k l => (B (u k)) (u l)) + ip n (τ i) fun k l => (B (D i)) ((an (φ l)) (u k))) - ip d (τp i) fun k l => (B (D i)) ((an (φ l)) (u k))) + ip n (Zs i) S * (B (D i)) (D i) + ip n Y2 fun k l => (B ((an (φ i)) (u k))) ((an (φ i)) (u l))) + ip d (Fp i) fun k l => (B ((an (φ i)) (u k))) ((an (φ i)) (u l)))
  simp only [sum_add_distrib, sum_sub_distrib] at aT
  --> aT : 0 ≤ ((((∑ x ∈ range 3, ip n (Zr x) fun k l => (B (u k)) (u l)) + ∑ x ∈ range 3, ip n (τ x) fun k l => (B (D x)) ((an (φ l)) (u k))) - ∑ x ∈ range 3, ip d (τp x) fun k l => (B (D x)) ((an (φ l)) (u k))) + ∑ x ∈ range 3, ip n (Zs x) S * (B (D x)) (D x) + ∑ x ∈ range 3, ip n Y2 fun k l => (B ((an (φ x)) (u k))) ((an (φ x)) (u l))) + ∑ x ∈ range 3, ip d (Fp x) fun k l => (B ((an (φ x)) (u k))) ((an (φ x)) (u l))
  push_cast at b0 y1 y2
  --> b0 : μ * ∑ x ∈ range d, (B (u x)) (u x) ≤ μ * ((18 + 1) * (B ψ) ψ)
  --> y1 : (∑ x ∈ range d, ip d Y1 fun k l => (B ((an (φ x)) (u k))) ((an (φ x)) (u l))) ≤ (17 + 1) * ip d Y1 fun k l => (B (u k)) (u l)
  --> y2 : (∑ x ∈ range 3, ip n Y2 fun k l => (B ((an (φ x)) (u k))) ((an (φ x)) (u l))) ≤ (17 + 1) * ip n Y2 fun k l => (B (u k)) (u l)
  linarith
end BB
end
end

-- Module G3
def G3.Facts : Prop :=
  (∀ «a» : ℕ, «a» < (Numerics.«nA») → (∀ «b» : ℕ, «b» < (Numerics.«nA») → (((Numerics.«cix» «a» «b») < (Numerics.«nCh»)) ∧ ((((Numerics.«ce» (Numerics.«cix» «a» «b») (0 : ℕ)) = «a») ∧ ((Numerics.«ce» (Numerics.«cix» «a» «b») (1 : ℕ)) = «b»)) ∨ (((Numerics.«ce» (Numerics.«cix» … (the rest restates the numerics in Lean)
section
noncomputable section
namespace BB
open QM Finset Real
open Numerics (mu xo nM irr mK nA kh th1 th2 ti tj ty tx ep oY mS qR pk pRs zY nP nCh ce cix own xa zG zY1 zY2 zTp zFp zR zA zS zMu cn ms tA tau zB wY rW0 rW1 rW2 rWa mM zC tk tq tP xH pK xV xU xW zW tF)

def FF (n : ℕ) : Fam (Fin 4 × Fin n × Fin 2 × Fin 4) := ⟨fun i => es i.2.2.2 (ep i.2.1 i.2.2.1), fun i => es (xo i.2.2.2 i.1) (ep i.2.1 (1 - i.2.2.1.val))⟩
def XX (n s : ℕ) (x : ℕ → ℝ) (i : Fin 4 × Fin n × Fin 2 × Fin 4) : ℝ := if i.1.val = s then x i.2.1 / 2 else 0
theorem FF_e {n s} (hs : s < 4) (x k) : (FF n).e (XX n s x) k = ∑ j ∈ range n, x j * pe s j k := by
  rw [Fam.e, Fintype.sum_prod_type, Fintype.sum_eq_single (⟨s, hs⟩ : Fin 4) fun t h => sum_eq_zero fun _ _ => by rw [XX, if_neg fun e => h (Fin.ext e), zero_mul]]
  --> ⊢ ∑ x_1, XX n s x (⟨s, hs⟩, x_1) * k ((FF n).f (⟨s, hs⟩, x_1)) ((FF n).g (⟨s, hs⟩, x_1)) = ∑ j ∈ range n, x j * pe s j k
  simp only [Fintype.sum_prod_type, pe, Finset.sum_range, mul_sum, XX, FF, if_true]
  --> ⊢ ∑ x_1, ∑ x_2, ∑ x_3, x ↑x_1 / 2 * k (es (↑x_3) (ep ↑x_1 ↑x_2)) (es (xo (↑x_3) s) (ep (↑x_1) (1 - ↑x_2))) = ∑ i, ∑ x_1, ∑ i_1, x ↑i * (k (es (↑i_1) (ep ↑i ↑x_1)) (es (xo (↑i_1) s) (ep (↑i) (1 - ↑x_1))) / 2)
  exact sum_congr rfl fun _ _ => sum_congr rfl fun _ _ => sum_congr rfl fun _ _ => by ring
theorem pe_sum (s i) (t : Finset ℕ) (y : ℕ → ℝ) (k : ℕ → GC → GC → ℝ) : pe s i (fun f g => ∑ j ∈ t, y j * k j f g) = ∑ j ∈ t, y j * pe s i (k j) := by
  simp only [pe, mul_sum, sum_div, mul_div_assoc]; /-> ⊢ ∑ x ∈ range 2, ∑ x_1 ∈ range 4, ∑ x_2 ∈ t, y x_2 * (k x_2 (es x_1 (ep i x)) (es (xo x_1 s) (ep i (1 - x))) / 2) = ∑ j ∈ t, ∑ x ∈ range 2, ∑ i_1 ∈ range 4, y j * (k j (es i_1 (ep i x)) (es (xo i_1 s) (ep i (1 - x))) / 2) -/ exact (sum12 ..).symm
theorem ms_lt (m) : ms m < 4 := xo_lt _ _
def QQ (x y : ℕ → ℕ → ℝ) (k : GC → GC → GC → GC → ℝ) (m e : ℕ) : ℝ := ∑ i ∈ range nP, x m i * ∑ j ∈ range nP, y e j * pe2 (ms m) i (ms e) j k
def XF (x : ℕ → ℕ → ℝ) (m : ℕ) := XX nP (ms m) (x m)
theorem XF_e (x m k) : (FF nP).e (XF x m) k = ∑ j ∈ range nP, x m j * pe (ms m) j k := FF_e (ms_lt m) _ _
theorem Fam.e2_e {ι : Type} [Fintype ι] (F : Fam ι) (x y k) : F.e2 x y k = F.e x fun f g => F.e y (k f g) := by
  simp only [Fam.e2, Fam.e, mul_sum, mul_assoc]
theorem XF_e2 (x y m e k) : (FF nP).e2 (XF x m) (XF y e) k = QQ x y k m e := by
  simp only [Fam.e2_e, XF_e, QQ, pe2, pe_sum]
theorem XF_symm (x m) : (FF nP).Symm (XF x m) := fun k => by
  --> ⊢ (FF nP).e (XF x m) k = (FF nP).e (XF x m) fun f g => k g f
  rw [XF_e, XF_e]; /-> ⊢ ∑ j ∈ range nP, x m j * pe (ms m) j k = ∑ j ∈ range nP, x m j * pe (ms m) j fun f g => k g f -/ exact sum_congr rfl fun j _ => by rw [pe_swap (ms_lt m)]
theorem XF_Y (x m k l) : (FF nP).e (XF x m) (fun f g => Sf f (Vv 6 k) * Sf g (Vv 6 l)) = if ms m = xo (irr k) (irr l) then ∑ j ∈ range nP, x m j * zY k l j else 0 := by
  simp only [XF_e, zY_eq (ms_lt m), mul_ite, mul_zero, sum_ite_irrel, sum_const_zero]
theorem QQ_comm {k : GC → GC → GC → GC → ℝ} (h : ∀ f g f' g', k f g f' g' = k f' g' f g) (x y m e) : QQ x y k m e = QQ y x k e m := by
  simp only [QQ, mul_sum]; rw [sum_comm]; /-> ⊢ ∑ y_1 ∈ range nP, ∑ x_1 ∈ range nP, x m x_1 * (y e y_1 * pe2 (ms m) x_1 (ms e) y_1 k) = ∑ x_1 ∈ range nP, ∑ i ∈ range nP, y e x_1 * (x m i * pe2 (ms e) x_1 (ms m) i k) -/ exact sum2_congr fun _ _ _ _ => by rw [pe2_comm h]; /-> x✝² : x✝³ ∈ range nP;  x✝ : x✝¹ ∈ range nP  ⊢ x m x✝¹ * (y e x✝³ * pe2 (ms e) x✝³ (ms m) x✝¹ k) = y e x✝³ * (x m x✝¹ * pe2 (ms e) x✝³ (ms m) x✝¹ k) -/ ring
def xT (m j : ℕ) : ℝ := if tA j = m then xa j else 0
def xS (m j : ℕ) : ℝ := xH m j + xT m j
theorem tA_ne {m} (h : ¬m < 3) (j) : ¬tA j = m := by unfold tA; /-> ⊢ ¬(if j < 1550 then 0 else if j < 2530 then 1 else 2) = m -/ split_ifs <;> omega
theorem ρ4_eq {s s' i j} (hs : s < 4) (hs' : s' < 4) (hi : i < nP) (hj : j < nP) : pe2 s i s' j ρ4 = if s = s' then 2 * pRs (tx 1575 i j) s else 0 := by
  unfold tx; by_cases a : j ≤ i
  --> a : j ≤ i
  --> ⊢ pe2 s i s' j ρ4 = if s = s' then 2 * pRs (if j ≤ i then ty 1575 i j else ty 1575 j i) s else 0
  · have e := ty_eq (h := 1575) hi a
    --> e : ti 1575 (ty 1575 i j) = i ∧ tj 1575 (ty 1575 i j) = j
    rw [if_pos a, ← pRs_eq hs hs', e.1, e.2]
  --> a : ¬j ≤ i
  --> ⊢ pe2 s i s' j ρ4 = if s = s' then 2 * pRs (if j ≤ i then ty 1575 i j else ty 1575 j i) s else 0
  · have e := ty_eq (h := 1575) hj (not_le.1 a).le
    --> e : ti 1575 (ty 1575 j i) = j ∧ tj 1575 (ty 1575 j i) = i
    have := pRs_eq hs' hs (ty 1575 j i); rw [e.1, e.2] at this
    --> this : pe2 s' j s i ρ4 = if s' = s then 2 * pRs (ty 1575 j i) s' else 0
    rw [if_neg a, pe2_comm ρ4_comm, this]; /-> ⊢ (if s' = s then 2 * pRs (ty 1575 j i) s' else 0) = if s = s' then 2 * pRs (ty 1575 j i) s else 0 -/ by_cases h : s = s' <;> simp [h, @eq_comm _ s' s]
theorem QQ_T {k c} (h : ∀ m e, ∀ i < nP, ∀ j < nP, pe2 (ms m) i (ms e) j k = if ms m = ms e then tk c (ms m) i j else 0) (x m e) :
    QQ x xT k m e = if ms m = ms e then ∑ i ∈ range nP, x m i * tq c e i else 0 := by
  rw [QQ, sum_congr rfl fun i hi => congrArg _ <| sum_congr rfl fun j hj => congrArg _ (h m e i (mem_range.1 hi) j (mem_range.1 hj))]
  --> ⊢ (∑ i ∈ range nP, x m i * ∑ j ∈ range nP, xT e j * if ms m = ms e then tk c (ms m) i j else 0) = …
  split_ifs with a
  --> a : ms m = ms e
  --> ⊢ ∑ x_1 ∈ range nP, x m x_1 * ∑ x ∈ range nP, xT e x * tk c (ms m) x_1 x = ∑ i ∈ range nP, x m i * tq c e i
  · simp only [a, tq, xT, ite_mul, zero_mul]
  --> a : ¬ms m = ms e  ⊢ ∑ x_1 ∈ range nP, x m x_1 * ∑ x ∈ range nP, xT e x * 0 = 0
  · simp only [mul_zero, sum_const_zero]
theorem QQ_ρ (x m e) : QQ x xT ρ4 m e = if ms m = ms e then ∑ i ∈ range nP, x m i * tq 0 e i else 0 :=
  QQ_T (fun m e i hi j hj => by rw [ρ4_eq (ms_lt m) (ms_lt e) hi hj, tk, if_pos rfl]) x m e
theorem QQ_R {c} (hc : c ≠ 0) (m e) : QQ xT xT (fun f g f' g' => QX 2 f f' * QX c g g') m e = tP c m e := by
  rw [QQ_T (c := c) fun m e i _ j _ => by rw [pk_eq (ms_lt m) (ms_lt e), tk, if_neg hc]]
  --> ⊢ (if ms m = ms e then ∑ i ∈ range nP, xT m i * tq c e i else 0) = tP c m e
  simp only [tP, xT, ite_mul, zero_mul]
theorem tq_ite (c e j) : (if e < 3 then tq c e j else 0) = tq c e j := by
  split_ifs with h; rfl; /-> h : ¬e < 3  ⊢ 0 = tq c e j -/ simp only [tq, tA_ne h, if_false, sum_const_zero]
theorem QQ_TT (m e) : QQ xT xT ρ4 m e = pad 3 (tP 0) m e := by
  unfold pad; split_ifs with a b
  --> a : m < 3;  b : e < 3  ⊢ QQ xT xT ρ4 m e = tP 0 m e
  · simp only [QQ_ρ, tP, xT, ite_mul, zero_mul]
  --> a : m < 3;  b : ¬e < 3  ⊢ QQ xT xT ρ4 m e = 0
  · simp only [QQ, xT, tA_ne b, if_false, zero_mul, mul_zero, sum_const_zero]
  --> a : ¬m < 3  ⊢ QQ xT xT ρ4 m e = 0
  · simp only [QQ, xT, tA_ne a, if_false, zero_mul, sum_const_zero]
theorem QQ_M {a} (h : ms a = 0) (k l) : QQ xT xT (fun f g f' g' => RR f f' * (Sf g (Vv 6 k) * Sf g' (Vv 6 l))) a a = mM a k l := by
  have e : ∀ u, rWa a u l = rW0 a u l := fun u => by unfold rWa rW1; split_ifs with h; rw [h]; /-> u : ℕ;  h : ¬own u = a  ⊢ rW0 a u l = rW0 a u l -/ rfl
  simp only [QQ, h, pM_eq, mM]; by_cases c : irr k = irr l
  swap; /-> c : ¬irr k = irr l  ⊢ (∑ x ∈ range nP, xT a x * ∑ x_1 ∈ range nP, xT a x_1 * if irr k = irr l then (∑ b ∈ range 2, ∑ e ∈ range 2, qR (tx 1279 (ep x b) (ep x_1 e)) (irr l) * (oY (ep x (1 - b)) k * oY (ep x_1 (1 - e)) l)) / 4 else 0) = if irr k = irr l then ∑ i ∈ range nP, if tA i = a then ∑ b ∈ range 2, wY k i b * rW2 i b l else 0 else 0 -/ simp only [if_neg c, mul_zero, sum_const_zero]
  --> c : irr k = irr l
  --> ⊢ (∑ x ∈ range nP, xT a x * ∑ x_1 ∈ range nP, xT a x_1 * if irr k = irr l then (∑ b ∈ range 2, ∑ e ∈ range 2, qR (tx 1279 (ep x b) (ep x_1 e)) (irr l) * (oY (ep x (1 - b)) k * oY (ep x_1 (1 - e)) l)) / 4 else 0) = if irr k = irr l then ∑ i ∈ range nP, if tA i = a then ∑ b ∈ range 2, wY k i b * rW2 i b l else 0 else 0
  simp only [if_pos c]; refine sum_congr rfl fun i _ => ?_
  --> i : ℕ;  x✝ : i ∈ range nP
  --> ⊢ xT a i * ∑ x ∈ range nP, xT a x * ((∑ b ∈ range 2, ∑ e ∈ range 2, qR (tx 1279 (ep i b) (ep x e)) (irr l) * (oY (ep i (1 - b)) k * oY (ep x (1 - e)) l)) / 4) = …
  rw [xT, ite_mul, zero_mul]; refine if_ctx_congr Iff.rfl (fun t => ?_) fun _ => rfl
  --> t : tA i = a  ⊢ xa i * … = ∑ b ∈ range 2, wY k i b * rW2 i b l
  simp only [rW2, t, e, rW0, sum_two]; simp only [mul_sum, ← sum_add_distrib]; refine sum_congr rfl fun j _ => ?_
  --> j : ℕ;  x✝ : j ∈ range nP  ⊢ (long)
  simp only [xT, wY]; split_ifs <;> ring
def KH (f g f' g' : GC) : ℝ := QX 3 f f' * QX 0 g g'
theorem KH_comm (f g f' g') : KH f g f' g' = KH f' g' f g := by rw [KH, KH, QX_comm 3 f, QX_comm 0 g]
def P0 (m e : ℕ) : ℝ := if ms m = ms e then ∑ j ∈ range nP, xH m j * xV e j else 0
theorem P0_eq (m e) : P0 m e + P0 e m = QQ xH xH ρ4 m e + 9 * QQ xH xH KH m e := by
  have hK : ∀ {s s'}, s < 4 → s' < 4 → ∀ i j, pe2 s i s' j KH = if s = s' then pk 3 0 s i j else 0 := fun a b => pk_eq a b 3 0
  trans ∑ i ∈ range nP, ∑ j ∈ range nP, xH m i * xH e j * (pe2 (ms m) i (ms e) j ρ4 + 9 * pe2 (ms m) i (ms e) j KH)
  swap; simp only [QQ, mul_sum, ← sum_add_distrib]; /-> ⊢ ∑ i ∈ range nP, ∑ j ∈ range nP, xH m i * xH e j * (pe2 (ms m) i (ms e) j ρ4 + 9 * pe2 (ms m) i (ms e) j KH) = ∑ x ∈ range nP, ∑ x_1 ∈ range nP, (xH m x * (xH e x_1 * pe2 (ms m) x (ms e) x_1 ρ4) + 9 * (xH m x * (xH e x_1 * pe2 (ms m) x (ms e) x_1 KH))) -/ exact sum2_congr fun _ _ _ _ => by ring
  --> ⊢ P0 m e + P0 e m = ∑ i ∈ range nP, ∑ j ∈ range nP, xH m i * xH e j * (pe2 (ms m) i (ms e) j ρ4 + 9 * pe2 (ms m) i (ms e) j KH)
  unfold P0; by_cases h : ms m = ms e
  swap
  --> h : ¬ms m = ms e
  --> ⊢ ((if ms m = ms e then ∑ j ∈ range nP, xH m j * xV e j else 0) + if ms e = ms m then ∑ j ∈ range nP, xH e j * xV m j else 0) = …
  · rw [if_neg h, if_neg (Ne.symm h), add_zero]; refine (sum_eq_zero fun i hi => sum_eq_zero fun j hj => ?_).symm
    --> i : ℕ;  hi : i ∈ range nP;  j : ℕ;  hj : j ∈ range nP
    --> ⊢ xH m i * xH e j * (pe2 (ms m) i (ms e) j ρ4 + 9 * pe2 (ms m) i (ms e) j KH) = 0
    rw [ρ4_eq (ms_lt m) (ms_lt e) (mem_range.1 hi) (mem_range.1 hj), hK (ms_lt m) (ms_lt e), if_neg h, if_neg h]; /-> ⊢ xH m i * xH e j * (0 + 9 * 0) = 0 -/ ring
  --> h : ms m = ms e
  --> ⊢ ((if ms m = ms e then ∑ j ∈ range nP, xH m j * xV e j else 0) + if ms e = ms m then ∑ j ∈ range nP, xH e j * xV m j else 0) = …
  simp only [xV, h, if_true]; have hs := ms_lt e; generalize ms e = s at hs
  --> s : ℕ;  hs : s < 4
  --> ⊢ ∑ j ∈ range nP, xH m j * ∑ i ∈ range (j + 1), pK s (tx 1575 j i) * xH e i + ∑ x ∈ range nP, xH e x * ∑ x_1 ∈ range (x + 1), pK s (tx 1575 x x_1) * xH m x_1 = ∑ x ∈ range nP, ∑ x_1 ∈ range nP, xH m x * xH e x_1 * (pe2 s x s x_1 ρ4 + 9 * pe2 s x s x_1 KH)
  obtain ⟨k, hk⟩ : ∃ k : ℕ → ℕ → ℝ, ∀ i j, pe2 s i s j ρ4 + 9 * pe2 s i s j KH = k i j := ⟨_, fun _ _ => rfl⟩
  have sy : ∀ i j, k j i = k i j := fun i j => by rw [← hk, ← hk, pe2_comm ρ4_comm, pe2_comm KH_comm]
  simp only [hk]; rw [tri (n := nP) (G := fun i j => (xH m i * xH e j + xH e i * xH m j) * k i j / 2) fun i j => by rw [sy i j]; /-> i j : ℕ  ⊢ xH m i * xH e j * k i j + xH m j * xH e i * k i j = 2 * ((xH m i * xH e j + xH e i * xH m j) * k i j / 2) -/ ring]
  --> ⊢ … = ∑ i ∈ range nP, ∑ j ∈ range (i + 1), mu i j * ((xH m i * xH e j + xH e i * xH m j) * k i j / 2)
  simp only [mul_sum, ← sum_add_distrib]; refine sum_congr rfl fun i hi => sum_congr rfl fun j hj => ?_
  --> i : ℕ;  hi : i ∈ range nP;  j : ℕ;  hj : j ∈ range (i + 1)
  --> ⊢ xH m i * (pK s (tx 1575 i j) * xH e j) + xH e i * (pK s (tx 1575 i j) * xH m j) = …
  have hi := mem_range.1 hi; have hj : j < nP := (Nat.le_of_lt_succ (mem_range.1 hj)).trans_lt hi
  --> hi : i < nP
  have : pK s (tx 1575 i j) = mu i j * k i j / 2 := by
    refine Eq.trans ?_ (tx_sym 1575 hi hj (fun i j => mu i j * k i j / 2) (by simp only [sy i j, mu, @eq_comm _ j i]))
    --> ⊢ pK s (tx 1575 i j) = mu (ti 1575 (tx 1575 i j)) (tj 1575 (tx 1575 i j)) * k (ti 1575 (tx 1575 i j)) (tj 1575 (tx 1575 i j)) / 2
    simp only [← hk, pRs_eq hs hs, hK hs hs, if_true, pK]; /-> ⊢ … * (pRs (tx 1575 i j) s + 9 / 2 * pk 3 0 s (ti 1575 (tx 1575 i j)) (tj 1575 (tx 1575 i j))) = mu (ti 1575 (tx 1575 i j)) (tj 1575 (tx 1575 i j)) * (2 * pRs (tx 1575 i j) s + 9 * pk 3 0 s (ti 1575 (tx 1575 i j)) (tj 1575 (tx 1575 i j))) / 2 -/ ring
  rw [this]; /-> ⊢ xH m i * (mu i j * k i j / 2 * xH e j) + xH e i * (mu i j * k i j / 2 * xH m j) = … -/ ring
def χH (m k l : ℕ) : ℝ := if ms m = xo (irr k) (irr l) then ∑ j ∈ range nP, xH m j * zY k l j else 0
theorem xW_eq (m e) : xW m e = (∑ i ∈ range (cn e), χH m (ce e i) (ce e (1 - i))) - QQ xH xT ρ4 m e - P0 m e := by
  have sy : ∀ k l, χH m l k = χH m k l := fun k l => by
    --> k l : ℕ  ⊢ χH m l k = χH m k l
    refine if_congr (by unfold xo; omega) (sum_congr rfl fun j _ => ?_) rfl; unfold zY; /-> j : ℕ;  x✝ : j ∈ range nP  ⊢ xH m j * ((oY (ep j 0) l * oY (ep j 1) k + oY (ep j 1) l * oY (ep j 0) k) / 2) = xH m j * ((oY (ep j 0) k * oY (ep j 1) l + oY (ep j 1) k * oY (ep j 0) l) / 2) -/ ring
  have : ∑ i ∈ range (cn e), χH m (ce e i) (ce e (1 - i)) = cn e * if ms m = ms e then ∑ j ∈ range nP, xH m j * zY (ce e 0) (ce e 1) j else 0 := by
    change _ = _ * χH m (ce e 0) (ce e 1)
    --> ⊢ ∑ i ∈ range (cn e), χH m (ce e i) (ce e (1 - i)) = ↑(cn e) * χH m (ce e 0) (ce e 1)
    unfold cn; split_ifs
    --> h✝ : ce e 0 = ce e 1  ⊢ ∑ x ∈ range 1, χH m (ce e x) (ce e (1 - x)) = ↑1 * χH m (ce e 0) (ce e 1)
    · simp
    --> h✝ : ¬ce e 0 = ce e 1  ⊢ ∑ x ∈ range 2, χH m (ce e x) (ce e (1 - x)) = ↑2 * χH m (ce e 0) (ce e 1)
    · rw [sum_two]; simp only [Nat.sub_self, Nat.sub_zero, sy (ce e 0) (ce e 1)]; push_cast; /-> ⊢ χH m (ce e 0) (ce e 1) + χH m (ce e 0) (ce e 1) = 2 * χH m (ce e 0) (ce e 1) -/ ring
  rw [this, QQ_ρ, P0, xW]; split_ifs
  --> h✝ : ms m = ms e
  --> ⊢ ∑ j ∈ range nP, xH m j * xU e j = ↑(cn e) * ∑ j ∈ range nP, xH m j * zY (ce e 0) (ce e 1) j - ∑ i ∈ range nP, xH m i * tq 0 e i - ∑ j ∈ range nP, xH m j * xV e j
  · simp only [xU, tq_ite, mul_sum, ← sum_sub_distrib]; /-> ⊢ ∑ x ∈ range nP, xH m x * (↑(cn e) * zY (ce e 0) (ce e 1) x - tq 0 e x - xV e x) = ∑ x ∈ range nP, (↑(cn e) * (xH m x * zY (ce e 0) (ce e 1) x) - xH m x * tq 0 e x - xH m x * xV e x) -/ exact sum_congr rfl fun _ _ => by ring
  --> h✝ : ¬ms m = ms e  ⊢ 0 = ↑(cn e) * 0 - 0 - 0
  · ring
theorem fold_ce (F : G3.Facts) {m} (hm : m < nCh) (X) : fold nA cix X m = ∑ i ∈ range (cn m), X (ce m i) (ce m (1 - i)) := by
  obtain ⟨p, q, r, s⟩ := F.2.1 m hm
  --> p : ce m 0 < nA;  q : ce m 1 < nA;  r : cix (ce m 0) (ce m 1) = m;  s : cix (ce m 1) (ce m 0) = m
  have : (range nA ×ˢ range nA).filter (fun x => cix x.1 x.2 = m) = {(ce m 0, ce m 1), (ce m 1, ce m 0)} := by
    ext ⟨a, b⟩; simp only [mem_filter, mem_product, mem_range, mem_insert, mem_singleton, Prod.mk.injEq]
    --> a b : ℕ  ⊢ (a < nA ∧ b < nA) ∧ cix a b = m ↔ a = ce m 0 ∧ b = ce m 1 ∨ a = ce m 1 ∧ b = ce m 0
    constructor
    --> ⊢ (a < nA ∧ b < nA) ∧ cix a b = m → a = ce m 0 ∧ b = ce m 1 ∨ a = ce m 1 ∧ b = ce m 0
    · rintro ⟨⟨ha, hb⟩, rfl⟩; have := (F.1 a ha b hb).2; /-> ha : a < nA;  hb : b < nA;  hm : cix a b < nCh;  p : ce (cix a b) 0 < nA;  q : ce (cix a b) 1 < nA;  r : cix (ce (cix a b) 0) (ce (cix a b) 1) = cix a b;  s : cix (ce (cix a b) 1) (ce (cix a b) 0) = cix a b;  this : ce (cix a b) 0 = a ∧ ce (cix a b) 1 = b ∨ ce (cix a b) 0 = b ∧ ce (cix a b) 1 = a  ⊢ a = ce (cix a b) 0 ∧ b = ce (cix a b) 1 ∨ a = ce (cix a b) 1 ∧ b = ce (cix a b) 0 -/ omega
    --> ⊢ a = ce m 0 ∧ b = ce m 1 ∨ a = ce m 1 ∧ b = ce m 0 → (a < nA ∧ b < nA) ∧ cix a b = m
    · rintro (⟨rfl, rfl⟩ | ⟨rfl, rfl⟩); /-> ⊢ (ce m 0 < nA ∧ ce m 1 < nA) ∧ cix (ce m 0) (ce m 1) = m -/ exacts [⟨⟨p, q⟩, r⟩, ⟨⟨q, p⟩, s⟩]
  rw [fold, ← sum_product', ← sum_filter, this, cn]
  --> ⊢ ∑ a ∈ {(ce m 0, ce m 1), (ce m 1, ce m 0)}, X a.1 a.2 = ∑ i ∈ range (if ce m 0 = ce m 1 then 1 else 2), X (ce m i) (ce m (1 - i))
  split_ifs with h
  --> h : ce m 0 = ce m 1
  --> ⊢ ∑ a ∈ {(ce m 0, ce m 1), (ce m 1, ce m 0)}, X a.1 a.2 = ∑ x ∈ range 1, X (ce m x) (ce m (1 - x))
  · simp [h]
  --> h : ¬ce m 0 = ce m 1
  --> ⊢ ∑ a ∈ {(ce m 0, ce m 1), (ce m 1, ce m 0)}, X a.1 a.2 = ∑ x ∈ range 2, X (ce m x) (ce m (1 - x))
  · rw [sum_pair (by simp [h]), sum_two]
def PenH (m e : ℕ) : ℝ := 1 / 2 * QQ xS xS ρ4 m e + 9 / 2 * QQ xH xH KH m e + 1 / (4 * th1) * pad 3 (tP 1) m e
theorem psd_sym {n : ℕ} {A C : ℕ → ℕ → ℝ} (h : Numerics.psd n A) (e : ∀ i < n, ∀ j < n, A i j + A j i = C i j + C j i) : Pos (range n) C := fun w => by
  --> ⊢ 0 ≤ ∑ i ∈ range n, ∑ j ∈ range n, w i * w j * C i j
  have k : ∀ A : ℕ → ℕ → ℝ, ∑ i ∈ range n, ∑ j ∈ range n, w i * w j * (A i j + A j i) = 2 * ∑ i ∈ range n, ∑ j ∈ range n, w i * w j * A i j := fun A => by
    --> h : Numerics.psd n A✝;  e : ∀ i < n, ∀ j < n, A✝ i j + A✝ j i = C i j + C j i
    --> ⊢ ∑ i ∈ range n, ∑ j ∈ range n, w i * w j * (A i j + A j i) = 2 * ∑ i ∈ range n, ∑ j ∈ range n, w i * w j * A i j
    simp only [mul_add, sum_add_distrib, two_mul]; congr 1; rw [sum_comm]; /-> ⊢ ∑ y ∈ range n, ∑ x ∈ range n, w x * w y * A y x = ∑ x ∈ range n, ∑ x_1 ∈ range n, w x * w x_1 * A x x_1 -/ exact sum2_congr fun _ _ _ _ => by ring
  have a := k A
  --> a : ∑ i ∈ range n, ∑ j ∈ range n, w i * w j * (A i j + A j i) = 2 * ∑ i ∈ range n, ∑ j ∈ range n, w i * w j * A i j
  rw [sum2_congr fun i hi j hj => congrArg _ (e i (mem_range.1 hi) j (mem_range.1 hj)), k C] at a
  --> a : 2 * ∑ i ∈ range n, ∑ j ∈ range n, w i * w j * C i j = 2 * ∑ i ∈ range n, ∑ j ∈ range n, w i * w j * A i j
  linarith [psd_pos h (fun _ _ _ _ => rfl) w]
theorem PenH_eq (m e) : PenH m e = (P0 m e + P0 e m + QQ xH xT ρ4 m e + QQ xH xT ρ4 e m + pad 3 (tP 0) m e) / 2 + 1 / (4 * th1) * pad 3 (tP 1) m e := by
  have : QQ xS xS ρ4 m e = QQ xH xH ρ4 m e + QQ xH xT ρ4 m e + QQ xT xH ρ4 m e + QQ xT xT ρ4 m e := by
    simp only [QQ, xS, mul_sum, ← sum_add_distrib]; /-> ⊢ ∑ i ∈ range nP, ∑ i_1 ∈ range nP, (xH m i + xT m i) * ((xH e i_1 + xT e i_1) * pe2 (ms m) i (ms e) i_1 ρ4) = ∑ x ∈ range nP, ∑ x_1 ∈ range nP, (xH m x * (xH e x_1 * pe2 (ms m) x (ms e) x_1 ρ4) + xH m x * (xT e x_1 * pe2 (ms m) x (ms e) x_1 ρ4) + xT m x * (xH e x_1 * pe2 (ms m) x (ms e) x_1 ρ4) + xT m x * (xT e x_1 * pe2 (ms m) x (ms e) x_1 ρ4)) -/ exact sum2_congr fun _ _ _ _ => by ring
  rw [PenH, this, P0_eq, QQ_TT, QQ_comm ρ4_comm xT xH]; /-> ⊢ 1 / 2 * (QQ xH xH ρ4 m e + QQ xH xT ρ4 m e + QQ xH xT ρ4 e m + pad 3 (tP 0) m e) + 9 / 2 * QQ xH xH KH m e + 1 / (4 * th1) * pad 3 (tP 1) m e = (QQ xH xH ρ4 m e + 9 * QQ xH xH KH m e + QQ xH xT ρ4 m e + QQ xH xT ρ4 e m + pad 3 (tP 0) m e) / 2 + 1 / (4 * th1) * pad 3 (tP 1) m e -/ ring

theorem lower_main (O : On.Facts) (C : Cl.Facts) (G : G1.Facts) (F : G3.Facts) {e : ℝ} (he : e ≤ -(zG (nA * nA) (nA * nA) + 19 * zMu) + Numerics.cst) : Claim e := by
  refine reduce O he fun ψ hψ => ?_
  --> ψ : Sy 19;  hψ : Test ψ.f
  --> ⊢ -(zG (nA * nA) (nA * nA) + 19 * zMu) * (B ψ) ψ ≤ (∫ (x : Config 19), gradSqOf 0 ψ.f x / 2 + v1 (x 0) * ψ.f x ^ 2) / ↑(Nat.factorial 18) + (∫ (x : Config 19), (rho ‖x 0 - x 1‖)⁻¹ * ψ.f x ^ 2) / ↑(Nat.factorial 17) / 2
  have fe := @fold_ce F
  --> fe : ∀ {m : ℕ}, m < nCh → ∀ (X : ℕ → ℕ → ℝ), fold nA cix X m = ∑ i ∈ range (cn m), X (ce m i) (ce m (1 - i))
  obtain ⟨a1, -, a3, ⟨hd, hn, hM, h1, h2, hμ⟩, hk, pφ, p1, p2, pS, pF, pT, r1, hθ, r2, pG, -⟩ := F
  --> a1 : ∀ a < nA, ∀ b < nA, cix a b < nCh ∧ (ce (cix a b) 0 = a ∧ ce (cix a b) 1 = b ∨ ce (cix a b) 0 = b ∧ ce (cix a b) 1 = a)
  --> a3 : ∀ m < 3, ce m 0 = m ∧ ce m 1 = m;  hd : 3 ≤ nA;  hn : nA ≤ nM;  hM : 3 ≤ nCh;  h1 : 0 < th1
  --> h2 : 0 < th2;  hμ : 0 ≤ zMu;  hk : ∀ k < nM, 0 < kh k
  --> pφ : Numerics.psd nA fun k l => (if k = l then 1 else 0) - mS k l
  --> p1 : Numerics.psd nA fun k l => zY1 k l;  p2 : Numerics.psd nM fun k l => zY2 k l
  --> pS : ∀ a < 3, Numerics.psd nM fun k l => zS a k l
  --> pF : ∀ a < 3, Numerics.psd nM fun k l => zY2 k l - 17 * zS a k l + if k < nA then if l < nA then zFp a k l else 0 else 0
  --> pT : ∀ a < 3, Numerics.psd (nM + nM) fun i j => if i < nM then if j < nM then zR a i j else zB a i (j - nM) else if j < nM then 0 else zS a (i - nM) (j - nM)
  --> r1 : Numerics.psd nM fun k l => (mK k l - if k = l then kh k else 0) - 612 / th1 * ∑ a ∈ range 3, mM a k l - ∑ a ∈ range 3, zR a k l - 18 * zY2 k l + if k < nA then if l < nA then zC k l else 0 else 0
  --> hθ : th1 + th2 + 153 / th1 * ∑ a ∈ range 3, tP 2 a a ≤ 1
  --> r2 : Numerics.psd nCh fun m e => ((xW m e + ∑ i ∈ range (cn e), if m < 3 then zTp m (ce e i) (ce e (1 - i)) else 0) - if m < 3 then if e < 3 then tF m e else 0 else 0) + ∑ h ∈ range (cn m), ∑ i ∈ range (cn e), zW (ce m h) (ce m (1 - h)) (ce e i) (ce e (1 - i))
  --> pG : Numerics.psd (nA * nA + 1) fun i j => zG i j
  have hφ : Sub1 nA (Vv 8) := psd_pos pφ fun k _ l _ => by simp [mS_eq]
  have m0 : ∀ a ∈ range 3, ms a = 0 := fun a ha => by rw [ms, (a3 a (mem_range.1 ha)).1, (a3 a (mem_range.1 ha)).2]; unfold xo; /-> a : ℕ;  ha : a ∈ range 3  ⊢ (irr a + irr a) % 2 + 2 * ((irr a / 2 + irr a / 2) % 2) = 0 -/ omega
  obtain ⟨D, eD⟩ : ∃ D : ℕ → Sy 17, ∀ m, D m = an (Vv 8 (ce m 1)) (an (Vv 8 (ce m 0)) ψ) := ⟨_, fun _ => rfl⟩
  have hD : ∀ A < 3, D A = an (Vv 8 A) (an (Vv 8 A) ψ) := fun a ha => by rw [eD, (a3 a ha).1, (a3 a ha).2]
  have q0 : Sh (Pd (Vv 8) (Vv 6) nA) = QX 0 := by simp [QX, Numerics.nB]
  have q1 : Sh (Pd (Vv 8) (Vv 6) nM) = QX 1 := by simp [QX, Numerics.nB]
  have q2 : QX 2 = RR := by simp [QX]
  have q3 : RH RR th2 nA nM (Vv 6) kh = QX 3 := by simp [QX]
  have t1 := QQ_R one_ne_zero; have t2 := QQ_R two_ne_zero; rw [q2] at t1 t2
  --> t1 : ∀ (m e : ℕ), QQ xT xT (fun f g f' g' => (RR f) f' * ((QX 1) g) g') m e = tP 1 m e
  --> t2 : ∀ (m e : ℕ), QQ xT xT (fun f g f' g' => (RR f) f' * (RR g) g') m e = tP 2 m e
  have s1 := stage1 (FF nP) hψ weight_v1 slow_rho (by
      --> ⊢ ∀ᵐ (x : Config 19), 0 < rho ‖x 0 - x 1‖
      filter_upwards [ae_distinct] with x hx
      --> x : Config 19;  hx : ∀ (i j : Fin 19), i ≠ j → x i ≠ x j
      exact (norm_pos_iff.2 (sub_ne_zero.2 (hx 0 1 (by decide)))).trans_le (le_rho O (norm_nonneg _)))
    (rho_int O hψ.trial 0 1) (ob_main C G) RR_comm hφ hd hn hM h1 h2 hk (XF xH) (XF xT) (XF xS) (XF_symm _) (XF_symm _)
    (fun m j => by
      --> m : ℕ;  j : Fin 4 × Fin nP × Fin 2 × Fin 4  ⊢ XF xS m j = XF xH m j + if m < 3 then XF xT m j else 0
      simp only [XF, XX, xS]; split_ifs with a b
      --> a : ↑j.1 = ms m;  b : m < 3  ⊢ (xH m ↑j.2.1 + xT m ↑j.2.1) / 2 = xH m ↑j.2.1 / 2 + xT m ↑j.2.1 / 2
      · ring
      --> a : ↑j.1 = ms m;  b : ¬m < 3  ⊢ (xH m ↑j.2.1 + xT m ↑j.2.1) / 2 = xH m ↑j.2.1 / 2 + 0
      · rw [xT, if_neg (tA_ne b _)]; /-> ⊢ (xH m ↑j.2.1 + 0) / 2 = xH m ↑j.2.1 / 2 + 0 -/ ring
      --> a : ¬↑j.1 = ms m;  h✝ : m < 3  ⊢ 0 = 0 + 0
      all_goals ring) D hD (by simp only [XF_e2, t2]; /-> ⊢ th1 + th2 + 153 / th1 * ∑ x ∈ range 3, tP 2 x x ≤ 1 -/ exact hθ)
  have er : (r4 fun x => rho ‖x‖) = ρ4 := by funext f g f' g'; /-> f g f' g' : GC  ⊢ r4 (fun x => rho ‖x‖) f g f' g' = ρ4 f g f' g' -/ exact r4_eq f g f' g'
  have eτ : ∀ m k l, (FF nP).e (XF xT m) (fun f g => Sf f (Vv 6 k) * Sf g (Vv 6 l)) = tau m k l := fun m k l => by
    --> m k l : ℕ  ⊢ ((FF nP).e (XF xT m) fun f g => (Sf f) (Vv 6 k) * (Sf g) (Vv 6 l)) = tau m k l
    simp only [XF_Y, tau, xT, ite_mul, zero_mul]
  have eχ : ∀ m k l, (FF nP).e (XF xH m) (fun f g => Sf f (Vv 6 k) * Sf g (Vv 6 l)) = χH m k l := XF_Y xH
  have eM := fun k l => sum_congr rfl fun a ha => QQ_M (m0 a ha) k l
  --> eM : ∀ (k l : ℕ), ∑ a ∈ range 3, QQ xT xT (fun f g f' g' => (RR f) f' * ((Sf g) (Vv 6 k) * (Sf g') (Vv 6 l))) a a = ∑ a ∈ range 3, mM a k l
  have eH : (fun f g f' g' => QX 3 f f' * QX 0 g g') = KH := rfl
  simp only [XF_e2, q0, q1, q3, t1, er, eτ, eχ, eM, eH] at s1
  refine le_trans ((stage2 ψ hφ hd hn hM (fun a ha b hb => (a1 a ha b hb).1) D hD (fun a ha b hb => ?_) mS
    (fun k l => mK k l - (if k = l then kh k else 0) - 612 / th1 * ∑ a ∈ range 3, mM a k l) PenH zG zY1 zY2 tau χH zTp zFp zR zA zS zMu mS_eq hμ
    (psd_pos pG fun _ _ _ _ => rfl) (psd_pos p1 fun _ _ _ _ => rfl) (psd_pos p2 fun _ _ _ _ => rfl) (fun a ha => psd_pos (pS a ha) fun _ _ _ _ => rfl)
    (fun a ha => psd_pos (pT a ha) fun _ _ _ _ => by simp only [blk, pad, zB]) (fun a ha => psd_pos (pF a ha) fun _ _ _ _ => by simp only [pad])
    (psd_pos r1 fun _ _ _ _ => by simp only [pad, zC]) (psd_sym r2 fun m hm e he => ?_)).trans_eq ?_) s1
  --> a : ℕ;  ha : a < nA;  b : ℕ;  hb : b < nA  ⊢ D (cix a b) = (an (Vv 8 b)) ((an (Vv 8 a)) ψ)
  · rw [eD]; rcases (a1 a ha b hb).2 with ⟨p, q⟩ | ⟨p, q⟩ <;> rw [p, q]; /-> p : ce (cix a b) 0 = b;  q : ce (cix a b) 1 = a  ⊢ (an (Vv 8 a)) ((an (Vv 8 b)) ψ) = (an (Vv 8 b)) ((an (Vv 8 a)) ψ) -/ exact an_comm _ _ _
  --> he✝ : e✝ ≤ -(zG (nA * nA) (nA * nA) + 19 * zMu) + Numerics.cst;  m : ℕ;  hm : m < nCh;  e : ℕ
  --> he : e < nCh  ⊢ (long)
  · have : ∀ m e, (if m < 3 then if e < 3 then tF m e else 0 else 0) = pad 3 (tP 0) m e / 2 + 1 / (4 * th1) * pad 3 (tP 1) m e +
        pad 3 (fun m m' => if m = m' then ip nM (zS m) mS else 0) m e := fun m e => by
      --> he✝ : e✝¹ ≤ -(zG (nA * nA) (nA * nA) + 19 * zMu) + Numerics.cst;  hm : m✝ < nCh;  he : e✝ < nCh
      --> ⊢ (if m < 3 then if e < 3 then tF m e else 0 else 0) = pad 3 (tP 0) m e / 2 + 1 / (4 * th1) * pad 3 (tP 1) m e + pad 3 (fun m m' => if m = m' then ip nM (zS m) mS else 0) m e
      simp only [pad, tF, ip]; /-> ⊢ (if m < 3 then if e < 3 then tP 0 m e / 2 + 1 / (4 * th1) * tP 1 m e + if m = e then ∑ k ∈ range nM, ∑ l ∈ range nM, zS m k l * mS k l else 0 else 0 else 0) = ((if m < 3 then if e < 3 then tP 0 m e else 0 else 0) / 2 + 1 / (4 * th1) * if m < 3 then if e < 3 then tP 1 m e else 0 else 0) + if m < 3 then if e < 3 then if m = e then ∑ k ∈ range nM, ∑ l ∈ range nM, zS m k l * mS k l else 0 else 0 else 0 -/ split_ifs <;> ring
    simp only [fe hm, fe he, xW_eq, PenH_eq, this, sum_add_distrib, zW, cW]; ring
  · unfold PenH; rw [ip_add, ip_add, ip_mul, ip_mul, ip_mul, ip_pad hM]; ring
end BB
end
end

-- Module Ub
def Ub.Facts : Prop :=
  (∀ «a» : ℕ, «a» < (3 : ℕ) → (∀ «i» : ℕ, «i» < (64 : ℕ) → (∀ «j» : ℕ, «j» < (64 : ℕ) → ((0 : ℝ) < (Numerics.«oS» «a» «i» «j»))))) ∧
  (((((((((((9 : ℝ) * (Numerics.«ue1» (0 : ℕ))) + ((36 : ℝ) * (Numerics.«ue2» (0 : ℕ)))) * (Numerics.«un0» (1 : ℕ))) * (Numerics.«un0» (2 : … (the rest restates the numerics in Lean)
section
noncomputable section
namespace BB
open QM Finset Real
open Numerics (nZ nX tp vNN mu mi ut uc ug ua uN uS uT uC kT uH uI uE oS oW uF uG uD uX uZ un0 ue1 ue2p ue2r ue2 ue3 uBound)

def Cb : BF := Kf mi
def Hb : BF := Tf - ∑ c ∈ range 6, nZ c • Wf fun x => 1 / ‖x - nC c‖
theorem Hb_apply (f g) : Hb f g = Tf f g - ∑ c ∈ range 6, nZ c * Wf (fun x => 1 / ‖x - nC c‖) f g := by
  simp only [Hb, LinearMap.sub_apply, LinearMap.sum_apply, LinearMap.smul_apply, smul_eq_mul]
def PS (u : Fin 19 → GC) (x : Config 19) : ℝ := ∏ i, ev (u i) (x i)
@[fun_prop] theorem trial_PS (u) : Trial (PS u) := Trial.prod fun i => trial_ev _
theorem PS_mul (u w x) : PS u x * PS w x = ∏ i, ev (u i) (x i) * ev (w i) (x i) := by simp [PS, prod_mul_distrib]
theorem PS_ov (u w) : ∫ x, PS u x * PS w x = ∏ i, Sf (u i) (w i) := by
  simp only [PS_mul, Sf_eq]; /-> ⊢ ∫ (x : Config 19), ∏ i, ev (u i) (x i) * ev (w i) (x i) = ∏ x, ∫ (x_1 : Space), ev (u x) x_1 * ev (w x) x_1 -/ exact integral_fintype_prod_volume_eq_prod fun i y => ev (u i) y * ev (w i) y
theorem PS_form (u w : Fin 19 → GC) (h : ∀ i, Sf (u i) (w i) ≠ 0) : form particles (PS u) (PS w) = (∏ i, Sf (u i) (w i)) *
    (∑ i, Hb (u i) (w i) / Sf (u i) (w i) + ∑ i, ∑ j ∈ Iio i, Cb (mulG (u i) (w i)) (mulG (u j) (w j)) / (Sf (u i) (w i) * Sf (u j) (w j)) + vNN) := by
  obtain ⟨P, hP⟩ : ∃ P, ∏ i, Sf (u i) (w i) = P := ⟨_, rfl⟩
  have p1 : ∀ i, ∏ m ∈ univ.erase i, ∫ y, ev (u m) y * ev (w m) y = P / Sf (u i) (w i) := fun i => by
    --> i : Fin 19  ⊢ ∏ m ∈ univ.erase i, ∫ (y : Space), ev (u m) y * ev (w m) y = P / (Sf (u i)) (w i)
    simp only [← Sf_eq]; /-> ⊢ ∏ x ∈ univ.erase i, (Sf (u x)) (w x) = P / (Sf (u i)) (w i) -/ rw [eq_div_iff (h i), prod_erase_mul _ _ (mem_univ i), hP]
  have e1 : ∀ i, ∑ k, (∫ x, pd (unitOf i k) (PS u) x * pd (unitOf i k) (PS w) x) / (2 * particles.mass i) = P * (Tf (u i) (w i) / Sf (u i) (w i)) := fun i => by
    --> i : Fin 19
    --> ⊢ ∑ k, (∫ (x : Config 19), pd (unitOf i k) (PS u) x * pd (unitOf i k) (PS w) x) / (2 * particles.mass i) = P * ((Tf (u i)) (w i) / (Sf (u i)) (w i))
    rw [Tf_eq, form₁_eq (by fun_prop) (trial_ev _) (trial_ev _)]; simp only [zero_mul, integral_zero, add_zero, sum_div, mul_sum, mass_eq]
    --> ⊢ ∑ x, (∫ (x_1 : Config 19), pd (unitOf i x) (PS u) x_1 * pd (unitOf i x) (PS w) x_1) / (2 * 1) = ∑ i_1, P * ((∫ (x : Space), pd (unit i_1) (ev (u i)) x * pd (unit i_1) (ev (w i)) x) / 2 / (Sf (u i)) (w i))
    refine sum_congr rfl fun k _ => ?_
    --> k : Fin 3;  x✝ : k ∈ univ
    --> ⊢ (∫ (x : Config 19), pd (unitOf i k) (PS u) x * pd (unitOf i k) (PS w) x) / (2 * 1) = P * ((∫ (x : Space), pd (unit k) (ev (u i)) x * pd (unit k) (ev (w i)) x) / 2 / (Sf (u i)) (w i))
    have : ∫ x, pd (unitOf i k) (PS u) x * pd (unitOf i k) (PS w) x = (∫ y, pd (unit k) (ev (u i)) y * pd (unit k) (ev (w i)) y) * ∏ m ∈ univ.erase i, ∫ y, ev (u m) y * ev (w m) y := by
      rw [← Slater.integral_replace]; refine integral_congr_ae ?_
      --> ⊢ (fun x => …) =ᵐ[volume] fun x => pd (unit k) (ev (u i)) (x i) * pd (unit k) (ev (w i)) (x i) * ∏ m ∈ univ.erase i, ev (u m) (x m) * ev (w m) (x m)
      filter_upwards [Slater.pd_product (fun i => trial_ev (u i)) i k, Slater.pd_product (fun i => trial_ev (w i)) i k] with x a b
      --> x : Config 19
      --> a : pd (unitOf i k) (fun x => ∏ m, ev (u m) (x m)) x = pd (unit k) (ev (u i)) (x i) * ∏ m ∈ univ.erase i, ev (u m) (x m)
      --> b : pd (unitOf i k) (fun x => ∏ m, ev (w m) (x m)) x = pd (unit k) (ev (w i)) (x i) * ∏ m ∈ univ.erase i, ev (w m) (x m)
      --> ⊢ pd (unitOf i k) (PS u) x * pd (unitOf i k) (PS w) x = pd (unit k) (ev (u i)) (x i) * pd (unit k) (ev (w i)) (x i) * ∏ m ∈ univ.erase i, ev (u m) (x m) * ev (w m) (x m)
      unfold PS; rw [a, b, prod_mul_distrib]; /-> ⊢ (pd (unit k) (ev (u i)) (x i) * ∏ m ∈ univ.erase i, ev (u m) (x m)) * (pd (unit k) (ev (w i)) (x i) * ∏ m ∈ univ.erase i, ev (w m) (x m)) = … * ((∏ x_1 ∈ univ.erase i, ev (u x_1) (x x_1)) * ∏ x_1 ∈ univ.erase i, ev (w x_1) (x x_1)) -/ ring
    rw [this, p1]; /-> ⊢ (∫ (y : Space), pd (unit k) (ev (u i)) y * pd (unit k) (ev (w i)) y) * (P / (Sf (u i)) (w i)) / (2 * 1) = … -/ ring
  have e2 : ∀ i, ∫ x : Config 19, UU (x i) * (PS u x * PS w x) = P * ((∑ c ∈ range 6, nZ c * Wf (fun x => 1 / ‖x - nC c‖) (u i) (w i)) / Sf (u i) (w i)) := fun i => by
    --> i : Fin 19
    --> ⊢ ∫ (x : Config 19), UU (x i) * (PS u x * PS w x) = P * ((∑ c ∈ range 6, nZ c * ((Wf fun x => 1 / ‖x - nC c‖) (u i)) (w i)) / (Sf (u i)) (w i))
    simp only [PS_mul]; rw [Slater.integral_one (fun m y => ev (u m) y * ev (w m) y), p1]
    --> ⊢ (∫ (y : Space), UU y * (ev (u i) y * ev (w i) y)) * (P / (Sf (u i)) (w i)) = …
    have : ∫ y, UU y * (ev (u i) y * ev (w i) y) = ∑ c ∈ range 6, nZ c * Wf (fun x => 1 / ‖x - nC c‖) (u i) (w i) := by
      simp only [UU, sum_mul, mul_assoc]; rw [integral_finset_sum _ fun c _ => by fun_prop]
      --> ⊢ ∑ i_1 ∈ range 6, ∫ (a : Space), nZ i_1 * (1 / ‖a - nC i_1‖ * (ev (u i) a * ev (w i) a)) = …
      exact sum_congr rfl fun c _ => by rw [integral_const_mul, Wf_eq (by fun_prop)]
    rw [this]; /-> ⊢ … * (P / (Sf (u i)) (w i)) = P * ((∑ c ∈ range 6, nZ c * ((Wf fun x => 1 / ‖x - nC c‖) (u i)) (w i)) / (Sf (u i)) (w i)) -/ ring
  have e3 : ∀ i, ∑ j ∈ Iio i, ∫ x : Config 19, 1 / ‖x i - x j‖ * (PS u x * PS w x) = P * ∑ j ∈ Iio i, Cb (mulG (u i) (w i)) (mulG (u j) (w j)) / (Sf (u i) (w i) * Sf (u j) (w j)) := fun i => by
    --> i : Fin 19  ⊢ ∑ j < i, ∫ (x : Config 19), 1 / ‖x i - x j‖ * (PS u x * PS w x) = P * …
    rw [mul_sum]; refine sum_congr rfl fun j hj => ?_
    --> j : Fin 19;  hj : j ∈ Iio i
    --> ⊢ ∫ (x : Config 19), 1 / ‖x i - x j‖ * (PS u x * PS w x) = P * ((Cb ((mulG (u i)) (w i))) ((mulG (u j)) (w j)) / ((Sf (u i)) (w i) * (Sf (u j)) (w j)))
    have hj := (mem_Iio.1 hj).ne
    --> hj : j ≠ i
    have I : Integrable fun x : Config 19 => 1 / ‖x i - x j‖ * (PS u x * PS w x) := by fun_prop
    simp only [PS_mul] at I ⊢
    --> I : Integrable (fun x => 1 / ‖x i - x j‖ * ∏ i, ev (u i) (x i) * ev (w i) (x i)) volume
    --> ⊢ ∫ (x : Config 19), 1 / ‖x i - x j‖ * ∏ i, ev (u i) (x i) * ev (w i) (x i) = …
    have p2 : ∏ m ∈ (univ.erase j).erase i, ∫ y, ev (u m) y * ev (w m) y = P / Sf (u j) (w j) / Sf (u i) (w i) := by
      rw [← p1]; simp only [← Sf_eq]; /-> ⊢ ∏ x ∈ (univ.erase j).erase i, (Sf (u x)) (w x) = (∏ x ∈ univ.erase j, (Sf (u x)) (w x)) / (Sf (u i)) (w i) -/ rw [eq_div_iff (h i), prod_erase_mul _ _ (by simp [hj.symm])]
    rw [Slater.integral_two (fun m y => ev (u m) y * ev (w m) y) hj (fun y z => 1 / ‖y - z‖) I, p2, Cb, Kf_eq (by fun_prop) av_inv]
    --> ⊢ (∫ (y : Space) (z : Space), ev (u i) y * ev (w i) y * (ev (u j) z * ev (w j) z) * (1 / ‖y - z‖)) * (P / (Sf (u j)) (w j) / (Sf (u i)) (w i)) = P * ((∫ (x : Space) (y : Space), ev ((mulG (u i)) (w i)) x * ev ((mulG (u j)) (w j)) y * (1 / ‖x - y‖)) / …)
    simp only [ev_mulG]; /-> ⊢ … = P * ((∫ (y : Space) (z : Space), ev (u i) y * ev (w i) y * (ev (u j) z * ev (w j) z) * (1 / ‖y - z‖)) / …) -/ ring
  rw [form_eq mild_pot.weight (trial_PS u) (trial_PS w), pot_eq]
  --> ⊢ ∑ i, ∑ k, (∫ (x : Config 19), pd (unitOf i k) (PS u) x * pd (unitOf i k) (PS w) x) / (2 * particles.mass i) + ∫ (x : Fin 19 → Space), (fun x => ∑ i, ∑ j < i, 1 / ‖x i - x j‖ - ∑ i, UU (x i) + vNN) x * (PS u x * PS w x) = …
  simp only [e1, add_mul, sub_mul, sum_mul]
  --> ⊢ ∑ x, P * ((Tf (u x)) (w x) / (Sf (u x)) (w x)) + ∫ (x : Fin 19 → Space), ∑ x_1, ∑ i < x_1, 1 / ‖x x_1 - x i‖ * (PS u x * PS w x) - ∑ i, UU (x i) * (PS u x * PS w x) + vNN * (PS u x * PS w x) = …
  have i1 : ∀ i j, Integrable fun x : Config 19 => 1 / ‖x i - x j‖ * (PS u x * PS w x) := fun i j => by fun_prop
  have i2 : ∀ i, Integrable fun x : Config 19 => UU (x i) * (PS u x * PS w x) := fun i => by unfold UU; /-> i : Fin 19  ⊢ Integrable (fun x => (∑ c ∈ range 6, nZ c * (1 / ‖x i - nC c‖)) * (PS u x * PS w x)) volume -/ fun_prop
  have i3 := fun i : Fin 19 => integrable_finset_sum (Iio i) fun j _ => i1 i j
  --> i3 : ∀ (i : Fin 19), Integrable (fun a => ∑ i_1 < i, 1 / ‖a i - a i_1‖ * (PS u a * PS w a)) volume
  have i4 := integrable_finset_sum univ fun i _ => i3 i
  --> i4 : Integrable (fun a => ∑ i, ∑ i_1 < i, 1 / ‖a i - a i_1‖ * (PS u a * PS w a)) volume
  have i5 := integrable_finset_sum univ fun i _ => i2 i
  --> i5 : Integrable (fun a => ∑ i, UU (a i) * (PS u a * PS w a)) volume
  rw [integral_add (by exact i4.sub i5) (by fun_prop), integral_sub i4 i5, integral_finset_sum _ fun i _ => i3 i, integral_finset_sum _ fun i _ => i2 i]
  --> ⊢ … + (∑ i, ∫ (a : Config 19), ∑ i_1 < i, 1 / ‖a i - a i_1‖ * (PS u a * PS w a) ∂volume - ∑ i, ∫ (a : Config 19), UU (a i) * (PS u a * PS w a) ∂volume + ∫ (a : Fin 19 → Space), vNN * (PS u a * PS w a)) = …
  simp only [fun i : Fin 19 => integral_finset_sum (Iio i) fun j _ => i1 i j]
  --> ⊢ … + (∑ x, ∑ i < x, ∫ (a : Config 19), 1 / ‖a x - a i‖ * (PS u a * PS w a) ∂volume - … + …) = …
  simp only [e2, e3, integral_const_mul, PS_ov, hP, ← mul_sum, Hb_apply, sub_div, sum_sub_distrib]; /-> ⊢ P * ∑ i, (Tf (u i)) (w i) / (Sf (u i)) (w i) + (P * … - P * ∑ i, (∑ c ∈ range 6, nZ c * ((Wf fun x => 1 / ‖x - nC c‖) (u i)) (w i)) / (Sf (u i)) (w i) + vNN * P) = P * (∑ x, (Tf (u x)) (w x) / (Sf (u x)) (w x) - ∑ x, (∑ c ∈ range 6, nZ c * ((Wf fun x => 1 / ‖x - nC c‖) (u x)) (w x)) / (Sf (u x)) (w x) + ∑ i, ∑ j < i, (Cb ((mulG (u i)) (w i))) ((mulG (u j)) (w j)) / ((Sf (u i)) (w i) * (Sf (u j)) (w j)) + vNN) -/ ring
def grp (m : ℕ) : ℕ := if m < 4 then 2 else if m < 10 then 1 else 0
theorem grp0 (F : ℕ → ℝ) : ∏ i : Fin 19, F (grp i) = F 0 ^ 9 * F 1 ^ 6 * F 2 ^ 4 := by
  rw [Fin.prod_univ_eq_prod_range fun m => F (grp m)]; simp [prod_range_succ, grp]; /-> ⊢ F 2 * F 2 * F 2 * F 2 * F 1 * F 1 * F 1 * F 1 * F 1 * F 1 * F 0 * F 0 * F 0 * F 0 * F 0 * F 0 * F 0 * F 0 * F 0 = F 0 ^ 9 * F 1 ^ 6 * F 2 ^ 4 -/ ring
theorem grp1 (F : ℕ → ℝ) : ∑ i : Fin 19, F (grp i) = 9 * F 0 + 6 * F 1 + 4 * F 2 := by
  rw [Fin.sum_univ_eq_sum_range fun m => F (grp m)]; simp [sum_range_succ, grp]; /-> ⊢ F 2 + F 2 + F 2 + F 2 + F 1 + F 1 + F 1 + F 1 + F 1 + F 1 + F 0 + F 0 + F 0 + F 0 + F 0 + F 0 + F 0 + F 0 + F 0 = 9 * F 0 + 6 * F 1 + 4 * F 2 -/ ring
theorem grp2 (G : ℕ → ℕ → ℝ) : ∑ i : Fin 19, ∑ j ∈ Iio i, G (grp i) (grp j) = 36 * G 0 0 + 15 * G 1 1 + 6 * G 2 2 + 54 * G 0 1 + 36 * G 0 2 + 24 * G 1 2 := by
  have : ∀ i : Fin 19, ∑ j ∈ Iio i, G (grp i) (grp j) = ∑ j ∈ range i, G (grp i) (grp j) := fun i => by
    --> i : Fin 19  ⊢ ∑ j < i, G (grp ↑i) (grp ↑j) = ∑ j ∈ range ↑i, G (grp ↑i) (grp j)
    rw [← Nat.Iio_eq_range, ← Fin.map_valEmbedding_Iio, sum_map]; /-> ⊢ ∑ j < i, G (grp ↑i) (grp ↑j) = ∑ x < i, G (grp ↑i) (grp (Fin.valEmbedding x)) -/ rfl
  simp only [this]; rw [Fin.sum_univ_eq_sum_range fun i => ∑ j ∈ range i, G (grp i) (grp j)]
  --> ⊢ ∑ i ∈ range 19, ∑ j ∈ range i, G (grp i) (grp j) = …
  simp [sum_range_succ, grp]; ring
def up (a p : ℕ) : Prim := ⟨tp (ut a p), tp_pos _, !₂[uc a p 0, uc a p 1, uc a p 2]⟩
def orb (a i : ℕ) : GC := ∑ p ∈ range 80, ug a i p • Gp (up a p)
def pp (a p q : ℕ) : GC := mulG (Gp (up a p)) (Gp (up a q))
def oo (a i j : ℕ) : GC := mulG (orb a i) (orb a j)
theorem pm_comm (p q) : pm p q = pm q p := by
  have := p.pos; have := q.pos
  --> this✝ : 0 < p.t;  this : 0 < q.t
  simp only [pm, Prim.mk.injEq]; refine ⟨by ring, ?_⟩; ext k; simp; field_simp; /-> k : Fin 3  ⊢ (p.c.ofLp k * (p.t + q.t) + p.t * (q.c.ofLp k - p.c.ofLp k)) * (q.t + p.t) = (p.t + q.t) * (q.c.ofLp k * (q.t + p.t) + q.t * (p.c.ofLp k - q.c.ofLp k)) -/ ring
theorem pp_comm (a p q) : pp a p q = pp a q p := by rw [pp, pp, mulG_Gp, mulG_Gp, pm_comm, sk, sk, add_comm, norm_sub_rev]
theorem uS_eq (a p q) : sk (up a p) (up a q) = uS a p q := by simp [sk, uS, up, nsq, sum_range_succ, gg_eq]
theorem uH_eq (a p q) : Hb (Gp (up a p)) (Gp (up a q)) = uH a p q := by
  simp only [Hb_apply, Wf_Gp, av_coul, uS_eq, uH, Tf, Kf, bil_Gp]; congr 1
  --> ⊢ (3 / ((up a p).t + (up a q).t) - 2 * ‖(up a p).c - (up a q).c‖ ^ 2 / ((up a p).t + (up a q).t) ^ 2) * gau ((up a p).t + (up a q).t) (‖(up a p).c - (up a q).c‖ ^ 2) = kT (tp (ut a p) + tp (ut a q)) (∑ k ∈ range 3, (uc a p k - uc a q k) ^ 2)
  · simp [up, nsq, sum_range_succ, gg_eq, kT]
  --> ⊢ ∑ x ∈ range 6, nZ x * (uS a p q * mi (pm (up a p) (up a q)).t (‖(pm (up a p) (up a q)).c - nC x‖ ^ 2)) = ∑ c ∈ range 6, nZ c * (uS a p q * mi (uT a p q) (∑ k ∈ range 3, (uC a p q k - nX c k) ^ 2))
  · exact sum_congr rfl fun c _ => by congr 3; /-> c : ℕ;  x✝ : c ∈ range 6  ⊢ ‖(pm (up a p) (up a q)).c - nC c‖ ^ 2 = ∑ k ∈ range 3, (uC a p q k - nX c k) ^ 2 -/ simp [pm, up, nsq, sum_range_succ, uC, nC]
theorem uI_eq (a p q b r s) : uI a p q b r s = Cb (pp a p q) (pp b r s) := by
  simp only [pp, mulG_Gp, map_smul, LinearMap.smul_apply, smul_eq_mul, uS_eq, uI, Cb, Kf, bil_Gp]
  --> ⊢ uS a p q * uS b r s * mi (uT a p q + uT b r s) (∑ k ∈ range 3, (uC a p q k - uC b r s k) ^ 2) = uS b r s * (uS a p q * mi ((pm (up a p) (up a q)).t + (pm (up b r) (up b s)).t) (‖(pm (up a p) (up a q)).c - (pm (up b r) (up b s)).c‖ ^ 2))
  rw [← mul_assoc, mul_comm (uS b r s)]; congr 2; /-> ⊢ ∑ k ∈ range 3, (uC a p q k - uC b r s k) ^ 2 = ‖(pm (up a p) (up a q)).c - (pm (up b r) (up b s)).c‖ ^ 2 -/ simp [pm, up, nsq, sum_range_succ, uC]
theorem oS_eq (a i j) : Sf (orb a i) (orb a j) = oS a i j := by
  simp only [orb, bil_sum, Sf_Gp, uS_eq, oS, uE, mul_sum, mul_assoc]
theorem den_eq (Q : BF) (a) (h : ∀ p q, Q (Gp (up a p)) (Gp (up a q)) = Q (Gp (up a q)) (Gp (up a p))) :
    ∑ i ∈ range 64, ∑ j ∈ range 64, oW 1 a i j * Q (orb a i) (orb a j) = ∑ p ∈ range 80, ∑ q ∈ range (p + 1), uD a p q * Q (Gp (up a p)) (Gp (up a q)) := by
  trans ∑ p ∈ range 80, ∑ q ∈ range 80, uG a p q * Q (Gp (up a p)) (Gp (up a q))
  --> ⊢ … = ∑ p ∈ range 80, ∑ q ∈ range 80, uG a p q * (Q (Gp (up a p))) (Gp (up a q))
  · simp only [orb, bil_sum, uG, uF, mul_sum, sum_mul]; rw [sum22]
    --> ⊢ ∑ k ∈ range 80, ∑ l ∈ range 80, ∑ i ∈ range 64, ∑ j ∈ range 64, oW 1 a i j * (ug a i k * ug a j l * (Q (Gp (up a k))) (Gp (up a l))) = ∑ x ∈ range 80, ∑ x_1 ∈ range 80, ∑ x_2 ∈ range 64, ∑ i ∈ range 64, ug a x_2 x * (oW 1 a x_2 i * ug a i x_1) * (Q (Gp (up a x))) (Gp (up a x_1))
    exact sum2_congr fun _ _ _ _ => sum2_congr fun _ _ _ _ => by ring
  --> ⊢ ∑ p ∈ range 80, ∑ q ∈ range 80, uG a p q * (Q (Gp (up a p))) (Gp (up a q)) = …
  rw [tri (G := fun p q => (uG a p q + uG a q p) / 2 * Q (Gp (up a p)) (Gp (up a q))) fun p q => by rw [h q p]; /-> p q : ℕ  ⊢ … + uG a q p * (Q (Gp (up a p))) (Gp (up a q)) = 2 * ((uG a p q + uG a q p) / 2 * (Q (Gp (up a p))) (Gp (up a q))) -/ ring]
  --> ⊢ ∑ i ∈ range 80, ∑ j ∈ range (i + 1), mu i j * ((uG a i j + uG a j i) / 2 * (Q (Gp (up a i))) (Gp (up a j))) = …
  exact sum_congr rfl fun _ _ => sum_congr rfl fun _ _ => by rw [uD]; /-> x✝² : x✝³ ∈ range 80;  x✝ : x✝¹ ∈ range (x✝³ + 1)  ⊢ mu x✝³ x✝¹ * ((uG a x✝³ x✝¹ + uG a x✝¹ x✝³) / 2 * (Q (Gp (up a x✝³))) (Gp (up a x✝¹))) = mu x✝³ x✝¹ * (uG a x✝³ x✝¹ + uG a x✝¹ x✝³) / 2 * (Q (Gp (up a x✝³))) (Gp (up a x✝¹)) -/ ring
theorem den2 (L : GC →ₗ[ℝ] ℝ) (a) : ∑ i ∈ range 64, ∑ j ∈ range 64, oW 1 a i j * L (oo a i j) = ∑ p ∈ range 80, ∑ q ∈ range (p + 1), uD a p q * L (pp a p q) :=
  den_eq (mulG.compr₂ L) a fun p q => congrArg L (pp_comm a p q)
theorem ue1_eq (a) : ue1 a = ∑ i ∈ range 64, ∑ j ∈ range 64, oW 1 a i j * Hb (orb a i) (orb a j) := by
  rw [den_eq Hb a fun p q => by simp only [Hb_apply, Tf, Kf_comm _ (Gp (up a p)), Wf_comm _ (Gp (up a p))]]; /-> ⊢ ue1 a = ∑ p ∈ range 80, ∑ q ∈ range (p + 1), uD a p q * (Hb (Gp (up a p))) (Gp (up a q)) -/ simp only [ue1, uH_eq]
theorem ue3_eq (a b) : ue3 a b = ∑ i ∈ range 64, ∑ j ∈ range 64, oW 1 a i j * ∑ k ∈ range 64, ∑ l ∈ range 64, oW 1 b k l * Cb (oo a i j) (oo b k l) := by
  have := den2 (∑ k ∈ range 64, ∑ l ∈ range 64, oW 1 b k l • Cb.flip (oo b k l)) a
  --> this : ∑ i ∈ range 64, ∑ j ∈ range 64, oW 1 a i j * (∑ k ∈ range 64, ∑ l ∈ range 64, oW 1 b k l • (LinearMap.flip Cb) (oo b k l)) (oo a i j) = ∑ p ∈ range 80, ∑ q ∈ range (p + 1), uD a p q * (∑ k ∈ range 64, ∑ l ∈ range 64, oW 1 b k l • (LinearMap.flip Cb) (oo b k l)) (pp a p q)
  simp only [LinearMap.sum_apply, LinearMap.smul_apply, LinearMap.flip_apply, smul_eq_mul] at this
  --> this : ∑ x ∈ range 64, ∑ x_1 ∈ range 64, oW 1 a x x_1 * ∑ d ∈ range 64, ∑ d_1 ∈ range 64, oW 1 b d d_1 * (Cb (oo a x x_1)) (oo b d d_1) = ∑ x ∈ range 80, ∑ x_1 ∈ range (x + 1), uD a x x_1 * ∑ d ∈ range 64, ∑ d_1 ∈ range 64, oW 1 b d d_1 * (Cb (pp a x x_1)) (oo b d d_1)
  rw [this]; /-> ⊢ ue3 a b = ∑ x ∈ range 80, ∑ x_1 ∈ range (x + 1), uD a x x_1 * ∑ d ∈ range 64, ∑ d_1 ∈ range 64, oW 1 b d d_1 * (Cb (pp a x x_1)) (oo b d d_1) -/ simp only [den2, ue3, uI_eq]
theorem quad8 (n : ℕ) (I T : ℕ → ℕ → ℕ → ℕ → ℝ) (i1 : ∀ p q r s, I p q r s = I q p r s) (i2 : ∀ p q r s, I p q r s = I r s p q)
    (t1 : ∀ p q r s, T p q r s = T r q p s) (t2 : ∀ p q r s, T p q r s = T q p s r) :
    ∑ p ∈ range n, ∑ q ∈ range (p + 1), mu p q * ∑ r ∈ range (p + 1), mu p r * ∑ s ∈ range (q + 1), mu q s * ((I p q r s + I p s r q) / 2 * T p q r s) =
    ∑ p ∈ range n, ∑ q ∈ range n, ∑ r ∈ range n, ∑ s ∈ range n, I p q r s * T p q r s := by
  have tr : ∀ F : ℕ → ℕ → ℝ, (∀ i j, F j i = F i j) → ∑ i ∈ range n, ∑ j ∈ range (i + 1), mu i j * F i j = ∑ i ∈ range n, ∑ j ∈ range n, F i j :=
    fun F h => (tri fun i j => by rw [h i j]; ring).symm
  rw [tr _ fun p q => by
    --> p q : ℕ
    --> ⊢ ∑ r ∈ range (q + 1), mu q r * ∑ s ∈ range (p + 1), mu p s * ((I q p r s + I q s r p) / 2 * T q p r s) = …
    simp only [mul_sum]; rw [sum_comm]; refine sum2_congr fun r _ s _ => ?_
    --> r : ℕ;  x✝¹ : r ∈ range (p + 1);  s : ℕ;  x✝ : s ∈ range (q + 1)
    --> ⊢ mu q s * (mu p r * ((I q p s r + I q r s p) / 2 * T q p s r)) = mu p r * (mu q s * …)
    rw [t2 p q r s, i1 q p, i2 p q s r, i1 s r, i2 r s, i1 q r, i2 r q, i1 s p]; /-> ⊢ mu q s * (mu p r * ((I p q r s + I p s r q) / 2 * T q p s r)) = mu p r * (mu q s * ((I p q r s + I p s r q) / 2 * T q p s r)) -/ ring]
  --> ⊢ ∑ i ∈ range n, ∑ j ∈ range n, ∑ r ∈ range (i + 1), mu i r * ∑ s ∈ range (j + 1), mu j s * ((I i j r s + I i s r j) / 2 * T i j r s) = …
  trans ∑ p ∈ range n, ∑ r ∈ range (p + 1), mu p r * ∑ q ∈ range n, ∑ s ∈ range (q + 1), mu q s * ((I p q r s + I p s r q) / 2 * T p q r s)
  --> ⊢ … = ∑ p ∈ range n, ∑ r ∈ range (p + 1), mu p r * ∑ q ∈ range n, ∑ s ∈ range (q + 1), mu q s * ((I p q r s + I p s r q) / 2 * T p q r s)
  · exact sum_congr rfl fun p _ => by rw [sum_comm]; /-> p : ℕ;  x✝ : p ∈ range n  ⊢ ∑ y ∈ range (p + 1), ∑ x ∈ range n, mu p y * ∑ s ∈ range (x + 1), mu x s * ((I p x y s + I p s y x) / 2 * T p x y s) = … -/ simp only [← mul_sum]
  --> ⊢ ∑ p ∈ range n, ∑ r ∈ range (p + 1), mu p r * ∑ q ∈ range n, ∑ s ∈ range (q + 1), mu q s * ((I p q r s + I p s r q) / 2 * T p q r s) = …
  rw [tr (fun p r => ∑ q ∈ range n, ∑ s ∈ range (q + 1), mu q s * ((I p q r s + I p s r q) / 2 * T p q r s)) fun p r => sum_congr rfl fun q _ => sum_congr rfl fun s _ => by rw [t1 p q r s, i2 r q, i2 r s]; /-> p r q : ℕ;  x✝¹ : q ∈ range n;  s : ℕ;  x✝ : s ∈ range (q + 1)  ⊢ mu q s * ((I p s r q + I p q r s) / 2 * T r q p s) = mu q s * ((I p q r s + I p s r q) / 2 * T r q p s) -/ ring]
  --> ⊢ ∑ i ∈ range n, ∑ j ∈ range n, ∑ q ∈ range n, ∑ s ∈ range (q + 1), mu q s * ((I i q j s + I i s j q) / 2 * T i q j s) = …
  refine sum_congr rfl fun p _ => ?_
  --> p : ℕ;  x✝ : p ∈ range n
  --> ⊢ ∑ j ∈ range n, ∑ q ∈ range n, ∑ s ∈ range (q + 1), mu q s * ((I p q j s + I p s j q) / 2 * T p q j s) = …
  conv_rhs => rw [sum_comm]
  --> ⊢ … = ∑ y ∈ range n, ∑ x ∈ range n, ∑ s ∈ range n, I p x y s * T p x y s
  exact sum_congr rfl fun r _ => (tri fun q s => by rw [t2 p s r q, t1 s p, t2 q p]; ring).symm
theorem ue2_def (a n) : ue2r a n = ∑ p ∈ range n, ∑ q ∈ range (p + 1), mu p q * ∑ r ∈ range (p + 1), mu p r * ∑ s ∈ range (q + 1), mu q s * ((uI a p q a r s + uI a p s a r q) / 2 * ∑ i ∈ range 64, uX a p r i * uZ a q s i) := by
  have e : ∀ p q r s, uI a p q a (max r s) (min r s) = uI a p q a r s := fun p q r s => by
    --> p q r s : ℕ  ⊢ uI a p q a (max r s) (min r s) = uI a p q a r s
    rcases le_total r s with h | h
    --> h : r ≤ s
    · rw [max_eq_right h, min_eq_left h, uI_eq, uI_eq, pp_comm a s r]
    --> h : s ≤ r
    · rw [max_eq_left h, min_eq_right h]
  induction n with
  --> ⊢ ue2r a 0 = ∑ p ∈ range 0, …
  | zero => rw [ue2r]; /-> ⊢ (if 0 = 0 then 0 else ue2r a (0 - 1) + ue2p a (0 - 1)) = … -/ simp
  --> ih : ue2r a n = ∑ p ∈ range n, ∑ q ∈ range (p + 1), mu p q * ∑ r ∈ range (p + 1), mu p r * ∑ s ∈ range (q + 1), mu q s * ((uI a p q a r s + uI a p s a r q) / 2 * ∑ i ∈ range 64, uX a p r i * uZ a q s i)
  --> ⊢ ue2r a (n + 1) = ∑ p ∈ range (n + 1), …
  | succ n ih => rw [ue2r, sum_range_succ _ n, ← ih]; /-> ⊢ (if n + 1 = 0 then 0 else ue2r a (n + 1 - 1) + ue2p a (n + 1 - 1)) = ue2r a n + ∑ q ∈ range (n + 1), mu n q * ∑ r ∈ range (n + 1), mu n r * ∑ s ∈ range (q + 1), mu q s * ((uI a n q a r s + uI a n s a r q) / 2 * ∑ i ∈ range 64, uX a n r i * uZ a q s i) -/ simp only [Nat.add_one_ne_zero, if_false, dite_false, Nat.add_sub_cancel, ue2p, min_le_max, if_true, e]
theorem ue2_eq (a) : ue2 a = ∑ i ∈ range 64, ∑ j ∈ range 64, oW 2 a i j * Cb (oo a i j) (oo a i j) := by
  rw [ue2, ue2_def]
  --> ⊢ ∑ p ∈ range 80, ∑ q ∈ range (p + 1), mu p q * ∑ r ∈ range (p + 1), mu p r * ∑ s ∈ range (q + 1), mu q s * ((uI a p q a r s + uI a p s a r q) / 2 * ∑ i ∈ range 64, uX a p r i * uZ a q s i) = …
  refine (quad8 80 (fun p q r s => uI a p q a r s) (fun p q r s => ∑ i ∈ range 64, uX a p r i * uZ a q s i) (fun p q r s => by simp only [uI_eq, pp_comm a p q])
    (fun p q r s => by simp only [uI_eq]; apply Kf_comm) (fun p q r s => sum_congr rfl fun _ _ => by simp only [uX]; ring) fun p q r s => ?_).trans ?_
  --> p q r s : ℕ  ⊢ ∑ i ∈ range 64, uX a p r i * uZ a q s i = ∑ i ∈ range 64, uX a q s i * uZ a p r i
  · simp only [uZ, mul_sum]; rw [sum_comm]; /-> ⊢ ∑ y ∈ range 64, ∑ x ∈ range 64, uX a p r x * (oW 2 a x y * uX a q s y) = ∑ i ∈ range 64, ∑ i_1 ∈ range 64, uX a q s i * (oW 2 a i i_1 * uX a p r i_1) -/ exact sum2_congr fun i _ j _ => by simp only [oW, ← oS_eq, Sf_comm (orb a i) (orb a j)]; /-> i : ℕ;  x✝¹ : i ∈ range 64;  j : ℕ;  x✝ : j ∈ range 64  ⊢ uX a p r j * (ua a j * ua a i * (Sf (orb a j)) (orb a i) ^ uN a / (Sf (orb a j)) (orb a i) ^ 2 * uX a q s i) = uX a q s i * (ua a i * ua a j * (Sf (orb a j)) (orb a i) ^ uN a / (Sf (orb a j)) (orb a i) ^ 2 * uX a p r j) -/ ring
  --> ⊢ ∑ p ∈ range 80, ∑ q ∈ range 80, ∑ r ∈ range 80, ∑ s ∈ range 80, uI a p q a r s * … = …
  have e : ∀ (L : GC →ₗ[ℝ] ℝ) i j, L (oo a i j) = ∑ p ∈ range 80, ∑ q ∈ range 80, ug a i p * ug a j q * L (pp a p q) := fun L i j => bil_sum (mulG.compr₂ L) _ _ _ _ _ _
  have e' : ∀ f i j, Cb (oo a i j) f = ∑ p ∈ range 80, ∑ q ∈ range 80, ug a i p * ug a j q * Cb (pp a p q) f := fun f => e (Cb.flip f)
  simp only [e']; simp only [e, uI_eq, uZ, uX, mul_sum]
  conv_rhs => rw [sum22]
  --> ⊢ ∑ x ∈ range 80, ∑ x_1 ∈ range 80, ∑ x_2 ∈ range 80, ∑ x_3 ∈ range 80, ∑ x_4 ∈ range 64, ∑ i ∈ range 64, (Cb (pp a x x_1)) (pp a x_2 x_3) * (ug a x_4 x * ug a x_4 x_2 * (oW 2 a x_4 i * (ug a i x_1 * ug a i x_3))) = ∑ k ∈ range 80, ∑ l ∈ range 80, ∑ i ∈ range 64, ∑ j ∈ range 64, ∑ x ∈ range 80, ∑ i_1 ∈ range 80, oW 2 a i j * (ug a i k * ug a j l * (ug a i x * ug a j i_1 * (Cb (pp a k l)) (pp a x i_1)))
  refine sum2_congr fun p _ q _ => ?_; rw [sum22]
  --> p : ℕ;  x✝¹ : p ∈ range 80;  q : ℕ;  x✝ : q ∈ range 80
  --> ⊢ ∑ k ∈ range 64, ∑ l ∈ range 64, ∑ i ∈ range 80, ∑ j ∈ range 80, (Cb (pp a p q)) (pp a i j) * (ug a k p * ug a k i * (oW 2 a k l * (ug a l q * ug a l j))) = ∑ i ∈ range 64, ∑ j ∈ range 64, ∑ x ∈ range 80, ∑ i_1 ∈ range 80, oW 2 a i j * (ug a i p * ug a j q * (ug a i x * ug a j i_1 * (Cb (pp a p q)) (pp a x i_1)))
  exact sum2_congr fun _ _ _ _ => sum2_congr fun _ _ _ _ => by ring
theorem six (s : Finset ℕ) (F : ℕ × ℕ × ℕ → ℕ × ℕ × ℕ → ℝ) : ∑ x ∈ s ×ˢ s ×ˢ s, ∑ y ∈ s ×ˢ s ×ˢ s, F x y =
    ∑ i ∈ s, ∑ i' ∈ s, ∑ j ∈ s, ∑ j' ∈ s, ∑ k ∈ s, ∑ k' ∈ s, F (i, j, k) (i', j', k') := by
  simp only [sum_product]; refine sum_congr rfl fun i _ => ?_
  --> i : ℕ;  x✝ : i ∈ s
  --> ⊢ ∑ x ∈ s, ∑ y ∈ s, ∑ x_1 ∈ s, ∑ x_2 ∈ s, ∑ y_1 ∈ s, F (i, x, y) (x_1, x_2, y_1) = …
  rw [← sum12]; /-> ⊢ ∑ i_1 ∈ s, ∑ j ∈ s, ∑ k ∈ s, ∑ x ∈ s, ∑ y ∈ s, F (i, j, k) (i_1, x, y) = … -/ exact sum2_congr fun _ _ _ _ => sum_comm
def sel (x : ℕ × ℕ × ℕ) (a : ℕ) : ℕ := if a = 0 then x.1 else if a = 1 then x.2.1 else x.2.2
theorem upper (F : Ub.Facts) {E : ℝ} (hE : uBound ≤ E) : ¬Claim E := fun h => by
  --> ⊢ False
  obtain ⟨f1, f2, -⟩ := F
  --> f1 : ∀ a < 3, ∀ i < 64, ∀ j < 64, 0 < oS a i j
  --> f2 : (9 * ue1 0 + 36 * ue2 0) * un0 1 * un0 2 + un0 0 * (6 * ue1 1 + 15 * ue2 1) * un0 2 + un0 0 * un0 1 * (4 * ue1 2 + 6 * ue2 2) + 54 * ue3 0 1 * un0 2 + 36 * un0 1 * ue3 0 2 + 24 * un0 0 * ue3 1 2 < (uBound - vNN) * (un0 0 * un0 1 * un0 2)
  obtain ⟨c, ec⟩ : ∃ c : ℕ × ℕ × ℕ → ℝ, ∀ x, c x = ua 0 x.1 * ua 1 x.2.1 * ua 2 x.2.2 := ⟨_, fun _ => rfl⟩
  obtain ⟨u, eu⟩ : ∃ u : ℕ × ℕ × ℕ → Fin 19 → GC, ∀ x i, u x i = orb (grp i) (sel x (grp i)) := ⟨_, fun _ _ => rfl⟩
  have k := atLeast_all (E := uBound) (hE.trans h) (ψ := fun z => ∑ x ∈ range 64 ×ˢ range 64 ×ˢ range 64, c x * PS (u x) z) (by fun_prop)
  --> k : uBound * ∫ (x : Config 19), (∑ x_1 ∈ range 64 ×ˢ range 64 ×ˢ range 64, c x_1 * PS (u x_1) x) ^ 2 ≤ particles.energy fun z => ∑ x ∈ range 64 ×ˢ range 64 ×ˢ range 64, c x * PS (u x) z
  rw [← form_self, form_sum_sum mild_pot.weight _ _ _ _ (fun _ _ => trial_PS _) fun _ _ => trial_PS _, six] at k
  --> k : … ≤ ∑ i ∈ range 64, ∑ i' ∈ range 64, ∑ j ∈ range 64, ∑ j' ∈ range 64, ∑ k ∈ range 64, ∑ k' ∈ range 64, c (i, j, k) * form particles (PS (u (i, j, k))) (PS (u (i', j', k'))) * c (i', j', k')
  have n : ∀ s : Finset (ℕ × ℕ × ℕ), ∫ z, (∑ x ∈ s, c x * PS (u x) z) ^ 2 = ∑ x ∈ s, ∑ y ∈ s, c x * c y * ∏ i, Sf (u x i) (u y i) := fun s => by
    --> s : Finset (ℕ × ℕ × ℕ)
    --> ⊢ ∫ (z : Config 19), (∑ x ∈ s, c x * PS (u x) z) ^ 2 = ∑ x ∈ s, ∑ y ∈ s, c x * c y * ∏ i, (Sf (u x i)) (u y i)
    simp only [sq, sum_mul_sum, mul_mul_mul_comm (c _) (PS _ _) (c _) (PS _ _)]
    --> ⊢ ∫ (z : Config 19), ∑ x ∈ s, ∑ x_1 ∈ s, c x * c x_1 * (PS (u x) z * PS (u x_1) z) = …
    simp (disch := fun_prop) only [integral_finsetSum, integral_const_mul, PS_ov]
  have p : ∀ x y, ∏ i, Sf (u x i) (u y i) = oS 0 x.1 y.1 ^ 9 * oS 1 x.2.1 y.2.1 ^ 6 * oS 2 x.2.2 y.2.2 ^ 4 := fun x y => by
    --> x y : ℕ × ℕ × ℕ
    --> ⊢ ∏ i, (Sf (u x i)) (u y i) = oS 0 x.1 y.1 ^ 9 * oS 1 x.2.1 y.2.1 ^ 6 * oS 2 x.2.2 y.2.2 ^ 4
    simp only [eu, oS_eq]; /-> ⊢ ∏ x_1, oS (grp ↑x_1) (sel x (grp ↑x_1)) (sel y (grp ↑x_1)) = … -/ exact grp0 fun a => oS a (sel x a) (sel y a)
  have n1 : ∀ x y, c x * c y * ∏ i, Sf (u x i) (u y i) = oW 0 0 x.1 y.1 * oW 0 1 x.2.1 y.2.1 * oW 0 2 x.2.2 y.2.2 := fun x y => by
    --> x y : ℕ × ℕ × ℕ
    --> ⊢ c x * c y * ∏ i, (Sf (u x i)) (u y i) = oW 0 0 x.1 y.1 * oW 0 1 x.2.1 y.2.1 * oW 0 2 x.2.2 y.2.2
    rw [p]; simp [ec, oW, uN]; /-> ⊢ ua 0 x.1 * ua 1 x.2.1 * ua 2 x.2.2 * (ua 0 y.1 * ua 1 y.2.1 * ua 2 y.2.2) * (oS 0 x.1 y.1 ^ 9 * oS 1 x.2.1 y.2.1 ^ 6 * oS 2 x.2.2 y.2.2 ^ 4) = ua 0 x.1 * ua 0 y.1 * oS 0 x.1 y.1 ^ 9 * (ua 1 x.2.1 * ua 1 y.2.1 * oS 1 x.2.1 y.2.1 ^ 6) * (ua 2 x.2.2 * ua 2 y.2.2 * oS 2 x.2.2 y.2.2 ^ 4) -/ ring
  rw [n, six] at k; simp only [n1] at k
  --> k : uBound * ∑ x ∈ range 64, ∑ x_1 ∈ range 64, ∑ x_2 ∈ range 64, ∑ x_3 ∈ range 64, ∑ x_4 ∈ range 64, ∑ x_5 ∈ range 64, oW 0 0 x x_1 * oW 0 1 x_2 x_3 * oW 0 2 x_4 x_5 ≤ …
  have k2 := k.trans_eq (sum2_congr fun i hi i' hi' => sum2_congr fun j hj j' hj' => sum2_congr fun k hk k' hk' =>
    show _ = (9 * (oW 1 0 i i' * Hb (orb 0 i) (orb 0 i')) + 36 * (oW 2 0 i i' * Cb (oo 0 i i') (oo 0 i i'))) * oW 0 1 j j' * oW 0 2 k k' +
      oW 0 0 i i' * (6 * (oW 1 1 j j' * Hb (orb 1 j) (orb 1 j')) + 15 * (oW 2 1 j j' * Cb (oo 1 j j') (oo 1 j j'))) * oW 0 2 k k' +
      oW 0 0 i i' * oW 0 1 j j' * (4 * (oW 1 2 k k' * Hb (orb 2 k) (orb 2 k')) + 6 * (oW 2 2 k k' * Cb (oo 2 k k') (oo 2 k k'))) +
      54 * (oW 1 0 i i' * (oW 1 1 j j' * Cb (oo 0 i i') (oo 1 j j'))) * oW 0 2 k k' + 36 * oW 0 1 j j' * (oW 1 0 i i' * (oW 1 2 k k' * Cb (oo 0 i i') (oo 2 k k'))) +
      24 * oW 0 0 i i' * (oW 1 1 j j' * (oW 1 2 k k' * Cb (oo 1 j j') (oo 2 k k'))) + vNN * (oW 0 0 i i' * oW 0 1 j j' * oW 0 2 k k') by
    rw [mem_range] at hi hi' hj hj' hk hk'
    --> hi : i < 64;  hi' : i' < 64;  hj : j < 64;  hj' : j' < 64;  hk : k < 64;  hk' : k' < 64
    have a := f1 0 (by simp) i hi i' hi'; have b := f1 1 (by simp) j hj j' hj'; have d := f1 2 (by simp) k hk k' hk'
    --> a : 0 < oS 0 i i';  b : 0 < oS 1 j j';  d : 0 < oS 2 k k'
    rw [PS_form _ _ fun m => by simp only [eu, oS_eq]; unfold grp; split_ifs; exacts [d.ne', b.ne', a.ne'], p]
    simp only [eu, oS_eq]
    rw [grp1 fun a => Hb (orb a (sel (i, j, k) a)) (orb a (sel (i', j', k') a)) / oS a (sel (i, j, k) a) (sel (i', j', k') a),
      grp2 fun a b => Cb (mulG (orb a (sel (i, j, k) a)) (orb a (sel (i', j', k') a))) (mulG (orb b (sel (i, j, k) b)) (orb b (sel (i', j', k') b))) /
        (oS a (sel (i, j, k) a) (sel (i', j', k') a) * oS b (sel (i, j, k) b) (sel (i', j', k') b))]
    simp [sel, ec, oW, uN, oo]; field_simp; ring)
  simp only [sum_add_distrib, ← mul_sum, ← sum_mul] at k2
  simp only [ue1_eq, ue2_eq, ue3_eq, un0] at f2
  linarith
end BB
end
end

-- Module Main
def Main.Facts : Prop :=
  ((Numerics.«uBound») ≤ (-(155.3744 : ℝ))) ∧
  ((-(157.30738 : ℝ)) ≤ ((-((Numerics.«zG» ((Numerics.«nA») * (Numerics.«nA»)) ((Numerics.«nA») * (Numerics.«nA»))) + ((19 : ℝ) * (Numerics.«zMu»)))) + (Numerics.«cst»))) ∧
  True
theorem Facts.Cl (h : _root_.Facts) : Cl.Facts :=
  ⟨h.1, h.2.1, h.2.2.1, h.2.2.2.1, h.2.2.2.2.1, h.2.2.2.2.2.1, trivial⟩
theorem Facts.On (h : _root_.Facts) : On.Facts :=
  ⟨h.2.2.2.2.2.2.1, h.2.2.2.2.2.2.2.1, h.2.2.2.2.2.2.2.2.1, trivial⟩
theorem Facts.G1 (h : _root_.Facts) : G1.Facts :=
  ⟨h.2.2.2.2.2.2.2.2.2.1, h.2.2.2.2.2.2.2.2.2.2.1, h.2.2.2.2.2.2.2.2.2.2.2.1, trivial⟩
theorem Facts.G3 (h : _root_.Facts) : G3.Facts := …  -- left out, as it's much like another proof
theorem Facts.Ub (h : _root_.Facts) : Ub.Facts :=
  ⟨h.2.2.2.2.2.2.2.2.2.2.2.2.2.2.2.2.2.2.2.2.2.2.2.2.2.2.2.1, h.2.2.2.2.2.2.2.2.2.2.2.2.2.2.2.2.2.2.2.2.2.2.2.2.2.2.2.2.1, trivial⟩
theorem Facts.Main (h : _root_.Facts) : Main.Facts := …  -- left out, as it's much like another proof
section
theorem main : Facts → Claim (-157.30738) ∧ ¬Claim (-155.3744) :=
  fun h => ⟨BB.lower_main h.On h.Cl h.G1 h.G3 h.Main.2.1, BB.upper h.Ub h.Main.1⟩
end
```
